# The mean energy of Be₂HO⁺ along a stretch: bounds proved in Lean

## Problem

I want rigorous lower and upper bounds on the mean of E(t) over 2.1 ≤ t ≤ 3, in hartree, where E(t) is the ground-state energy of Be₂HO⁺ (SMILES [Be+][O][BeH], 16 electrons). Here t is one O–Be distance, in bohr. The Lean file below lists the nuclei in bohr: those in `moving` are moved by t along the z axis, and the others stay still. The Hamiltonian is the nonrelativistic Coulomb one, with point nuclei clamped at each geometry, and the energy includes their repulsion.

## Result

The exact value is between -107.35040275 and -104.42144931. The bounds differ by 2.7% of the size of the lower one.

## The claim in Lean 4

```lean
import Mathlib

open MeasureTheory

abbrev Space := EuclideanSpace ℝ (Fin 3)

/-- `N` quantum particles: their masses, their potential energy, and a condition on their wave function. -/
structure Particles (N : ℕ) where
  mass : Fin N → ℝ
  potential : (Fin N → Space) → ℝ
  Allowed : ((Fin N → Space) → ℝ) → Prop

def Particles.IsState {N : ℕ} (S : Particles N) (ψ : (Fin N → Space) → ℝ) : Prop :=
  ContDiff ℝ (⊤ : ℕ∞) ψ ∧ HasCompactSupport ψ ∧ S.Allowed ψ ∧ ∫ x, ψ x ^ 2 = 1

noncomputable def kinetic {N : ℕ} (mass : Fin N → ℝ) (ψ : (Fin N → Space) → ℝ)
    (x : Fin N → Space) : ℝ :=
  ∑ i, ∑ k, fderiv ℝ ψ x (Pi.single i (EuclideanSpace.single k 1)) ^ 2 / (2 * mass i)

noncomputable def Particles.energy {N : ℕ} (S : Particles N) (ψ : (Fin N → Space) → ℝ) : ℝ :=
  ∫ x, (kinetic S.mass ψ x + S.potential x * ψ x ^ 2)

noncomputable def Particles.groundEnergy {N : ℕ} (S : Particles N) : ℝ :=
  sInf (S.energy '' {ψ | S.IsState ψ})

/-- The Pauli principle for electrons, of which the first `up` have spin up and the rest spin down. -/
def Pauli {N : ℕ} (up : ℕ) (ψ : (Fin N → Space) → ℝ) : Prop :=
  ∀ i j : Fin N, i ≠ j → (i.val < up ↔ j.val < up) → ∀ x, ψ (x ∘ Equiv.swap i j) = -ψ x

/-- The Coulomb energy of electrons at `x`, among nuclei given as (charge, position). -/
noncomputable def coulomb {N : ℕ} (nuclei : List (ℝ × Space)) (x : Fin N → Space) : ℝ :=
  ∑ i, ((∑ j ∈ Finset.Iio i, 1 / ‖x i - x j‖) - (nuclei.map fun n => n.1 / ‖x i - n.2‖).sum)

/-- The Coulomb repulsion of the nuclei, with each pair counted once. -/
noncomputable def nuclearRepulsion : List (ℝ × Space) → ℝ
  | [] => 0
  | n :: rest => (rest.map fun m => n.1 * m.1 / ‖n.2 - m.2‖).sum + nuclearRepulsion rest

/-- `N` electrons, `up` of them with spin up, among fixed nuclei. -/
noncomputable def molecule (N up : ℕ) (nuclei : List (ℝ × Space)) : Particles N where
  mass _ := 1
  potential x := coulomb nuclei x + nuclearRepulsion nuclei
  Allowed := Pauli up

/-- The same particles, with a further condition on their wave function. -/
def Particles.restrict {N : ℕ} (S : Particles N) (P : ((Fin N → Space) → ℝ) → Prop) : Particles N :=
  { S with Allowed := fun ψ => S.Allowed ψ ∧ P ψ }

/-- The same particles, with `V` added to their potential energy. -/
def Particles.perturb {N : ℕ} (S : Particles N) (V : (Fin N → Space) → ℝ) : Particles N :=
  { S with potential := fun x => S.potential x + V x }

/-- The energy levels, by the min-max principle. They are counted from 0, with multiplicity. -/
noncomputable def Particles.level {N : ℕ} (S : Particles N) (k : ℕ) : ℝ :=
  sInf {E | ∃ ψ : Fin (k + 1) → (Fin N → Space) → ℝ, ∀ c : Fin (k + 1) → ℝ, ∑ a, c a ^ 2 = 1 →
    S.IsState (∑ a, c a • ψ a) ∧ S.energy (∑ a, c a • ψ a) ≤ E}

noncomputable def mean {N : ℕ} (f ψ : (Fin N → Space) → ℝ) : ℝ :=
  ∫ x, f x * ψ x ^ 2

/-- The value of `A` in the ground state, or its least value if there are several: the lower limit of
`A ψ` as the energy of `ψ` tends to the lowest. -/
noncomputable def Particles.groundValue {N : ℕ} (S : Particles N) (A : ((Fin N → Space) → ℝ) → ℝ) : ℝ :=
  sSup {a | ∃ ε > 0, ∀ ψ, S.IsState ψ → S.energy ψ ≤ S.groundEnergy + ε → a ≤ A ψ}

/-- The nuclei, moved by `t` along the z axis. -/
noncomputable def shifted (t : ℝ) (nuclei : List (ℝ × Space)) : List (ℝ × Space) :=
  nuclei.map fun n => (n.1, n.2 + !₂[0, 0, t])

noncomputable def still : List (ℝ × Space) :=
  [(8, !₂[0, 0, 0]), (4, !₂[0, 0, -2.811]), (1, !₂[0, 0, -5.284])]

noncomputable def moving : List (ℝ × Space) :=
  [(4, !₂[0, 0, 0])]

noncomputable def curve (t : ℝ) : ℝ :=
  (molecule 16 8 (still ++ shifted t moving)).groundEnergy

noncomputable def quantity : ℝ :=
  (∫ t in (2.1 : ℝ)..3, curve t) / (3 - 2.1)

def Claim (bound : ℝ) : Prop :=
  bound ≤ quantity
```

## Numerical facts

These assertions were checked in ball arithmetic. The proof assumes them, as the proposition `Facts` about exact real numbers, with their definitions in the namespace `Numerics`. A body of `...` stands for an array in the certificate.

```python
bits = 112
def dSz(i0: Nat) -> Nat: ...
def dS(i0: Nat, i1: Nat) -> Real: ...
def dX(i0: Nat, i1: Nat) -> Real: ...
def dY(i0: Nat, i1: Nat) -> Real: ...
def dZ(i0: Nat, i1: Nat) -> Real: ...
def dI(i0: Nat) -> Nat: ...
def dJ(i0: Nat) -> Nat: ...
def dT(i0: Nat, i1: Nat) -> Nat: ...
def dK(i0: Nat, i1: Nat) -> Nat: ...
def dL(i0: Nat, i1: Nat) -> Nat: ...
def dP2(i0: Nat, i1: Nat) -> Nat: ...
def dPar(i0: Nat) -> Nat: ...
def dOff(i0: Nat) -> Nat: ...
def dCnt(i0: Nat) -> Nat: ...
def dC(i0: Nat, i1: Nat, i2: Nat) -> Real: ...
def dSc(i0: Nat) -> Nat: ...
def dSi(i0: Nat, i1: Nat) -> Nat: ...
def dSg(i0: Nat, i1: Nat) -> Real: ...
def dRf(i0: Nat, i1: Nat, i2: Nat) -> Nat: ...
def dOc(i0: Nat, i1: Nat) -> Real: ...
def dOb(i0: Nat, i1: Nat) -> Real: ...
def dF(i0: Nat, i1: Nat, i2: Nat) -> Real: ...
PI = pi
def nhk(s: Real, D: Real) -> Real:
    u=PI*s
    return exp(-(D/s))/(u*sqrt(u))
def ncl(s: Real, D: Real) -> Real:
    x=D/s
    return 2/sqrt(PI*s)*boys(0,x) if x<0.000000000001 else erf(sqrt(x))/sqrt(D)
def ntw(a: Nat, b: Nat) -> Nat:
    return 1 if a==b else 2
def ndl(a: Nat, b: Nat) -> Real:
    return real(1) if a==b else real(0)
nB = dSz(0)
mF = dSz(1)
@table(3,86+nB)
def PS(l: Nat, g: Nat) -> Real:
    return max(1/1073741824,min(4.6,dS(l,g)) if g<86 else dS(l,g))
@table(3,86+nB,86+nB)
def DD(l: Nat, a: Nat, b: Nat) -> Real:
    return (dX(l,a)-dX(l,b))**2+(dY(l,a)-dY(l,b))**2+(dZ(l,a)-dZ(l,b))**2
@table(3,86+nB,86+nB)
def OV(l: Nat, a: Nat, b: Nat) -> Real:
    return nhk(PS(l,a)+PS(l,b),DD(l,a,b))
@table(95,95)
def PP(i: Nat, j: Nat) -> Nat:
    return (dPar(i)+dPar(j))%2+2*((dPar(i)//2+dPar(j)//2)%2)
def SI(q: Nat, m: Nat) -> Nat:
    return dSi(q,m)%86
@table(3,95+mF,86+nB)
def FC(l: Nat, i: Nat, g: Nat) -> Real:
    return sum(dC(l,i,c)*sum(dSg(dOff(i)+c,m) if SI(dOff(i)+c,m)==g else 0 for m in range(dSc(dOff(i)+c))) for c in range(dCnt(i))) if i<86 else dF(l,i,g)
@table(3,95+mF,86+nB)
def FO(l: Nat, i: Nat, g: Nat) -> Real:
    return sum(FC(l,i,h)*OV(l,h,g) for h in range(86+nB))
def FS(l: Nat, i: Nat, j: Nat) -> Real:
    return sum(FC(l,j,h)*FO(l,i,h) for h in range(86+nB))
@table(3,13)
def OB(l: Nat, k: Nat) -> Real:
    return abs(dOb(l,k))
assert all(psd(95,lambda i,j: ndl(i,j)-FS(l,i,j)) for l in range(3))  # ortho
# The sum-of-squares vectors, unpacked. Any values would be sound.
def dLo(i0: Nat) -> Nat: ...
def dHi(i0: Nat) -> Nat: ...
def dRk(i0: Nat, i1: Nat, i2: Nat) -> Nat: ...
def dTy(i0: Nat, i1: Nat, i2: Nat, i3: Nat) -> Nat: ...
def dSt(i0: Nat, i1: Nat, i2: Nat, i3: Nat) -> Nat: ...
def dRw(i0: Nat, i1: Nat, i2: Nat) -> Nat: ...
def dSn(i0: Nat, i1: Nat, i2: Nat) -> Nat: ...
def dCc(i0: Nat, i1: Nat, i2: Nat) -> Real: ...
@table(12,9025,dSz(2))
def VV(c: Nat, r: Nat, m: Nat) -> Nat:
    p=r//95
    q=r%95
    P=PP(p,q)
    t=dTy(c//4,c%4,P,m)
    x=dSt(c//4,c%4,P,m)+dRw(t,p,q)
    v=dLo(x)+256*dHi(x)
    return 33554432 if dSn(t,p,q)==0 else 33554432+v//2 if (v+dSn(t,p,q))%2==1 else 33554432-v//2
@table(12,95,95)
def VS(c: Nat, p: Nat, q: Nat) -> Nat:
    return sum(VV(c,p*95+q,x) for x in range(dRk(c//4,c%4,PP(p,q))))
def ZZ(c: Nat, p: Nat, q: Nat, r: Nat, s: Nat) -> Real:
    n=dRk(c//4,c%4,PP(p,q))
    a=p*95+q
    b=r*95+s
    return (real(sum(VV(c,a,x)*VV(c,b,x) for x in range(n))+n*1125899906842624)-33554432*(VS(c,p,q)+VS(c,r,s)))/17179869184 if PP(p,q)==PP(r,s) else real(0)
def VR(c: Nat, p: Nat, q: Nat, m: Nat) -> Real:
    return (real(VV(c,p*95+q,m))-33554432)/131072
@table(3,95,95)
def O0(l: Nat, i: Nat, k: Nat) -> Real:
    return sum(ZZ(4*l,p,i,p,k)+3*ZZ(4*l+1,p,i,p,k)-2*ZZ(4*l+2,p,i,p,k)-2*ZZ(4*l+2,i,p,k,p)+ZZ(4*l+2,p,i,k,p)+ZZ(4*l+2,i,p,p,k) for p in range(95))+2*sum(dCc(l,PP(i,k),m)*VR(4*l,i,k,m) for m in range(dRk(4*l//4,4*l%4,PP(i,k))))+15*ZZ(4*l+3,i,0,k,0)
@table(3)
def C0(l: Nat) -> Real:
    return sum(sum(dCc(l,P,m)**2 for m in range(dRk(4*l//4,4*l%4,P))) for P in range(4))+sum(sum(4*ZZ(4*l+2,i,j,i,j)-2*ZZ(4*l+2,i,j,j,i) for j in range(95)) for i in range(95))
nnI = 0.9*(32/2.811+8/5.284+4/2.473)+32*log(3/2.1)+16*log(5.811/4.911)+4*log(8.284/7.384)
# The two-body inequality.
def dNb(i0: Nat) -> Nat: ...
def dBi(i0: Nat, i1: Nat) -> Nat: ...
def dBj(i0: Nat, i1: Nat) -> Nat: ...
def chi(x: Nat, p: Nat) -> Real:
    return real(1) if (p if x==0 else p//2)%2==0 else -1
assert all(all(all(dRf(x,q,m)<dSc(q) and dRf(x,q,dRf(x,q,m))==m and dSg(q,dRf(x,q,m))==chi(x,dPar(q))*dSg(q,m) and all(PS(l,SI(q,dRf(x,q,m)))==PS(l,SI(q,m)) and dX(l,SI(q,dRf(x,q,m)))==chi(x,1)*dX(l,SI(q,m)) and dY(l,SI(q,dRf(x,q,m)))==chi(x,2)*dY(l,SI(q,m)) and dZ(l,SI(q,dRf(x,q,m)))==dZ(l,SI(q,m)) for l in range(3)) for m in range(dSc(q))) for q in range(95)) for x in range(2))  # refl
assert all((i<86 or dCnt(i)==0) and all(dOff(i)+c<95 and dPar(dOff(i)+c)==dPar(i) for c in range(dCnt(i))) for i in range(95))  # off
assert all(all(dBi(P,a)<95 and dBj(P,a)<95 and PP(dBi(P,a),dBj(P,a))==P for a in range(dNb(P))) for P in range(4))  # rows
assert all(all(sum(sum(ntw(dBi(P,a),dBj(P,a))*((1 if dBi(P,a)==i and dBj(P,a)==j else 0)+(1 if dBj(P,a)==i and dBi(P,a)==j else 0)) for a in range(dNb(P))) for P in range(4))==2 for j in range(95)) for i in range(95))  # cover
@table(3,86,86)
def Qs(l: Nat, a: Nat, b: Nat) -> Real:
    return PS(l,a)*PS(l,b)/(PS(l,a)+PS(l,b))
@table(3,86,86)
def QX(l: Nat, a: Nat, b: Nat) -> Real:
    return PS(l,b)/(PS(l,a)+PS(l,b))*dX(l,a)+PS(l,a)/(PS(l,a)+PS(l,b))*dX(l,b)
@table(3,86,86)
def QY(l: Nat, a: Nat, b: Nat) -> Real:
    return PS(l,b)/(PS(l,a)+PS(l,b))*dY(l,a)+PS(l,a)/(PS(l,a)+PS(l,b))*dY(l,b)
@table(3,86,86)
def QZ(l: Nat, a: Nat, b: Nat) -> Real:
    return PS(l,b)/(PS(l,a)+PS(l,b))*dZ(l,a)+PS(l,a)/(PS(l,a)+PS(l,b))*dZ(l,b)
@table(3,13)
def OG(l: Nat, k: Nat) -> Real:
    return OB(l,k)-0.0
def nek(g: Real, s: Real, D: Real) -> Real:
    u=1+g*s
    return exp(-(g*D/u))/(u*sqrt(u))
def PGb(l: Nat, a: Nat, b: Nat, c: Nat, d: Nat) -> Real:
    s=Qs(l,a,b)+Qs(l,c,d)
    D=(QX(l,a,b)-QX(l,c,d))**2+(QY(l,a,b)-QY(l,c,d))**2+(QZ(l,a,b)-QZ(l,c,d))**2
    return OV(l,a,b)*OV(l,c,d)*sum(dOc(l,k)*nek(OG(l,k),s,D) for k in range(13))
@table(3,3741,3741)
def PGt(l: Nat, x: Nat, y: Nat) -> Real:
    return PGb(l,dI(x),dJ(x),dI(y),dJ(y)) if y<=x else real(0)
def PGm(l: Nat, a: Nat, b: Nat, c: Nat, d: Nat) -> Real:
    x=dT(a,b)
    y=dT(c,d)
    return (PGt(l,x,y) if y<=x else PGt(l,y,x)) if dI(x)==a and dJ(x)==b and dI(y)==c and dJ(y)==d else PGb(l,a,b,c,d)
def PG(l: Nat, a: Nat, b: Nat, c: Nat, d: Nat) -> Real:
    return PGm(l,max(a,b),min(a,b),max(c,d),min(c,d))
n1 = dSz(3)
n2 = dSz(4)
n3 = dSz(5)
def U0b(l: Nat, i: Nat, j: Nat, k: Nat, m: Nat) -> Real:
    return sum(dSg(i,a)*sum(dSg(j,b)*sum(dSg(k,c)*sum(dSg(m,d)*PG(l,SI(i,a),SI(j,b),SI(k,c),SI(m,d)) for d in range(dSc(m))) for c in range(dSc(k))) for b in range(dSc(j))) for a in range(dSc(i))) if PP(i,j)==PP(k,m) else real(0)
@table(3,3741,n1)
def U0t(l: Nat, a: Nat, b: Nat) -> Real:
    return U0b(l,dI(a),dJ(a),dK(PP(dI(a),dJ(a)),b),dL(PP(dI(a),dJ(a)),b))
def U0(l: Nat, i: Nat, j: Nat, k: Nat, m: Nat) -> Real:
    a=dT(i,j)
    b=dP2(k,m)
    p=PP(i,j)
    return U0t(l,a,b) if a<3741 and b<n1 and dI(a)==i and dJ(a)==j and dK(p,b)==k and dL(p,b)==m else U0b(l,i,j,k,m)
def U1b(l: Nat, i: Nat, j: Nat, k: Nat, m: Nat) -> Real:
    return sum(dC(l,m,c)*U0(l,i,j,max(k,dOff(m)+c),min(k,dOff(m)+c)) for c in range(dCnt(m)))
@table(3,3741,n2)
def U1t(l: Nat, a: Nat, b: Nat) -> Real:
    return U1b(l,dI(a),dJ(a),dK(PP(dI(a),dJ(a)),b),dL(PP(dI(a),dJ(a)),b))
def U1(l: Nat, i: Nat, j: Nat, k: Nat, m: Nat) -> Real:
    a=dT(i,j)
    b=dP2(k,m)
    p=PP(i,j)
    return U1t(l,a,b) if a<3741 and b<n2 and dI(a)==i and dJ(a)==j and dK(p,b)==k and dL(p,b)==m else U1b(l,i,j,k,m)
def U2b(l: Nat, i: Nat, j: Nat, k: Nat, m: Nat) -> Real:
    return sum(dC(l,k,c)*U1(l,i,j,dOff(k)+c,m) for c in range(dCnt(k)))
@table(3,3741,n1)
def U2t(l: Nat, a: Nat, b: Nat) -> Real:
    return U2b(l,dI(a),dJ(a),dK(PP(dI(a),dJ(a)),b),dL(PP(dI(a),dJ(a)),b))
def U2(l: Nat, i: Nat, j: Nat, k: Nat, m: Nat) -> Real:
    a=dT(i,j)
    b=dP2(k,m)
    p=PP(i,j)
    return U2t(l,a,b) if a<3741 and b<n1 and dI(a)==i and dJ(a)==j and dK(p,b)==k and dL(p,b)==m else U2b(l,i,j,k,m)
def U3b(l: Nat, i: Nat, j: Nat, k: Nat, m: Nat) -> Real:
    return sum(dC(l,m,c)*U2(l,max(k,dOff(m)+c),min(k,dOff(m)+c),i,j) for c in range(dCnt(m)))
@table(3,3741,n2)
def U3t(l: Nat, a: Nat, b: Nat) -> Real:
    return U3b(l,dI(a),dJ(a),dK(PP(dI(a),dJ(a)),b),dL(PP(dI(a),dJ(a)),b))
def U3(l: Nat, i: Nat, j: Nat, k: Nat, m: Nat) -> Real:
    a=dT(i,j)
    b=dP2(k,m)
    p=PP(i,j)
    return U3t(l,a,b) if a<3741 and b<n2 and dI(a)==i and dJ(a)==j and dK(p,b)==k and dL(p,b)==m else U3b(l,i,j,k,m)
def U4b(l: Nat, i: Nat, j: Nat, k: Nat, m: Nat) -> Real:
    return sum(dC(l,k,c)*U3(l,i,j,dOff(k)+c,m) for c in range(dCnt(k)))
@table(3,3741,n1)
def U4t(l: Nat, a: Nat, b: Nat) -> Real:
    return U4b(l,dI(a),dJ(a),dK(PP(dI(a),dJ(a)),b),dL(PP(dI(a),dJ(a)),b))
def U4(l: Nat, i: Nat, j: Nat, k: Nat, m: Nat) -> Real:
    a=dT(i,j)
    b=dP2(k,m)
    p=PP(i,j)
    return U4t(l,a,b) if a<3741 and b<n1 and dI(a)==i and dJ(a)==j and dK(p,b)==k and dL(p,b)==m else U4b(l,i,j,k,m)
def UU(l: Nat, i: Nat, j: Nat, k: Nat, m: Nat) -> Real:
    return U4(l,max(i,j),min(i,j),max(k,m),min(k,m)) if i<86 and j<86 and k<86 and m<86 else real(0)
def X0(l: Nat, i: Nat, j: Nat, k: Nat, m: Nat) -> Real:
    return ZZ(4*l,k,i,j,m)-2*ZZ(4*l+1,m,i,j,k)-ZZ(4*l+1,k,i,j,m)+ZZ(4*l+2,i,j,k,m)-(ZZ(4*l+3,i,0,k,0) if j==m else 0)
def Xsb(l: Nat, i: Nat, j: Nat, k: Nat, m: Nat) -> Real:
    return X0(l,i,j,k,m)+X0(l,j,i,m,k)
@table(3,4560,n3)
def Xst(l: Nat, a: Nat, b: Nat) -> Real:
    return Xsb(l,dI(a),dJ(a),dK(PP(dI(a),dJ(a)),b),dL(PP(dI(a),dJ(a)),b))
def Xs(l: Nat, i: Nat, j: Nat, k: Nat, m: Nat) -> Real:
    a=dT(i,j)
    b=dP2(k,m)
    p=PP(i,j)
    return Xst(l,a,b) if a<4560 and b<n3 and dI(a)==i and dJ(a)==j and dK(p,b)==k and dL(p,b)==m else Xsb(l,i,j,k,m)
def sn(s: Nat) -> Real:
    return real(1) if s==0 else -1
def Gb(l: Nat, s: Nat, P: Nat, a: Nat, b: Nat) -> Real:
    return 2*(UU(l,dBi(P,a),dBi(P,b),dBj(P,a),dBj(P,b))+sn(s)*UU(l,dBi(P,a),dBj(P,b),dBj(P,a),dBi(P,b)))
def Xb(l: Nat, s: Nat, P: Nat, a: Nat, b: Nat) -> Real:
    return ntw(dBi(P,a),dBj(P,a))*ntw(dBi(P,b),dBj(P,b))/8*(Xs(l,dBi(P,a),dBj(P,a),dBi(P,b),dBj(P,b))+sn(s)*Xs(l,dBi(P,a),dBj(P,a),dBj(P,b),dBi(P,b)))
def Mk(s: Nat, P: Nat, a: Nat) -> Real:
    return real(1) if (s!=0 and dBi(P,a)==dBj(P,a)) or (dBi(P,a)<86 and dBj(P,a)<86) else real(0)
# Integer multipliers. The block q holds lemma q//8, exchange sign q//4%2 and parity q%4.
def rr(x: Real, k: Nat, p: Nat) -> Nat:
    return 0 if k==0 else p+rr(x-p,k-1,p//2) if p<x else rr(x,k-1,p//2)
def rnd(x: Real) -> Nat:
    return 33554432+rr(x+0.4999137,25,16777216) if -0.1234567<x else 33554432-rr(0.4999137-x,25,16777216)
nm = dSz(6)
def NN(q: Nat) -> Nat:
    return dNb(q%4)
def Gq(q: Nat, a: Nat, b: Nat) -> Real:
    return Gb(q//8,q//4%2,q%4,a,b)
def Xq(q: Nat, a: Nat, b: Nat) -> Real:
    return Xb(q//8,q//4%2,q%4,a,b)
def Gp(q: Nat, a: Nat, b: Nat) -> Real:
    return Gq(q,a,b)+(1 if a==b and (86<=dBi(q%4,a) or (q//4%2==1 and dBi(q%4,a)==dBj(q%4,a))) else 0)
@table(24,nm)
def Sd(q: Nat, a: Nat) -> Real:
    return 33000000/sqrt(sum(Gp(q,a,b)**2 for b in range(NN(q)))) if a<NN(q) else real(0)
@table(24,nm,nm)
def GN(q: Nat, a: Nat, b: Nat) -> Nat:
    return rnd(Gp(q,a,b)*Sd(q,a)) if a<NN(q) and b<NN(q) else 0
@table(24,nm,nm)
def XL(q: Nat, a: Nat, b: Nat) -> Nat:
    return rnd(Xq(q,a,b)*2097152)+(44 if a==b else 0) if a<NN(q) and b<=a else 0
@table(24,nm,nm)
def XN(q: Nat, a: Nat, b: Nat) -> Nat:
    return XL(q,max(a,b),min(a,b))
assert all(psd(NN(q),lambda a,b: (real(XN(q,a,b))-33554432)/2097152-Xq(q,a,b)) for q in range(24))  # xhat
@table(24,nm)
def GS(q: Nat, a: Nat) -> Nat:
    return sum(GN(q,a,x) for x in range(NN(q)))
@table(24,nm)
def XS(q: Nat, a: Nat) -> Nat:
    return sum(XN(q,a,x) for x in range(NN(q)))
@table(24,nm,nm)
def TN(q: Nat, a: Nat, b: Nat) -> Nat:
    return sum(GN(q,a,x)*XN(q,b,x) for x in range(NN(q)))+NN(q)*1125899906842624+2251799847239680-33554432*(GS(q,a)+XS(q,b)) if a<NN(q) and b<NN(q) else 0
assert all(all(all(0<TN(q,a,b) for b in range(NN(q))) for a in range(NN(q))) for q in range(24))  # tpos
@table(24,nm)
def T1(q: Nat, a: Nat) -> Nat:
    return sum(TN(q,a,x)//67108864 for x in range(NN(q)))
@table(24,nm)
def T0(q: Nat, a: Nat) -> Nat:
    return sum(TN(q,a,x)%67108864 for x in range(NN(q)))
def BXB(q: Nat, a: Nat, b: Nat) -> Real:
    return ((real(sum(TN(q,a,x)//67108864*GN(q,b,x) for x in range(NN(q)))+NN(q)*1125899906842624)-33554432*(T1(q,a)+GS(q,b)))*67108864+(real(sum(TN(q,a,x)%67108864*GN(q,b,x) for x in range(NN(q)))+NN(q)*1125899906842624)-33554432*(T0(q,a)+GS(q,b))))/2097152
assert all(psd(NN(q),lambda a,b: 2*(Sd(q,b)*Mk(q//4%2,q%4,b)*(real(GN(q,a,b))-33554432))-Sd(q,a)*Gq(q,a,b)*Sd(q,b)-(ntw(a,b)*BXB(q,a,b) if b<=a else 0)-0.000001*ndl(a,b)) for q in range(24))  # pair
# Radial inequalities.
def dKw(i0: Nat, i1: Nat) -> Real: ...
def dKs(i0: Nat) -> Real: ...
def dAq(i0: Nat, i1: Nat, i2: Nat) -> Real: ...
def dAs(i0: Nat) -> Real: ...
def dWc(i0: Nat, i1: Nat) -> Real: ...
def dWs(i0: Nat, i1: Nat) -> Real: ...
def dRd(i0: Nat, i1: Nat) -> Real: ...
def dRe(i0: Nat) -> Real: ...
def dKa(i0: Nat) -> Real: ...
def dGw(i0: Nat, i1: Nat) -> Real: ...
def dGs(i0: Nat) -> Real: ...
def dGe(i0: Nat) -> Real: ...
def dGr(i0: Nat, i1: Nat) -> Real: ...
def dGn(i0: Nat) -> Nat: ...
def dTn(i0: Nat) -> Real: ...
def ngr(a: Real, q: Real, k: Nat) -> Real:
    return a*(q**k-1)
def G(c: Nat, k: Nat) -> Real:
    return ngr(dGr(c,0),dGr(c,1),k)
assert all(0<dGr(c,0) and 1<dGr(c,1) for c in range(4))  # grid
@table(24)
def KS(k: Nat) -> Real:
    return max(1/1073741824,dKs(k))
@table(24)
def KB(k: Nat) -> Real:
    return KS(k)-KS(23)
@table(3,24)
def KW(l: Nat, k: Nat) -> Real:
    return -(dKw(l,k)*nhk(KS(k),0))
@table(24)
def KE(k: Nat) -> Real:
    return 1/KS(k)
def khlow(l: Nat, y: Real, x: Real) -> Real:
    return sum(dKw(l,i)*(exp(-(KB(i)*y))*(1-KB(i)*(x-y)) if 0<=dKw(l,i) else exp(-(KB(i)*x))) for i in range(24))
def khtail(l: Nat, y: Real) -> Real:
    return sum(dKw(l,i) if KB(i)==0 else -abs(dKw(l,i))*exp(-(KB(i)*y)) for i in range(24))
assert all(0<=KB(i) for i in range(24)) and all(0<khtail(l,G(0,dGn(0))) and all(all(0<khlow(l,G(0,k),G(0,k+j)) for j in range(2)) for k in range(dGn(0))) for l in range(3))  # khat
def kolow(l: Nat, y: Real, x: Real) -> Real:
    return sum(dOc(l,i)*(exp(-(OB(l,i)*y))*(1-OB(l,i)*(x-y)) if 0<=dOc(l,i) else exp(-(OB(l,i)*x))) for i in range(13))
def kotail(l: Nat, y: Real) -> Real:
    return sum(dOc(l,i) if OB(l,i)==0 else -abs(dOc(l,i))*exp(-(OB(l,i)*y)) for i in range(13))
def kglow(l: Nat, y: Real, x: Real) -> Real:
    return sum(dOc(l,i)*(exp(-((OB(l,i)-0.0)*y))*(1-(OB(l,i)-0.0)*(x-y)) if 0<=dOc(l,i) else exp(-((OB(l,i)-0.0)*x))) for i in range(13))
def kgtail(l: Nat, y: Real) -> Real:
    return sum(dOc(l,i) if (OB(l,i)-0.0)==0 else -abs(dOc(l,i))*exp(-((OB(l,i)-0.0)*y)) for i in range(13))
def kklow(l: Nat, y: Real, x: Real) -> Real:
    return sum(KW(l,i)*(exp(-(KE(i)*y))*(1-KE(i)*(x-y)) if 0<=KW(l,i) else exp(-(KE(i)*x))) for i in range(24))
def kktail(l: Nat, y: Real) -> Real:
    return sum(KW(l,i) if KE(i)==0 else -abs(KW(l,i))*exp(-(KE(i)*y)) for i in range(24))
assert all(0<kotail(l,G(1,dGn(1))) and 1/(exp(0.0*G(1,dGn(1)))*kotail(l,G(1,dGn(1))))<=0.0005+kktail(l,G(1,dGn(1))) and all(all(0<kglow(l,G(1,k),G(1,k+j)) and 1/kglow(l,G(1,k),G(1,k+j))<=1.000138*((3-G(1,k+j)/G(1,k+1))/(2*sqrt(G(1,k+1))))+0.0005+kklow(l,G(1,k),G(1,k+j)) for j in range(2)) for k in range(dGn(1))) for l in range(3))  # split
def nZ(a: Nat) -> Real:
    return real(8) if a==0 else real(1) if a==2 else real(4)
def nz(t: Real, a: Nat) -> Real:
    return real(0) if a==0 else -2.811 if a==1 else -5.284 if a==2 else t
def wo(a: Nat) -> Nat:
    return 0 if a==0 else 23 if a==1 else 42 if a==2 else 54
def wn(a: Nat) -> Nat:
    return 23 if a==0 else 12 if a==2 else 19
def wa(k: Nat) -> Nat:
    return 0 if k<23 else 1 if k<42 else 2 if k<54 else 3
@table(3,73)
def WS(l: Nat, k: Nat) -> Real:
    return max(1/1152921504606846976,dWs(l,k))
def AS(j: Nat) -> Real:
    return abs(dAs(j))
def RS(l: Nat, a: Nat, i: Nat) -> Real:
    return WS(l,wo(a)+i) if i<wn(a) else KS((i-wn(a))%24)+AS((i-wn(a))//24%3)
@table(3,4,95)
def RC(l: Nat, a: Nat, i: Nat) -> Real:
    return (dWc(l,wo(a)+i) if i<wn(a) else dAq(l,a,(i-wn(a))//24%3)*dKw(l,(i-wn(a))%24))*nhk(RS(l,a,i),0)
@table(3,4,95)
def RB(l: Nat, a: Nat, i: Nat) -> Real:
    return 1/RS(l,a,i)
def knlow(l: Nat, a: Nat, y: Real, x: Real) -> Real:
    return sum(RC(l,a,i)*(exp(-(RB(l,a,i)*y))*(1-RB(l,a,i)*(x-y)) if 0<=RC(l,a,i) else exp(-(RB(l,a,i)*x))) for i in range(wn(a)+72))
def kntail(l: Nat, a: Nat, y: Real) -> Real:
    return sum(RC(l,a,i) if RB(l,a,i)==0 else -abs(RC(l,a,i))*exp(-(RB(l,a,i)*y)) for i in range(wn(a)+72))
def G2(k: Nat) -> Real:
    return dGr(2,0)*dGr(2,1)**k
assert all(all(0<dRe(a) and 1.00038*nZ(a)/sqrt(G2(dGn(2)))<=dRd(l,a)+kntail(l,a,G2(dGn(2))) and all((1.00038*nZ(a))**2/(4*dRe(a))<=dRd(l,a)+knlow(l,a,0,j*G2(0)) for j in range(2)) and all(all(1.00038*nZ(a)/sqrt(G2(k+j))<=dRe(a)*(2*G2(k)-G2(k+j))/G2(k)**2+dRd(l,a)+knlow(l,a,G2(k),G2(k+j)) for j in range(2)) for k in range(dGn(2))) for a in range(4)) for l in range(3))  # nuc
nG = dSz(7)
@table(nG)
def GT(k: Nat) -> Real:
    return max(1/1099511627776,dGs(k))
def ktlow(l: Nat, y: Real, x: Real) -> Real:
    return sum(dGw(l,i)*(exp(-(GT(i)*y))*(1-GT(i)*(x-y)) if 0<=dGw(l,i) else exp(-(GT(i)*x))) for i in range(nG))
def kttail(l: Nat, y: Real) -> Real:
    return sum(dGw(l,i) if GT(i)==0 else -abs(dGw(l,i))*exp(-(GT(i)*y)) for i in range(nG))
assert all(0<dKa(l) and 1/(2*G(3,dGn(3))+dKa(l))<=dGe(l)+kttail(l,G(3,dGn(3))) and all(all(1/(2*G(3,k+j)+dKa(l))<=dGe(l)+ktlow(l,G(3,k),G(3,k+j)) for j in range(2)) for k in range(dGn(3))) for l in range(3))  # green
def tn(k: Nat) -> Real:
    return 2.1 if k==0 else real(3) if k==17 else dTn(k)
assert all(tn(k)<tn(k+1) and tn(k+1)-tn(k)<=0.025*(tn(k)*exp(-(0.4/tn(k)))) for k in range(17)) and all(k==0 or k==17 or (2.1<=tn(k) and tn(k)<=3) for k in range(18))  # nodes
@table(3,6,73)
def WZ(l: Nat, j: Nat, k: Nat) -> Real:
    return nz(tn(6*l+j),wa(k))
def dOr(i0: Nat, i1: Nat, i2: Nat, i3: Nat) -> Real: ...
def dTh(i0: Nat, i1: Nat) -> Real: ...
@table(3,nB,nB)
def AA(l: Nat, a: Nat, b: Nat) -> Real:
    return (3-2*DD(l,86+a,86+b)/(PS(l,86+a)+PS(l,86+b)))/(PS(l,86+a)+PS(l,86+b))*OV(l,86+a,86+b)+dKa(l)*OV(l,86+a,86+b)
@table(3,86+nB,86+nB)
def CV(l: Nat, a: Nat, b: Nat) -> Real:
    return ncl(PS(l,a)+PS(l,b),DD(l,a,b))
@table(3,2,nB,nB)
def LL(l: Nat, c: Nat, a: Nat, b: Nat) -> Real:
    return AA(l,a,b) if c==0 else AA(l,a,b)+dKa(l)*OV(l,86+a,86+b)+dKa(l)**2/(2*PI)*CV(l,86+a,86+b)
@table(3,2,nB,nB)
def LC(l: Nat, c: Nat, a: Nat, m: Nat) -> Real:
    return sum(LL(l,c,a,b)*dOr(l,c,m,b) for b in range(nB))
assert all(psd(nB,lambda a,b: AA(l,a,b)-0.00000000000000000001*ndl(a,b)) and all(psd(nB,lambda m,n: ndl(m,n)-sum(LC(l,c,a,n)*dOr(l,c,m,a) for a in range(nB))) for c in range(2)) for l in range(3))  # onb
tau = 0.9997-8*sum(dRe(a) for a in range(4))
assert all(all(0<dTh(l,k) for k in range(4)) and dTh(l,0)+dTh(l,1)+dTh(l,2)+dTh(l,3)<=tau for l in range(3))  # share
# The rough bound on the complement of the basis, by Poincare's inequality on boxes.
def dEp(i0: Nat, i1: Nat) -> Real: ...
def dIa(i0: Nat, i1: Nat) -> Nat: ...
def dIb(i0: Nat, i1: Nat) -> Nat: ...
def dNq(i0: Nat, i1: Nat, i2: Nat) -> Nat: ...
def dNt(i0: Nat) -> Nat: ...
def dNc(i0: Nat) -> Nat: ...
def dAx(i0: Nat, i1: Nat) -> Nat: ...
def dC1(i0: Nat, i1: Nat) -> Nat: ...
def dC2(i0: Nat, i1: Nat) -> Nat: ...
def dBs(i0: Nat, i1: Nat) -> Nat: ...
def dBe(i0: Nat, i1: Nat) -> Nat: ...
def dCn(i0: Nat, i1: Nat) -> Nat: ...
def dCw(i0: Nat, i1: Nat) -> Real: ...
def LO(l: Nat, n: Nat, k: Nat) -> Real:
    return dEp(l,dIa(l,dNq(l,n,k)))
def UP(l: Nat, n: Nat, k: Nat) -> Real:
    return dEp(l,dIb(l,dNq(l,n,k)))
def ndn(a: Real, b: Real) -> Real:
    return max(max(a,-b),0)**2
def ndx(a: Real, b: Real) -> Real:
    return max(-a,b)**2
def WM(l: Nat, j: Nat, n: Nat) -> Real:
    return sum(dWc(l,k)*nhk(WS(l,k),ndn(LO(l,n,0),UP(l,n,0))+ndn(LO(l,n,1),UP(l,n,1))+ndn(LO(l,n,2)-WZ(l,j,k),UP(l,n,2)-WZ(l,j,k)) if 0<=dWc(l,k) else ndx(LO(l,n,0),UP(l,n,0))+ndx(LO(l,n,1),UP(l,n,1))+ndx(LO(l,n,2)-WZ(l,j,k),UP(l,n,2)-WZ(l,j,k))) for k in range(73))
assert all(0<dNt(l) and dBs(l,0)==0 and dBe(l,0)==dNc(l) and all(LO(l,0,k)<=-200 and 200<=UP(l,0,k) for k in range(3)) and sum(abs(dWc(l,k))*nhk(WS(l,k),10000) for k in range(73))<=dTh(l,0)*dKa(l) and all(all(abs(WZ(l,j,k))<=10 for k in range(73)) for j in range(6)) for l in range(3))  # root
assert all(all(0<dCw(l,c) and all(LO(l,dCn(l,c),k)<UP(l,dCn(l,c),k) and UP(l,dCn(l,c),k)-LO(l,dCn(l,c),k)<=3.14*sqrt(dTh(l,0)/2/dCw(l,c)) for k in range(3)) and all(WM(l,j,dCn(l,c))<=dTh(l,0)*dKa(l)+dCw(l,c) for j in range(6)) for c in range(dNc(l))) for l in range(3))  # cells
assert all(all((dAx(l,n)==3 and dBe(l,n)==dBs(l,n) and all(WM(l,j,n)<=dTh(l,0)*dKa(l) for j in range(6))) or (dAx(l,n)==4 and dBe(l,n)==dBs(l,n)+1 and dBs(l,n)<dNc(l) and dCn(l,dBs(l,n))==n) or (dAx(l,n)<3 and n<dC1(l,n) and dC1(l,n)<dNt(l) and n<dC2(l,n) and dC2(l,n)<dNt(l) and dBs(l,dC1(l,n))==dBs(l,n) and dBe(l,dC1(l,n))==dBs(l,dC2(l,n)) and dBe(l,dC2(l,n))==dBe(l,n) and all(LO(l,dC1(l,n),k)==LO(l,n,k) and UP(l,dC2(l,n),k)==UP(l,n,k) and ((UP(l,dC1(l,n),k)==LO(l,dC2(l,n),k) and LO(l,n,k)<=LO(l,dC2(l,n),k) and LO(l,dC2(l,n),k)<=UP(l,n,k)) if k==dAx(l,n) else (UP(l,dC1(l,n),k)==UP(l,n,k) and LO(l,dC2(l,n),k)==LO(l,n,k))) for k in range(3))) for n in range(dNt(l))) for l in range(3))  # tree
def nE1(s: Real, d: Real) -> Real:
    return erf(d/sqrt(s))/2
def nE2(s: Real, d: Real) -> Real:
    return d*nE1(s,d)+s/2*(exp(-(d**2/s))/sqrt(PI*s))
@table(3,dSz(8),dSz(8),nG)
def EE(l: Nat, a: Nat, b: Nat, g: Nat) -> Real:
    return nE2(GT(g),dEp(l,a)-dEp(l,b))
@table(3,dSz(9),dSz(9),nG)
def EI(l: Nat, a: Nat, b: Nat, g: Nat) -> Real:
    return EE(l,dIb(l,a),dIa(l,b),g)-EE(l,dIa(l,a),dIa(l,b),g)-EE(l,dIb(l,a),dIb(l,b),g)+EE(l,dIa(l,a),dIb(l,b),g)
def BG(l: Nat, m: Nat, n: Nat) -> Real:
    return dGe(l)*prod(max(min(UP(l,m,k),UP(l,n,k))-max(LO(l,m,k),LO(l,n,k)),0) for k in range(3))+sum(dGw(l,g)*(EI(l,dNq(l,m,0),dNq(l,n,0),g)*EI(l,dNq(l,m,1),dNq(l,n,1),g)*EI(l,dNq(l,m,2),dNq(l,n,2),g)) for g in range(nG))
@table(3,dSz(8),nB,3)
def EP(l: Nat, a: Nat, g: Nat, k: Nat) -> Real:
    return nE1(PS(l,86+g),dEp(l,a)-(dX(l,86+g) if k==0 else dY(l,86+g) if k==1 else dZ(l,86+g)))
@table(3,dSz(10),nB)
def BO(l: Nat, c: Nat, g: Nat) -> Real:
    return prod(EP(l,dIb(l,dNq(l,dCn(l,c),k)),g,k)-EP(l,dIa(l,dNq(l,dCn(l,c),k)),g,k) for k in range(3))
@table(3,dSz(10),nB)
def BB(l: Nat, c: Nat, m: Nat) -> Real:
    return sum(BO(l,c,g)*dOr(l,0,m,g) for g in range(nB))
def BV(l: Nat, c: Nat) -> Real:
    return prod(UP(l,dCn(l,c),k)-LO(l,dCn(l,c),k) for k in range(3))
assert all(psd(dNc(l),lambda c,d: (dTh(l,1)*BV(l,c)/dCw(l,c) if c==d else 0)-(ntw(c,d)*(BG(l,dCn(l,c),dCn(l,d))-sum(BB(l,c,m)*BB(l,d,m) for m in range(nB))) if d<=c else 0)) for l in range(3))  # rough
# The one-body inequality. Piece 0 is the potential of the still nuclei, and piece j+1 that of the moving one at node j.
def dCI(i0: Nat, i1: Nat) -> Nat: ...
def dCJ(i0: Nat, i1: Nat) -> Nat: ...
def dCC(i0: Nat, i1: Nat, i2: Nat) -> Nat: ...
def dGd(i0: Nat, i1: Nat) -> Real: ...
def dYd(i0: Nat, i1: Nat, i2: Nat) -> Real: ...
@table(3,86+nB,86+nB)
def Dt(l: Nat, a: Nat, b: Nat) -> Real:
    return dX(l,a)*dX(l,b)+dY(l,a)*dY(l,b)
def po(p: Nat) -> Nat:
    return 0 if p==0 else 54
def pn(p: Nat) -> Nat:
    return 54 if p==0 else 19
def Wk(l: Nat, p: Nat, k: Nat, s: Real, z: Real, r: Real) -> Real:
    return dWc(l,po(p)+k)*nhk(WS(l,po(p)+k)+s,r+(WZ(l,p-1,po(p)+k)-z)**2)
def Wl(l: Nat, p: Nat, k: Nat, s: Real) -> Real:
    return WS(l,po(p)+k)/(WS(l,po(p)+k)+s)
def Wz(l: Nat, p: Nat, k: Nat, s: Real, z: Real) -> Real:
    return s/(WS(l,po(p)+k)+s)*WZ(l,p-1,po(p)+k)+Wl(l,p,k,s)*z
def Wd(l: Nat, p: Nat, k: Nat, s: Real, z: Real, y: Real, r: Real, q: Real, d: Real) -> Real:
    return Wl(l,p,k,s)**2*r+q-2*Wl(l,p,k,s)*d+(Wz(l,p,k,s,z)-y)**2
def WWb(l: Nat, p: Nat, s: Real, t: Real, z: Real, y: Real, r: Real, q: Real, d: Real) -> Real:
    @table(pn(p),5)
    def A(k: Nat, c: Nat) -> Real:
        return Wk(l,p,k,s,z,r) if c==0 else Wl(l,p,k,s)*s if c==1 else Wl(l,p,k,s)**2*r if c==2 else 2*Wl(l,p,k,s)*d if c==3 else Wz(l,p,k,s,z)
    @table(pn(p),5)
    def B(k: Nat, c: Nat) -> Real:
        return Wk(l,p,k,t,y,q) if c==0 else Wl(l,p,k,t)*t if c==1 else Wl(l,p,k,t)**2*q if c==2 else Wl(l,p,k,t) if c==3 else Wz(l,p,k,t,y)
    return sum(A(k,0)*sum(B(m,0)*ncl(A(k,1)+B(m,1),A(k,2)+B(m,2)-A(k,3)*B(m,3)+(A(k,4)-B(m,4))**2) for m in range(pn(p))) for k in range(pn(p)))
def WCb(l: Nat, p: Nat, s: Real, t: Real, z: Real, y: Real, r: Real, q: Real, d: Real) -> Real:
    return sum(Wk(l,p,k,s,z,r)*ncl(Wl(l,p,k,s)*s+t,Wd(l,p,k,s,z,y,r,q,d)) for k in range(pn(p)))
def WOb(l: Nat, p: Nat, s: Real, t: Real, z: Real, y: Real, r: Real, q: Real, d: Real) -> Real:
    return sum(Wk(l,p,k,s,z,r)*nhk(Wl(l,p,k,s)*s+t,Wd(l,p,k,s,z,y,r,q,d)) for k in range(pn(p)))
def WWi(l: Nat, p: Nat, i: Nat, j: Nat) -> Real:
    return WWb(l,p,PS(l,i),PS(l,j),dZ(l,i),dZ(l,j),Dt(l,i,i),Dt(l,j,j),Dt(l,i,j))
def WCi(l: Nat, p: Nat, i: Nat, j: Nat) -> Real:
    return WCb(l,p,PS(l,i),PS(l,j),dZ(l,i),dZ(l,j),Dt(l,i,i),Dt(l,j,j),Dt(l,i,j))
def WOi(l: Nat, p: Nat, i: Nat, j: Nat) -> Real:
    return WOb(l,p,PS(l,i),PS(l,j),dZ(l,i),dZ(l,j),Dt(l,i,i),Dt(l,j,j),Dt(l,i,j))
@table(3,7,dSz(11))
def WWt(l: Nat, p: Nat, c: Nat) -> Real:
    return WWi(l,p,dCI(l,c),dCJ(l,c))
def WW(l: Nat, p: Nat, i: Nat, j: Nat) -> Real:
    c=dCC(l,i,j)
    a=dCI(l,c)
    b=dCJ(l,c)
    return WWt(l,p,c) if c<dSz(11) and PS(l,a)==PS(l,i) and PS(l,b)==PS(l,j) and dZ(l,a)==dZ(l,i) and dZ(l,b)==dZ(l,j) and Dt(l,a,a)==Dt(l,i,i) and Dt(l,b,b)==Dt(l,j,j) and Dt(l,a,b)==Dt(l,i,j) else WWi(l,p,i,j)
@table(3,7,dSz(12))
def WCt(l: Nat, p: Nat, c: Nat) -> Real:
    return WCi(l,p,dCI(l,c),dCJ(l,c))
def WC(l: Nat, p: Nat, i: Nat, j: Nat) -> Real:
    c=dCC(l,i,j)
    a=dCI(l,c)
    b=dCJ(l,c)
    return WCt(l,p,c) if c<dSz(12) and PS(l,a)==PS(l,i) and PS(l,b)==PS(l,j) and dZ(l,a)==dZ(l,i) and dZ(l,b)==dZ(l,j) and Dt(l,a,a)==Dt(l,i,i) and Dt(l,b,b)==Dt(l,j,j) and Dt(l,a,b)==Dt(l,i,j) else WCi(l,p,i,j)
@table(3,7,dSz(12))
def WOt(l: Nat, p: Nat, c: Nat) -> Real:
    return WOi(l,p,dCI(l,c),dCJ(l,c))
def WO(l: Nat, p: Nat, i: Nat, j: Nat) -> Real:
    c=dCC(l,i,j)
    a=dCI(l,c)
    b=dCJ(l,c)
    return WOt(l,p,c) if c<dSz(12) and PS(l,a)==PS(l,i) and PS(l,b)==PS(l,j) and dZ(l,a)==dZ(l,i) and dZ(l,b)==dZ(l,j) and Dt(l,a,a)==Dt(l,i,i) and Dt(l,b,b)==Dt(l,j,j) and Dt(l,a,b)==Dt(l,i,j) else WOi(l,p,i,j)
nV = nB+(95+mF)
@table(3,95+mF,86+nB)
def FV(l: Nat, i: Nat, g: Nat) -> Real:
    return sum(FC(l,i,h)*CV(l,h,g) for h in range(86+nB))
def pv(p: Nat) -> Nat:
    return nV if p==0 else nB
@table(3,nB,86+nB)
def W0(l: Nat, a: Nat, g: Nat) -> Real:
    return WC(l,0,86+a,g)
def Crp(l: Nat, p: Nat, a: Nat, g: Nat) -> Real:
    return (W0(l,a,g) if p==0 else WC(l,p,86+a,g)) if a<nB else FV(l,a-nB,g)
def Crr(l: Nat, p: Nat, a: Nat, b: Nat) -> Real:
    return WW(l,p,86+a,86+b) if a<nB else sum(FC(l,a-nB,h)*Crp(l,p,b,h) for h in range(86+nB))
@table(3,7,nV,nB)
def Bm(l: Nat, p: Nat, a: Nat, g: Nat) -> Real:
    return dKa(l)/(2*PI)*Crp(l,p,a,86+g)+(WO(l,p,86+a,86+g) if a<nB else FO(l,a-nB,86+g))
@table(3,7,nV,nB)
def Bc(l: Nat, p: Nat, a: Nat, m: Nat) -> Real:
    return sum(Bm(l,p,a,g)*dOr(l,1,m,g) for g in range(nB)) if a<pv(p) else real(0)
@table(3,7,nV,nV)
def RL(l: Nat, p: Nat, a: Nat, b: Nat) -> Real:
    return Crr(l,p,a,b)/(2*PI)-sum(Bc(l,p,a,m)*Bc(l,p,b,m) for m in range(nB)) if a<pv(p) and b<=a else real(0)
def RR(l: Nat, p: Nat, a: Nat, b: Nat) -> Real:
    return RL(l,p,max(a,b),min(a,b))
@table(3,6,95+mF,95+mF)
def X1(l: Nat, j: Nat, i: Nat, k: Nat) -> Real:
    return abs(dGd(6*l+j,i))*ndl(i,k)-(O0(l,i,k) if i<95 and k<95 else 0)
def Em(l: Nat, i: Nat, x: Nat) -> Real:
    return FO(l,i,86+x) if x<nB else ndl(nB+i,x)
@table(3,6,95+mF,nV)
def XE(l: Nat, j: Nat, i: Nat, x: Nat) -> Real:
    return sum(X1(l,j,i,k)*Em(l,k,x) for k in range(95+mF))
def Yd(l: Nat, j: Nat, i: Nat, x: Nat) -> Real:
    return dYd(6*l+j,i,x)
@table(3,6,nV,nV)
def RY(l: Nat, j: Nat, a: Nat, x: Nat) -> Real:
    return (RR(l,0,a,x) if x<nB else 0)+sum(RR(l,0,a,nB+i)*Yd(l,j,i,x) for i in range(95+mF))
assert all(all(psd(nV,lambda x,y: (tau*AA(l,x,y)-WO(l,0,86+x,86+y)-WO(l,j+1,86+x,86+y)-1/dTh(l,3)*RR(l,j+1,x,y) if x<nB and y<nB else 0)+sum(XE(l,j,i,y)*Em(l,i,x) for i in range(95+mF))+2*(0 if x<nB else Yd(l,j,x-nB,y))-1/dTh(l,2)*((RY(l,j,x,y) if x<nB else 0)+sum(RY(l,j,nB+i,y)*Yd(l,j,i,x) for i in range(95+mF)))) for j in range(6)) for l in range(3))  # one
def nKK(l: Nat, s: Real, D: Real) -> Real:
    return sum(dKw(l,k)*nhk(KS(k)+s,D) for k in range(24))
def JJ(l: Nat, t: Real) -> Real:
    return sum(sum(sum(sum(dAq(l,a,i)*dAq(l,b,j)*nKK(l,AS(i)+AS(j),(nz(t,a)-nz(t,b))**2) for j in range(3)) for b in range(4)) for i in range(3)) for a in range(4))
def E0(l: Nat, j: Nat) -> Real:
    return -C0(l)-2*sum(abs(dGd(6*l+j,i))*FS(l,i,i) for i in range(95+mF))
@table(18)
def EN(k: Nat) -> Real:
    return E0(k//6,k%6)-16*(tau*dKa(k//6)+sum(dRd(k//6,a) for a in range(4)))-JJ(k//6,tn(k))/2-8*nKK(k//6,0,0)-120*0.0005
assert all(-1000<=EN(k) for k in range(18)) and -107.35040275<=show((sum((tn(k+1)-tn(k))*(((EN(k)+EN(k+1))/2-0.0105)/1.0003015) for k in range(17))+nnI)/0.9)  # lower
# The upper bound, from Slater determinants.
def dHs(i0: Nat, i1: Nat) -> Real: ...
def dHX(i0: Nat, i1: Nat) -> Real: ...
def dHY(i0: Nat, i1: Nat) -> Real: ...
def dHZ(i0: Nat, i1: Nat) -> Real: ...
def dHc(i0: Nat, i1: Nat, i2: Nat) -> Real: ...
def dHn() -> Nat: ...
nH = dHn()
def HS(c: Nat, a: Nat) -> Real:
    return max(1/1073741824,dHs(c,a))
def HD(c: Nat, a: Nat, b: Nat) -> Real:
    return (dHX(c,a)-dHX(c,b))**2+(dHY(c,a)-dHY(c,b))**2+(dHZ(c,a)-dHZ(c,b))**2
@table(15,nH,nH)
def HO(c: Nat, a: Nat, b: Nat) -> Real:
    return nhk(HS(c,a)+HS(c,b),HD(c,a,b))
@table(15,nH,nH)
def Hs(c: Nat, a: Nat, b: Nat) -> Real:
    return HS(c,a)*HS(c,b)/(HS(c,a)+HS(c,b))
@table(15,nH,nH)
def HX(c: Nat, a: Nat, b: Nat) -> Real:
    return HS(c,b)/(HS(c,a)+HS(c,b))*dHX(c,a)+HS(c,a)/(HS(c,a)+HS(c,b))*dHX(c,b)
@table(15,nH,nH)
def HY(c: Nat, a: Nat, b: Nat) -> Real:
    return HS(c,b)/(HS(c,a)+HS(c,b))*dHY(c,a)+HS(c,a)/(HS(c,a)+HS(c,b))*dHY(c,b)
@table(15,nH,nH)
def HZ(c: Nat, a: Nat, b: Nat) -> Real:
    return HS(c,b)/(HS(c,a)+HS(c,b))*dHZ(c,a)+HS(c,a)/(HS(c,a)+HS(c,b))*dHZ(c,b)
@table(15,8,nH)
def Hv(c: Nat, k: Nat, a: Nat) -> Real:
    return sum(HO(c,a,b)*dHc(c,k,b) for b in range(nH))
@table(15,8,nH)
def Hw(c: Nat, k: Nat, a: Nat) -> Real:
    return dHc(c,k,a)-sum(sum(Hw(c,j,b)*Hv(c,k,b) for b in range(nH))/sum(Hw(c,j,b)*Hv(c,j,b) for b in range(nH))*Hw(c,j,a) for j in range(k))
@table(15,8)
def Hn(c: Nat, k: Nat) -> Real:
    return sum(Hw(c,k,b)*Hv(c,k,b) for b in range(nH))
@table(15,nH,nH)
def HP(c: Nat, a: Nat, b: Nat) -> Real:
    return sum(Hw(c,k,a)/sqrt(Hn(c,k))*(Hw(c,k,b)/sqrt(Hn(c,k))) for k in range(8))
def ht(c: Nat) -> Real:
    return 2.13+0.06*c
def hf(c: Nat) -> Real:
    return ht(c)*exp(-(0.4/ht(c)))
@table(15)
def HT(c: Nat) -> Real:
    return 2*sum(sum(HP(c,a,b)*((3-2*HD(c,a,b)/(HS(c,a)+HS(c,b)))/(HS(c,a)+HS(c,b))*HO(c,a,b)) for b in range(nH)) for a in range(nH))
@table(15)
def HW(c: Nat) -> Real:
    return sum(nZ(m)*(2*sum(sum(HP(c,a,b)*(HO(c,a,b)*ncl(Hs(c,a,b),HX(c,a,b)**2+HY(c,a,b)**2+(HZ(c,a,b)-nz(ht(c),m))**2)) for b in range(nH)) for a in range(nH))) for m in range(4))
@table(15,nH)
def HR(c: Nat, a: Nat) -> Real:
    return sum(ntw(a,d)*sum(ntw(a,b)*sum(ntw(d,e)*(HO(c,a,b)*HO(c,d,e)*ncl(Hs(c,a,b)+Hs(c,d,e),(HX(c,a,b)-HX(c,d,e))**2+(HY(c,a,b)-HY(c,d,e))**2+(HZ(c,a,b)-HZ(c,d,e))**2)*(2*(HP(c,a,b)*HP(c,d,e))-(HP(c,a,d)*HP(c,b,e)+HP(c,a,e)*HP(c,b,d))/2)) for e in range(d+1)) for b in range(a+1)) for d in range(a+1))
def HV(c: Nat) -> Real:
    return sum(HR(c,a) for a in range(nH))
assert all(1<=hf(c) and all(0<Hn(c,k) for k in range(8)) for c in range(15)) and show((sum(2*0.03*(HT(c)+HV(c)-HW(c)+(3.85*HT(c)+1.04*HV(c)+HW(c)/2+67)*(0.03/hf(c))**2/3) for c in range(15))+nnI)/0.9)<-104.42144931  # upper
```

The certificate's arrays, by value or by size: dI: 4560; dJ: 4560; dT: 95 × 95; dPar: 95; dOff: 95; dCnt: 95; dSc: 95; dSi: 95 × 4; dSg: 95 × 4; dRf: 2 × 95 × 4; dK: 4 × 3798; dL: 4 × 3798; dP2: 95 × 95; dNb = [1946, 1008, 1008, 598]; dBi: 4 × 1946; dBj: 4 × 1946; dRw: 23 × 95 × 95; dSn: 23 × 95 × 95; dS: 3 × 466; dX: 3 × 466; dY: 3 × 466; dZ: 3 × 466; dC: 3 × 86 × 41; dF: 3 × 173 × 466; dOc: 3 × 13; dOb: 3 × 13; dCc: 3 × 4 × 500; dKw: 3 × 24; dAq: 3 × 4 × 3; dWc: 3 × 73; dWs: 3 × 73; dRd: 3 × 4; dKa = [0.2866166899622597, 0.2867844435301356, 0.2788848526757465]; dGw: 3 × 19; dGe = [1.4212261260517545e-07, 1.4212261448734852e-07, 1.4211716938657928e-07]; dOr: 3 × 2 × 380 × 380; dTh: 3 × 4; dGd: 18 × 173; dYd: 18 × 173 × 553; dAx: 3 × 5707; dC1: 3 × 5707; dC2: 3 × 5707; dBs: 3 × 5707; dBe: 3 × 5707; dNq: 3 × 5707 × 3; dEp: 3 × 247; dIa: 3 × 562; dIb: 3 × 562; dNt = [5593, 5549, 5707]; dNc = [2719, 2718, 2761]; dCn: 3 × 5000; dCw: 3 × 2761; dCI: 3 × 42580; dCJ: 3 × 42580; dCC: 3 × 466 × 466; dLo: 6349412; dHi: 6349412; dRk: 3 × 4 × 4; dTy: 3 × 4 × 4 × 500; dSt: 3 × 4 × 4 × 500; dKs: 24; dAs = [0.125, 1.4285714285714286, 5.0]; dRe = [2e-05, 6e-06, 2e-06, 6e-06]; dGs: 19; dTn: 18; dHs: 15 × 67; dHX: 15 × 67; dHY: 15 × 67; dHZ: 15 × 67; dHc: 15 × 8 × 67; dHn = 67; dSz = [380, 78, 320, 1536, 2986, 3797, 1946, 19, 234, 512, 2761, 17345, 42580]; dGr = [[1e-07, 1.0006], [0.003, 1.0001], [1e-12, 1.0018], [0.01, 1.004]]; dGn = [40220, 220237, 25608, 7499].

The calls to `show` printed:

```text
[-107.3504027415627958081069 +/- 3.20e-24]
[-104.4214493160711416750372 +/- 7.98e-24]
```

## Proof

Comments that start with `-->` or `/->` are Lean's own output: what is new in the first goal and its hypotheses before the next tactic, apart from very long entries. In them, … is a subterm that hasn't changed since that goal or hypothesis was last shown.

```lean
noncomputable section
open MeasureTheory Real Finset
section
section
variable {α β ι κ : Type*} [MeasureSpace α] [MeasureSpace β] {f g : α → ℝ} {a b : ℝ}
/-- `f` is integrable with integral `a`. -/
structure HI (f : α → ℝ) (a : ℝ) : Prop where
  i : Integrable f
  e : ∫ x, f x = a
lemma MeasureTheory.Integrable.hi (h : Integrable f) : HI f (∫ x, f x) := ⟨h,rfl⟩
lemma HI.cg (h : HI f a) (e : ∀ x, g x = f x) (e2 : b = a) : HI g b := by rwa [funext e,e2]
lemma HI.cf (h : HI f a) (e : ∀ x, g x = f x) : HI g a := h.cg e rfl
lemma HI.add (h : HI f a) (k : HI g b) : HI (fun x => f x+g x) (a+b) := ⟨h.i.add k.i, by rw [integral_add h.i k.i,h.e,k.e]⟩
lemma HI.sub (h : HI f a) (k : HI g b) : HI (fun x => f x-g x) (a-b) := ⟨h.i.sub k.i, by rw [integral_sub h.i k.i,h.e,k.e]⟩
lemma HI.mul (h : HI f a) (c : ℝ) : HI (fun x => c*f x) (c*a) := ⟨h.i.const_mul c, by rw [integral_const_mul,h.e]⟩
lemma HI.sum' {f : ι → α → ℝ} {a : ι → ℝ} (s : Finset ι) (h : ∀ i ∈ s, HI (f i) (a i)) : HI (fun x => ∑ i ∈ s, f i x) (∑ i ∈ s, a i) := …  -- left out, as it's much like another proof
lemma HI.sum {f : ι → α → ℝ} {a : ι → ℝ} (s : Finset ι) (h : ∀ i, HI (f i) (a i)) : HI (fun x => ∑ i ∈ s, f i x) (∑ i ∈ s, a i) := .sum' s fun i _ => h i
lemma HI.ae (h : HI f a) (k : HI g b) (l : ∀ᵐ x, f x ≤ g x) : a ≤ b := h.e ▸ k.e ▸ integral_mono_ae h.i k.i l
lemma HI.le (h : HI f a) (k : HI g b) (l : ∀ x, f x ≤ g x) : a ≤ b := h.ae k (ae_of_all _ l)
lemma HI.nn (h : HI f a) (l : ∀ x, 0 ≤ f x) : 0 ≤ a := h.e ▸ integral_nonneg l
lemma HI.eq (h : HI f a) (l : ∀ x, g x = f x) : ∫ x, g x = a := (h.cf l).e
lemma HI.comp (h : HI f a) {e : β ≃ᵐ α} (m : MeasurePreserving e) : HI (fun x => f (e x)) a :=
  ⟨m.integrable_comp_of_integrable h.i, (m.integral_comp' f).trans h.e⟩
lemma HI.prod [SFinite (volume : Measure α)] [SFinite (volume : Measure β)] {g : β → ℝ} (h : HI f a) (k : HI g b) : HI (fun x : α × β => f x.1*g x.2) (a*b) :=
  ⟨h.i.mul_prod k.i, by rw [Measure.volume_eq_prod,integral_prod_mul,h.e,k.e]⟩
lemma HI.fub [SFinite (volume : Measure α)] [SFinite (volume : Measure β)] {f : α × β → ℝ} (h : HI f a) : HI (fun y => ∫ x, f (x,y)) a :=
  ⟨h.i.integral_prod_right, (integral_prod_symm f h.i).symm.trans h.e⟩
lemma HI.bil {f : ι → α → ℝ} {g : κ → α → ℝ} {w : α → ℝ} {K : ι → κ → ℝ} (h : ∀ i j, HI (fun x => f i x*g j x*w x) (K i j)) (s t) (y : ι → ℝ) (z : κ → ℝ) :
    HI (fun x => (∑ i ∈ s, y i*f i x)*(∑ j ∈ t, z j*g j x)*w x) (∑ i ∈ s, ∑ j ∈ t, y i*K i j*z j) := by
  refine (HI.sum s fun i => HI.sum t fun j => (h i j).mul (y i*z j)).cg (fun x => ?_) ?_
  --> x : α  ⊢ … = ∑ i ∈ s, ∑ i_1 ∈ t, y i * z i_1 * (f i x * g i_1 x * w x)
  · rw [sum_mul_sum]; simp only [sum_mul]; congr! 2; /-> x✝¹ : ι;  a✝¹ : x✝¹ ∈ s;  x✝ : κ;  a✝ : x✝ ∈ t  ⊢ y x✝¹ * f x✝¹ x * (z x✝ * g x✝ x) * w x = y x✝¹ * z x✝ * (f x✝¹ x * g x✝ x * w x) -/ ring
  --> ⊢ ∑ i ∈ s, ∑ j ∈ t, y i * K i j * z j = ∑ i ∈ s, ∑ i_1 ∈ t, y i * z i_1 * K i i_1
  · congr! 2; /-> x✝¹ : ι;  a✝¹ : x✝¹ ∈ s;  x✝ : κ;  a✝ : x✝ ∈ t  ⊢ y x✝¹ * K x✝¹ x✝ * z x✝ = y x✝¹ * z x✝ * K x✝¹ x✝ -/ ring
end
macro "sring" : tactic => `(tactic| ((repeat' (refine Finset.sum_congr rfl fun _ _ => ?_)) <;> ring))
macro "spush" : tactic => `(tactic| simp only [Finset.mul_sum,Finset.sum_mul,Finset.sum_div,← Finset.sum_add_distrib,← Finset.sum_sub_distrib])
section
variable {α ι κ : Type*} [MeasurableSpace α] {f g : α → ℝ}
/-- Bounded and measurable. -/
structure BM (f : α → ℝ) : Prop where
  m : Measurable f
  b : ∃ C, ∀ x, |f x| ≤ C
lemma BM.c (c : ℝ) : BM fun _ : α => c := ⟨measurable_const,_,fun _ => le_rfl⟩
lemma BM.add (h : BM f) (k : BM g) : BM fun x => f x+g x := …  -- left out, as it's much like another proof
lemma BM.mul (h : BM f) (k : BM g) : BM fun x => f x*g x := …  -- left out, as it's much like another proof
lemma BM.sub (h : BM f) (k : BM g) : BM fun x => f x-g x := by simpa [sub_eq_add_neg] using h.add ((BM.c (-1)).mul k)
lemma BM.sq (h : BM f) : BM fun x => f x^2 := by simpa [pow_two] using h.mul h
lemma BM.comp {β : Type*} [MeasurableSpace β] (h : BM f) {e : β → α} (m : Measurable e) : BM fun x => f (e x) := ⟨h.m.comp m,h.b.imp fun _ p _ => p _⟩
lemma BM.sum {f : ι → α → ℝ} (s : Finset ι) (h : ∀ i, BM (f i)) : BM fun x => ∑ i ∈ s, f i x := by
  induction s using Finset.cons_induction with
  --> ⊢ BM fun x => ∑ i ∈ ∅, f i x
  | empty => exact BM.c 0
  --> a : ι;  h✝ : a ∉ s;  ih : BM fun x => ∑ i ∈ s, f i x  ⊢ BM fun x => ∑ i ∈ cons a s h✝, f i x
  | cons a s _ ih => simpa using (h a).add ih
lemma BM.im {μ : Measure α} (h : BM f) (k : Integrable g μ) : Integrable (fun x => g x*f x) μ :=
  h.b.elim fun _ p => k.mul_bdd h.m.aestronglyMeasurable (ae_of_all _ p)
lemma BM.int {μ : Measure α} [IsFiniteMeasure μ] (h : BM f) : Integrable f μ := by simpa using h.im (integrable_const (μ:=μ) 1)
lemma BM.par {β : Type*} [MeasurableSpace β] {μ : Measure α} [SFinite μ] {F : α × β → ℝ} (h : BM F) (m : Measurable f) (k : Integrable f μ) : BM fun z => ∫ y, f y*F (y,z) ∂μ := by
  obtain ⟨a,p⟩ := h.b
  --> a : ℝ;  p : ∀ (x : α × β), |F x| ≤ a
  refine ⟨((m.comp measurable_fst).mul h.m).stronglyMeasurable.integral_prod_left'.measurable,∫ y, |f y| * a ∂μ,fun z => ?_⟩
  --> z : β  ⊢ |∫ (y : α), f y * F (y, z) ∂μ| ≤ ∫ (y : α), |f y| * a ∂μ
  exact norm_integral_le_of_norm_le (f:=fun y => f y*F (y,z)) (k.abs.mul_const a) (ae_of_all _ fun y => by simpa using mul_le_mul_of_nonneg_left (p (y,z)) (abs_nonneg (f y)))
end
section
variable {α ι κ : Type*} [MeasureSpace α] {f g : α → ℝ}
structure BI (f : α → ℝ) : Prop where
  b : BM f
  i : Integrable f
lemma BI.add (h : BI f) (k : BI g) : BI fun x => f x+g x := ⟨h.b.add k.b,h.i.add k.i⟩
lemma BI.sub (h : BI f) (k : BI g) : BI fun x => f x-g x := ⟨h.b.sub k.b,h.i.sub k.i⟩
lemma BI.mul (h : BI f) (k : BM g) : BI fun x => f x*g x := ⟨h.b.mul k,k.im h.i⟩
lemma BI.sm (h : BI f) (c : ℝ) : BI fun x => c*f x := ⟨(BM.c c).mul h.b,h.i.const_mul c⟩
lemma BI.sum {f : ι → α → ℝ} (s : Finset ι) (h : ∀ i, BI (f i)) : BI fun x => ∑ i ∈ s, f i x := ⟨.sum s fun i => (h i).b,integrable_finset_sum _ fun i _ => (h i).i⟩
def lc (s : Finset ι) (y : ι → ℝ) (f : ι → α → ℝ) (x : α) : ℝ := ∑ i ∈ s, y i*f i x
lemma BI.lc {f : ι → α → ℝ} (s y) (h : ∀ i, BI (f i)) : BI (lc s y f) := .sum s fun i => (h i).sm _
lemma BI.cs [TopologicalSpace α] [OpensMeasurableSpace α] [IsFiniteMeasureOnCompacts (volume : Measure α)] (h : Continuous f) (k : HasCompactSupport f) : BI f :=
  ⟨⟨h.measurable,k.exists_bound_of_continuous h⟩,h.integrable_of_hasCompactSupport k⟩
def ip (f g : α → ℝ) : ℝ := ∫ x, f x*g x
lemma ip_comm (f g : α → ℝ) : ip f g = ip g f := by simp [ip,mul_comm]
lemma BI.ip (h : BI f) (k : BI g) : HI (fun x => f x*g x) (ip f g) := (h.mul k.b).i.hi
lemma ip_nn (f : α → ℝ) : 0 ≤ ip f f := integral_nonneg fun _ => mul_self_nonneg _
lemma ip_lc {f : ι → α → ℝ} (h : ∀ i, BI (f i)) (k : BM g) (s y) : ip (lc s y f) g = ∑ i ∈ s, y i*ip (f i) g :=
  (HI.sum s fun i => ((h i).mul k).i.hi.mul (y i)).eq fun x => by simp [lc,sum_mul,mul_assoc]
def QF (s : Finset ι) (K : ι → ι → ℝ) (y : ι → ℝ) : ℝ := ∑ i ∈ s, ∑ j ∈ s, y i*K i j*y j
lemma ip_lc2 {f : ι → α → ℝ} (h : ∀ i, BI (f i)) (s y z) : ip (lc s y f) (lc s z f) = ∑ i ∈ s, ∑ j ∈ s, y i*ip (f i) (f j)*z j :=
  (HI.bil (w:=fun _ => 1) (fun i j => ((h i).ip (h j)).cf fun _ => mul_one _) s s y z).eq fun _ => (mul_one _).symm
lemma ip_sub2 {f' g' : α → ℝ} (h : BI f) (k : BI g) (h' : BI f') (k' : BI g') (a b : ℝ) :
    ip (fun x => a*f x-g x) (fun x => b*f' x-g' x) = a*b*ip f f'-a*ip f g'-b*ip g f'+ip g g' :=
  (((((h.ip h').mul _).sub ((h.ip k').mul _)).sub ((k.ip h').mul _)).add (k.ip k')).eq fun _ => by ring
lemma bi_sq (h : BI f) : HI (fun x => f x^2) (ip f f) := (h.ip h).cf fun _ => sq _
end
lemma sum_ite_lt {M : ℕ} {f : ℕ → ℝ} {i} (h : i < M) : ∑ j ∈ range M, (if i = j then f j else 0) = f i := by simp [h]
def hk (s D : ℝ) : ℝ := exp (-(D/s))/(π*s*√(π*s))
def gs (s : ℝ) (c x : Space) : ℝ := hk s (‖x-c‖^2)
lemma hk_pos {s} (h : 0<s) (D) : 0<hk s D := by unfold hk; positivity
lemma hk_anti {s a b} (h : 0<s) (l : a ≤ b) : hk s b ≤ hk s a := by unfold hk; /-> ⊢ rexp (-(b / s)) / (π * s * √(π * s)) ≤ rexp (-(a / s)) / (π * s * √(π * s)) -/ gcongr
lemma hk_exp (s D) : hk s D = hk s 0*exp (-(1/s*D)) := by simp [hk]; /-> ⊢ rexp (-(D / s)) / (π * s * √(π * s)) = (√(π * s))⁻¹ * (s⁻¹ * π⁻¹) * rexp (-(s⁻¹ * D)) -/ ring_nf
lemma nsq (x : Space) : ‖x‖^2 = x 0^2+x 1^2+x 2^2 := by simp [EuclideanSpace.norm_sq_eq,Fin.sum_univ_three]
lemma gs_sm (s c) : ContDiff ℝ (⊤:ℕ∞) (gs s c) := ((((contDiff_id.sub contDiff_const).norm_sq ℝ).div_const s).neg.exp).div_const _
@[fun_prop] lemma gs_c (s c) : Continuous (gs s c) := (gs_sm s c).continuous
lemma r32 {x : ℝ} (h : 0<x) : x^((3:ℝ)/2) = x*√x := by
  rw [show (3:ℝ)/2=1+1/2 by norm_num,rpow_add h,rpow_one,sqrt_eq_rpow]
lemma gs_hi {s} (h : 0<s) (c) : HI (gs s c) 1 := by
  have : ∫ x, gs s c x = 1 := by
    unfold gs; rw [integral_sub_right_eq_self (fun x : Space => hk s (‖x‖^2))]
    --> ⊢ ∫ (x : Space), hk s (‖x‖ ^ 2) ∂volume = 1
    have := GaussianFourier.integral_rexp_neg_mul_sq_norm (V:=Space) (inv_pos.2 h)
    --> this : ∫ (v : Space), rexp (-s⁻¹ * ‖v‖ ^ 2) = (π / s⁻¹) ^ (↑(Module.finrank ℝ Space) / 2)
    simp only [finrank_euclideanSpace_fin,Nat.cast_ofNat,div_inv_eq_mul,r32 (mul_pos pi_pos h),neg_mul,inv_mul_eq_div] at this
    --> this : ∫ (v : Space), rexp (-(‖v‖ ^ 2 / s)) = π * s * √(π * s)
    unfold hk; rw [integral_div,this]; /-> ⊢ π * s * √(π * s) / (π * s * √(π * s)) = 1 -/ exact div_self (by positivity)
  exact ⟨integrable_of_integral_eq_one this,this⟩
lemma gs_bi {s} (h : 0<s) (c) : BI (gs s c) := ⟨⟨(gs_c s c).measurable,hk s 0,fun x => (abs_of_pos (hk_pos h _)).le.trans (hk_anti h (sq_nonneg _))⟩,(gs_hi h c).i⟩
def ek (γ s D : ℝ) : ℝ := exp (-(γ*D/(1+γ*s)))/((1+γ*s)*√(1+γ*s))
lemma gs_ek {s γ : ℝ} (h : 0<s) (k : 0<1+γ*s) (c) : HI (fun x => gs s c x*exp (-(γ*‖x‖^2))) (ek γ s (‖c‖^2)) := by
  refine ((gs_hi (div_pos h k) ((1+γ*s)⁻¹ • c)).mul _).cg (fun x => ?_) (mul_one _).symm
  --> x : Space
  --> ⊢ gs s c x * rexp (-(γ * ‖x‖ ^ 2)) = ek γ s (‖c‖ ^ 2) * gs (s / (1 + γ * s)) ((1 + γ * s)⁻¹ • c) x
  unfold gs ek hk
  --> ⊢ rexp (-(‖x - c‖ ^ 2 / s)) / (π * s * √(π * s)) * rexp (-(γ * ‖x‖ ^ 2)) = rexp (-(γ * ‖c‖ ^ 2 / (1 + γ * s))) / ((1 + γ * s) * √(1 + γ * s)) * (rexp (-(‖x - (1 + γ * s)⁻¹ • c‖ ^ 2 / (s / (1 + γ * s)))) / (π * (s / (1 + γ * s)) * √(π * (s / (1 + γ * s)))))
  rw [div_mul_div_comm,div_mul_eq_mul_div,← exp_add,← exp_add,← mul_div_assoc π,sqrt_div' _ k.le]
  --> ⊢ rexp (-(‖x - c‖ ^ 2 / s) + -(γ * ‖x‖ ^ 2)) / (π * s * √(π * s)) = rexp (-(γ * ‖c‖ ^ 2 / (1 + γ * s)) + -…) / ((1 + γ * s) * √(1 + γ * s) * (π * s / (1 + γ * s) * (√(π * s) / √(1 + γ * s))))
  obtain ⟨u,rfl⟩ : ∃ u, γ=(u-1)/s := ⟨1+γ*s,by field_simp; /-> ⊢ γ * s = 1 + γ * s - 1 -/ ring⟩
  --> ⊢ rexp (-(‖x - c‖ ^ 2 / s) + -((u - 1) / s * ‖x‖ ^ 2)) / (π * s * √(π * s)) = rexp (-((u - 1) / s * ‖c‖ ^ 2 / (1 + (u - 1) / s * s)) + -(‖x - (1 + (u - 1) / s * s)⁻¹ • c‖ ^ 2 / (s / (1 + (u - 1) / s * s)))) / ((1 + (u - 1) / s * s) * √(1 + (u - 1) / s * s) * (π * s / (1 + (u - 1) / s * s) * (√(π * s) / √(1 + (u - 1) / s * s))))
  rw [show 1+(u-1)/s*s=u by field_simp; ring] at *
  --> k : 0 < u
  --> ⊢ … = rexp (-((u - 1) / s * ‖c‖ ^ 2 / u) + -(‖x - u⁻¹ • c‖ ^ 2 / (s / u))) / (u * √u * (π * s / u * (√(π * s) / √u)))
  congr 1
  --> ⊢ rexp (-(‖x - c‖ ^ 2 / s) + -((u - 1) / s * ‖x‖ ^ 2)) = rexp (-((u - 1) / s * ‖c‖ ^ 2 / u) + -(‖x - u⁻¹ • c‖ ^ 2 / (s / u)))
  · congr 1; simp [nsq]; field_simp; /-> ⊢ u * (-((x.ofLp 0 - c.ofLp 0) ^ 2 + (x.ofLp 1 - c.ofLp 1) ^ 2 + (x.ofLp 2 - c.ofLp 2) ^ 2) + -((u - 1) * (x.ofLp 0 ^ 2 + x.ofLp 1 ^ 2 + x.ofLp 2 ^ 2))) = -((u - 1) * (c.ofLp 0 ^ 2 + c.ofLp 1 ^ 2 + c.ofLp 2 ^ 2)) + -((x.ofLp 0 * u - c.ofLp 0) ^ 2 + (x.ofLp 1 * u - c.ofLp 1) ^ 2 + (x.ofLp 2 * u - c.ofLp 2) ^ 2) -/ ring
  --> ⊢ π * s * √(π * s) = u * √u * (π * s / u * (√(π * s) / √u))
  · field_simp
def mid (s t : ℝ) (c d : Space) : Space := (t/(s+t)) • c+(s/(s+t)) • d
lemma gs_mul {s t} (h : 0<s) (k : 0<t) (c d x) : gs s c x*gs t d x = hk (s+t) (‖c-d‖^2)*gs (s*t/(s+t)) (mid s t c d) x := by
  unfold gs hk mid
  --> ⊢ rexp (-(‖x - c‖ ^ 2 / s)) / (π * s * √(π * s)) * (rexp (-(‖x - d‖ ^ 2 / t)) / (π * t * √(π * t))) = rexp (-(‖c - d‖ ^ 2 / (s + t))) / (π * (s + t) * √(π * (s + t))) * (rexp (-(‖x - ((t / (s + t)) • c + (s / (s + t)) • d)‖ ^ 2 / (s * t / (s + t)))) / (π * (s * t / (s + t)) * √(π * (s * t / (s + t)))))
  rw [div_mul_div_comm,div_mul_div_comm,← exp_add,← exp_add]
  --> ⊢ rexp (-(‖x - c‖ ^ 2 / s) + -(‖x - d‖ ^ 2 / t)) / (π * s * √(π * s) * (π * t * √(π * t))) = rexp (-(‖c - d‖ ^ 2 / (s + t)) + -…) / (π * (s + t) * √(π * (s + t)) * …)
  congr 1
  --> ⊢ rexp (-(‖x - c‖ ^ 2 / s) + -(‖x - d‖ ^ 2 / t)) = rexp (-(‖c - d‖ ^ 2 / (s + t)) + -(‖x - ((t / (s + t)) • c + (s / (s + t)) • d)‖ ^ 2 / (s * t / (s + t))))
  · congr 1; simp [nsq]; field_simp; ring
  --> ⊢ π * s * √(π * s) * (π * t * √(π * t)) = π * (s + t) * √(π * (s + t)) * …
  · simp (disch := positivity) only [sqrt_mul,sqrt_div]; /-> ⊢ π * s * (√π * √s) * (π * t * (√π * √t)) = π * (s + t) * (√π * √(s + t)) * (π * (s * t / (s + t)) * (√π * (√s * √t / √(s + t)))) -/ field_simp
lemma gs_ov {s t} (h : 0<s) (k : 0<t) (c d) : HI (fun x => gs s c x*gs t d x) (hk (s+t) (‖c-d‖^2)) :=
  ((gs_hi (by positivity) _).mul _).cg (gs_mul h k c d) (mul_one _).symm
lemma gs_pair {s t v} (h : 0<s) (k : 0<t) (c d) {w : Space → ℝ} (m : Measurable w) (H : HI (fun x => gs (s+t) (c-d) x*w x) v) :
    HI (fun x : Space × Space => gs s c x.1*gs t d x.2*w (x.1-x.2)) v := by
  have e (z) (r) : HI (fun y => gs s c (z+y)*gs t d y*r) (gs (s+t) (c-d) z*r) := by
    refine ((gs_ov h k (c-z) d).mul r).cg (fun y => ?_) ?_ <;> simp [gs,nsq] <;> ring_nf
  have I : Integrable (fun x : Space × Space => gs s c (x.1+x.2)*gs t d x.2*w x.1) (volume.prod volume) := by
    refine (integrable_prod_iff (Measurable.aestronglyMeasurable (by fun_prop))).2 ⟨ae_of_all _ fun z => (e z (w z)).i,H.i.norm.congr (ae_of_all _ fun z => ?_)⟩
    --> z : Space
    --> ⊢ (fun a => ‖gs (s + t) (c - d) a * w a‖) z = (fun x => ∫ (y : Space), ‖gs s c ((x, y).1 + (x, y).2) * gs t d (x, y).2 * w (x, y).1‖) z
    have p {s} (h : 0<s) (c x) : ‖gs s c x‖ = gs s c x := abs_of_pos (hk_pos h _)
    simp only [norm_mul,p h,p k,p (add_pos h k),(e z _).e]
  have J : HI (fun x : Space × Space => gs s c (x.1+x.2)*gs t d x.2*w x.1) v := ⟨I,by rw [Measure.volume_eq_prod,integral_prod _ I]; /-> ⊢ ∫ (x : Space) (y : Space), gs s c ((x, y).1 + (x, y).2) * gs t d (x, y).2 * w (x, y).1 = v -/ simp only [(e _ _).e,H.e]⟩
  let E : Space × Space ≃ᵐ Space × Space := ⟨⟨fun x => (x.1-x.2,x.2),fun x => (x.1+x.2,x.2),fun _ => by simp,fun _ => by simp⟩,by dsimp; fun_prop,by dsimp; /-> ⊢ Measurable fun x => (x.1 + x.2, x.2) -/ fun_prop⟩
  exact (J.comp (e:=E) (measurePreserving_sub_prod volume volume)).cf fun x => by simp [E]
def cl (s D : ℝ) : ℝ := 2/√(π*s)*Numerics.boys 0 (D/s)
lemma cl_sub (s D : ℝ) (S : Set ℝ) (m : MeasurableSet S) (h : S ⊆ Set.Ioi 0) (e : (fun u => 1/u^2-s) '' S = Set.Ioi 0) :
    ∫ t in Set.Ioi 0, hk (s+t) D = 2/(π*√π)*∫ u in S, exp (-D*u^2) := by
  rw [← e,integral_image_eq_integral_abs_deriv_smul (f':=fun u => -(2/u^3)) m,← integral_const_mul]
  --> ⊢ ∫ (x : ℝ) in S, |(-(2 / x ^ 3))| • hk (s + (1 / x ^ 2 - s)) D = ∫ (a : ℝ) in S, 2 / (π * √π) * rexp (-D * a ^ 2)
  · refine setIntegral_congr_fun m fun u k => ?_
    --> u : ℝ;  k : u ∈ S  ⊢ |(-(2 / u ^ 3))| • hk (s + (1 / u ^ 2 - s)) D = 2 / (π * √π) * rexp (-D * u ^ 2)
    have p : 0<u := h k
    rw [abs_neg,abs_of_pos (by positivity)]
    --> ⊢ (2 / u ^ 3) • hk (s + (1 / u ^ 2 - s)) D = 2 / (π * √π) * rexp (-D * u ^ 2)
    simp [hk,sqrt_mul pi_pos.le,sqrt_sq p.le]; /-> ⊢ 2 / u ^ 3 * (rexp (-(D * u ^ 2)) / (π * (u ^ 2)⁻¹ * (√π * u⁻¹))) = 2 / (π * √π) * rexp (-(D * u ^ 2)) -/ field_simp
  --> ⊢ ∀ x ∈ S, HasDerivWithinAt (fun u => 1 / u ^ 2 - s) (-(2 / x ^ 3)) S x
  · intro u k; have p : 0<u := h k
    --> u : ℝ;  k : u ∈ S  ⊢ HasDerivWithinAt (fun u => 1 / u ^ 2 - s) (-(2 / u ^ 3)) S u
    exact ((((hasDerivAt_const u 1).fun_div (hasDerivAt_pow 2 u) (by positivity)).sub_const s).congr_deriv (by simp; field_simp)).hasDerivWithinAt
  --> ⊢ Set.InjOn (fun u => 1 / u ^ 2 - s) S
  · intro a p b q r; /-> a : ℝ;  p : a ∈ S;  b : ℝ;  q : b ∈ S;  r : (fun u => 1 / u ^ 2 - s) a = (fun u => 1 / u ^ 2 - s) b  ⊢ a = b -/ exact (sq_eq_sq₀ (le_of_lt (h p)) (le_of_lt (h q))).1 (by simpa using r)
lemma cl_int {s} (h : 0<s) (D) : ∫ t in Set.Ioi 0, hk (s+t) D = cl s D/π := by
  obtain ⟨r,p,rfl⟩ : ∃ r>0, s=1/r^2 := ⟨1/√s,by positivity,by simp [h.le]⟩
  --> ⊢ ∫ (t : ℝ) in Set.Ioi 0, hk (1 / r ^ 2 + t) D = cl (1 / r ^ 2) D / π
  rw [cl_sub _ D (Set.Ioo 0 r) measurableSet_Ioo Set.Ioo_subset_Ioi_self,← integral_Ioc_eq_integral_Ioo,← intervalIntegral.integral_of_le p.le]
  --> ⊢ 2 / (π * √π) * ∫ (x : ℝ) in 0..r, rexp (-D * x ^ 2) = cl (1 / r ^ 2) D / π
  · have := intervalIntegral.integral_comp_mul_left (a:=0) (b:=1) (fun u => exp (-D*u^2)) p.ne'
    --> this : ∫ (x : ℝ) in 0..1, rexp (-D * (r * x) ^ 2) = r⁻¹ • ∫ (x : ℝ) in r * 0..r * 1, rexp (-D * x ^ 2)
    simp [mul_pow] at this
    --> this : ∫ (x : ℝ) in 0..1, rexp (-(D * (r ^ 2 * x ^ 2))) = r⁻¹ * ∫ (x : ℝ) in 0..r, rexp (-(D * x ^ 2))
    simp [cl,Numerics.boys,mul_assoc,this,sqrt_mul pi_pos.le,sqrt_sq p.le]; /-> ⊢ 2 / (π * √π) * ∫ (x : ℝ) in 0..r, rexp (-(D * x ^ 2)) = 2 / (√π * r⁻¹) * (r⁻¹ * ∫ (x : ℝ) in 0..r, rexp (-(D * x ^ 2))) / π -/ field_simp
  --> ⊢ (fun u => 1 / u ^ 2 - 1 / r ^ 2) '' Set.Ioo 0 r = Set.Ioi 0
  · ext t; constructor
    --> t : ℝ  ⊢ t ∈ (fun u => 1 / u ^ 2 - 1 / r ^ 2) '' Set.Ioo 0 r → t ∈ Set.Ioi 0
    · rintro ⟨u,⟨a,b⟩,rfl⟩; simp only [Set.mem_Ioi,sub_pos]; /-> u : ℝ;  a : 0 < u;  b : u < r  ⊢ 1 / r ^ 2 < 1 / u ^ 2 -/ gcongr
    --> t : ℝ  ⊢ t ∈ Set.Ioi 0 → t ∈ (fun u => 1 / u ^ 2 - 1 / r ^ 2) '' Set.Ioo 0 r
    · intro (k : 0<t)
      --> k : 0 < t
      refine ⟨√(1/(1/r^2+t)),⟨by positivity,(sqrt_lt' p).2 ?_⟩,?_⟩
      --> ⊢ 1 / (1 / r ^ 2 + t) < r ^ 2
      · rw [one_div_lt (by positivity) (by positivity)]; /-> ⊢ 1 / r ^ 2 < 1 / r ^ 2 + t -/ linarith
      --> ⊢ (fun u => 1 / u ^ 2 - 1 / r ^ 2) √(1 / (1 / r ^ 2 + t)) = t
      · simp only []; rw [sq_sqrt (by positivity)]; /-> ⊢ 1 / (1 / (1 / r ^ 2 + t)) - 1 / r ^ 2 = t -/ simp
lemma cl_pos {s} (h : 0<s) (D) : 0<cl s D := mul_pos (by positivity) (intervalIntegral.intervalIntegral_pos_of_pos (Continuous.intervalIntegrable (by fun_prop) _ _) (fun x => by simp [exp_pos]) one_pos)
lemma cl_ii {s} (h : 0<s) (D) : IntegrableOn (fun t => hk (s+t) D) (Set.Ioi 0) := Integrable.of_integral_ne_zero (by rw [cl_int h]; /-> ⊢ cl s D / π ≠ 0 -/ exact (div_pos (cl_pos h D) pi_pos).ne')
lemma inv_int {r : ℝ} (h : 0<r) : ∫ t in Set.Ioi 0, hk t (r^2) = r⁻¹/π := by
  have := cl_sub 0 (r^2) (Set.Ioi 0) measurableSet_Ioi le_rfl (by
    --> ⊢ (fun u => 1 / u ^ 2 - 0) '' Set.Ioi 0 = Set.Ioi 0
    ext t; constructor
    --> t : ℝ  ⊢ t ∈ (fun u => 1 / u ^ 2 - 0) '' Set.Ioi 0 → t ∈ Set.Ioi 0
    · rintro ⟨u,(a : 0<u),rfl⟩; simp; /-> u : ℝ;  a : 0 < u  ⊢ 0 < u ^ 2 -/ positivity
    --> t : ℝ  ⊢ t ∈ Set.Ioi 0 → t ∈ (fun u => 1 / u ^ 2 - 0) '' Set.Ioi 0
    · intro (k : 0<t); /-> k : 0 < t -/ exact ⟨1/√t,by simpa,by simp [k.le]⟩)
  --> this : ∫ (t : ℝ) in Set.Ioi 0, hk (0 + t) (r ^ 2) = 2 / (π * √π) * ∫ (u : ℝ) in Set.Ioi 0, rexp (-r ^ 2 * u ^ 2)
  rw [integral_gaussian_Ioi] at this; simp only [zero_add] at this
  --> this : ∫ (t : ℝ) in Set.Ioi 0, hk t (r ^ 2) = 2 / (π * √π) * (√(π / r ^ 2) / 2)
  rw [this,sqrt_div pi_pos.le,sqrt_sq h.le]; /-> ⊢ 2 / (π * √π) * (√π / r / 2) = r⁻¹ / π -/ field_simp
lemma cl_erf {s D} (h : 0<s) (k : 0<D) : Numerics.erf (√(D/s))/√D = cl s D := by
  have := intervalIntegral.integral_comp_mul_left (a:=0) (b:=1) (fun u => exp (-u^2)) (sqrt_pos.2 (div_pos k h)).ne'
  --> this : ∫ (x : ℝ) in 0..1, rexp (-(√(D / s) * x) ^ 2) = (√(D / s))⁻¹ • ∫ (x : ℝ) in √(D / s) * 0..√(D / s) * 1, rexp (-x ^ 2)
  simp only [mul_pow,sq_sqrt (div_pos k h).le,mul_zero,mul_one] at this
  --> this : ∫ (x : ℝ) in 0..1, rexp (-(D / s * x ^ 2)) = (√(D / s))⁻¹ • ∫ (x : ℝ) in 0..√(D / s), rexp (-x ^ 2)
  simp only [cl,Numerics.boys,Numerics.erf,mul_zero,pow_zero,one_mul,neg_mul,this,smul_eq_mul,sqrt_mul pi_pos.le,sqrt_div k.le]; field_simp
lemma tonelli {F : ℝ → Space → ℝ} {v : ℝ → ℝ} {w : Space → ℝ} (m : Measurable fun x : ℝ × Space => F x.1 x.2) (p : ∀ t>0, ∀ x, 0 ≤ F t x) (h : ∀ t>0, HI (F t) (v t))
    (i : IntegrableOn v (Set.Ioi 0)) (e : ∀ x ≠ 0, ∫ t in Set.Ioi 0, F t x = w x) : HI w (∫ t in Set.Ioi 0, v t) := by
  have a : ∀ᵐ t ∂volume.restrict (Set.Ioi (0:ℝ)), 0<t := ae_restrict_mem measurableSet_Ioi
  have I := (integrable_prod_iff (μ:=volume.restrict (Set.Ioi 0)) (ν:=volume) m.aestronglyMeasurable).2 ⟨a.mono fun t k => (h t k).i,Integrable.congr i (a.mono fun t k => ((h t k).eq fun x => abs_of_nonneg (p t k x)).symm)⟩
  --> I : Integrable (fun x => F x.1 x.2) ((volume.restrict (Set.Ioi 0)).prod volume)
  have b := (Measure.ae_ne volume (0:Space)).mono e
  --> b : ∀ᵐ (x : Space), ∫ (t : ℝ) in Set.Ioi 0, F t x = w x
  exact ⟨I.integral_prod_right.congr b,by rw [← integral_congr_ae b,← integral_integral_swap I]; /-> ⊢ ∫ (x : ℝ) in Set.Ioi 0, ∫ (y : Space), F x y = ∫ (t : ℝ) in Set.Ioi 0, v t -/ exact integral_congr_ae (a.mono fun t k => (h t k).e)⟩
lemma gs_cl {s} (h : 0<s) (c) : HI (fun x => gs s c x*‖x‖⁻¹) (cl s (‖c‖^2)) := by
  have := tonelli (F:=fun t x => gs s c x*gs t 0 x) (w:=fun x => gs s c x*(‖x‖⁻¹/π)) (by unfold gs hk; fun_prop) (fun t k x => (mul_pos (hk_pos h _) (hk_pos k _)).le) (fun t k => gs_ov h k c 0) (cl_ii h _)
    (fun x k => by simp only [integral_const_mul,gs,sub_zero,inv_int (norm_pos_iff.2 k)])
  --> this : HI (fun x => gs s c x * (‖x‖⁻¹ / π)) (∫ (t : ℝ) in Set.Ioi 0, hk (s + t) (‖c - 0‖ ^ 2))
  rw [cl_int h,sub_zero] at this
  --> this : HI (fun x => gs s c x * (‖x‖⁻¹ / π)) (cl s (‖c‖ ^ 2) / π)
  exact (this.mul π).cg (fun x => by field_simp) (by field_simp)
lemma gs_cl1 {s} (h : 0<s) (c d) : HI (fun x => gs s c x*‖x-d‖⁻¹) (cl s (‖c-d‖^2)) :=
  ((gs_cl h (c-d)).comp (e:=.subRight d) (measurePreserving_sub_right _ d)).cf fun x => by change _ = gs s (c-d) (x-d)*‖x-d‖⁻¹; /-> ⊢ gs s c x * ‖x - d‖⁻¹ = gs s (c - d) (x - d) * ‖x - d‖⁻¹ -/ simp [gs]
def ev (k : Fin 3) : Space := EuclideanSpace.single k 1
def pd (k : Fin 3) (u : Space → ℝ) (x : Space) : ℝ := fderiv ℝ u x (ev k)
lemma pd_gs (k s c x) : pd k (gs s c) x = -2/s*((x k-c k)*gs s c x) := by
  have : HasFDerivAt (gs s c) _ x := ((((hasFDerivAt_id x).sub_const c).norm_sq.mul_const s⁻¹).neg.exp).mul_const (π*s*√(π*s))⁻¹
  --> this : HasFDerivAt (gs s c) ((π * s * √(π * s))⁻¹ • rexp ((-fun y => ‖id y - c‖ ^ 2 * s⁻¹) x) • -(s⁻¹ • 2 • (innerSL ℝ) (id x - c) ∘SL ContinuousLinearMap.id ℝ Space)) x
  rw [pd,this.fderiv]; simp [ev,EuclideanSpace.inner_single_right,gs,hk,div_eq_mul_inv]; /-> ⊢ (√(π * s))⁻¹ * (s⁻¹ * π⁻¹) * (rexp (-(‖x - c‖ ^ 2 * s⁻¹)) * (s⁻¹ * (2 * (x.ofLp k - c.ofLp k)))) = 2 * s⁻¹ * ((x.ofLp k - c.ofLp k) * (rexp (-(‖x - c‖ ^ 2 * s⁻¹)) * ((√(π * s))⁻¹ * (s⁻¹ * π⁻¹)))) -/ ring
lemma xgs_bi {s} (h : 0<s) (c : Space) (k) : BI fun x : Space => (x k-c k)*gs s c x := by
  have b : BM fun x : Space => (x k-c k)*exp (-(‖x-c‖^2/(2*s))) := by
    refine ⟨by fun_prop,1+2*s,fun x => ?_⟩
    --> x : Space  ⊢ |(x.ofLp k - c.ofLp k) * rexp (-(‖x - c‖ ^ 2 / (2 * s)))| ≤ 1 + 2 * s
    have a : |x k-c k| ≤ ‖x-c‖ := PiLp.norm_apply_le (x-c) k
    rw [abs_mul,abs_exp,exp_neg,mul_inv_le_iff₀ (exp_pos _)]
    --> ⊢ |x.ofLp k - c.ofLp k| ≤ (1 + 2 * s) * rexp (‖x - c‖ ^ 2 / (2 * s))
    have := add_one_le_exp (‖x-c‖^2/(2*s))
    --> this : ‖x - c‖ ^ 2 / (2 * s) + 1 ≤ rexp (‖x - c‖ ^ 2 / (2 * s))
    have e : ‖x-c‖^2/(2*s)*(2*s)=‖x-c‖^2 := by field_simp
    have : 0 ≤ ‖x-c‖^2/(2*s) := by positivity
    nlinarith [sq_nonneg (‖x-c‖-1/2)]
  convert ((gs_bi (s:=2*s) (by positivity) c).mul b).sm (π*(2*s)*√(π*(2*s))/(π*s*√(π*s))) using 2 with x
  --> x : Space
  --> ⊢ (x.ofLp k - c.ofLp k) * gs s c x = π * (2 * s) * √(π * (2 * s)) / (π * s * √(π * s)) * (gs (2 * s) c x * ((x.ofLp k - c.ofLp k) * rexp (-(‖x - c‖ ^ 2 / (2 * s)))))
  unfold gs hk; rw [show -(‖x-c‖^2/s)= -(‖x-c‖^2/(2*s))+ -(‖x-c‖^2/(2*s)) by ring,exp_add]; /-> ⊢ (x.ofLp k - c.ofLp k) * (rexp (-(‖x - c‖ ^ 2 / (2 * s))) * rexp (-(‖x - c‖ ^ 2 / (2 * s))) / (π * s * √(π * s))) = … * (rexp (-(‖x - c‖ ^ 2 / (2 * s))) / (π * (2 * s) * √(π * (2 * s))) * …) -/ field_simp
/-- One-particle functions that are smooth, bounded and integrable, with their gradient. -/
structure Nice (u : Space → ℝ) : Prop where
  s : ContDiff ℝ (⊤:ℕ∞) u
  b : BI u
  d : ∀ k, BI (pd k u)
lemma Nice.df {u} (h : Nice u) : Differentiable ℝ u := h.s.differentiable (by simp)
lemma gs_nice {s} (h : 0<s) (c) : Nice (gs s c) := ⟨gs_sm s c,gs_bi h c,fun k => by rw [funext (pd_gs k s c)]; /-> ⊢ BI fun x => -2 / s * ((x.ofLp k - c.ofLp k) * gs s c x) -/ exact (xgs_bi h c k).sm _⟩
lemma pd_lc {ι} {f : ι → Space → ℝ} (h : ∀ i, Nice (f i)) (s : Finset ι) (y k) : pd k (lc s y f) = lc s y fun i => pd k (f i) := by
  ext x; unfold pd lc; rw [(HasFDerivAt.fun_sum fun i _ => ((h i).df x).hasFDerivAt.const_mul (y i)).fderiv]; /-> x : Space  ⊢ (∑ i ∈ s, y i • fderiv ℝ (f i) x) (ev k) = ∑ i ∈ s, y i * (fun i x => (fderiv ℝ (f i) x) (ev k)) i x -/ simp
lemma Nice.lc {ι} {f : ι → Space → ℝ} (h : ∀ i, Nice (f i)) (s : Finset ι) (y) : Nice (lc s y f) :=
  ⟨ContDiff.sum fun i _ => contDiff_const.mul (h i).s,.lc _ _ fun i => (h i).b,fun k => by rw [pd_lc h]; /-> ⊢ BI (_root_.lc s y fun i => pd k (f i)) -/ exact .lc _ _ fun i => (h i).d k⟩
lemma Nice.cs {u} (h : ContDiff ℝ (⊤:ℕ∞) u) (c : HasCompactSupport u) : Nice u :=
  ⟨h,.cs h.continuous c,fun k => .cs ((h.continuous_fderiv (by simp)).clm_apply continuous_const) (c.fderiv_apply ℝ _)⟩
lemma int_pd {u k f} (h : Differentiable ℝ u) (i : Integrable u) (j : Integrable f) (e : ∀ x, pd k u x = f x) : HI f 0 := by
  obtain rfl := funext e
  --> j : Integrable (pd k u) volume;  e : ∀ (x : Space), pd k u x = pd k u x  ⊢ HI (pd k u) 0
  refine ⟨j,?_⟩
  --> ⊢ ∫ (x : Space), pd k u x = 0
  simpa [pd] using integral_mul_fderiv_eq_neg_fderiv_mul_of_integrable (μ:=volume) (f:=fun _ => (1:ℝ)) (g:=u) (v:=ev k) (by simp) (by simp only [one_mul]; exact j) (by simpa) (by simp) fun x _ => h x
lemma pd_mul {u v : Space → ℝ} (h : Differentiable ℝ u) (j : Differentiable ℝ v) (k x) : pd k (fun x => u x*v x) x = u x*pd k v x+v x*pd k u x := by
  simp [pd,fderiv_fun_mul (h x) (j x)]
lemma pd_co (k c x) : pd k (fun x => x k-c) x = 1 := by
  rw [pd,fderiv_sub_const,show (fun x : Space => x k) = EuclideanSpace.proj (𝕜:=ℝ) k from rfl,ContinuousLinearMap.fderiv]; simp [ev]
def TT (u v : Space → ℝ) : ℝ := (∑ k, ip (pd k u) (pd k v))/2
lemma gs_TT {s t} (h : 0<s) (j : 0<t) (c d) : TT (gs s c) (gs t d) = (3-2*‖c-d‖^2/(s+t))/(s+t)*hk (s+t) (‖c-d‖^2) := by
  have this (k) : ip (pd k (gs s c)) (pd k (gs t d)) = (2-4*(c k-d k)^2/(s+t))/(s+t)*hk (s+t) (‖c-d‖^2) := by
    have u := gs_nice h c; have v := gs_nice j d
    --> u : Nice (gs s c);  v : Nice (gs t d)
    have a := int_pd (u.df.fun_mul v.df) (u.b.ip v.b).i ((u.b.ip (v.d k)).add (v.b.ip (u.d k))).i (pd_mul u.df v.df k)
    --> a : HI (fun x => gs s c x * pd k (gs t d) x + gs t d x * pd k (gs s c) x) 0
    have w : Differentiable ℝ fun x : Space => x k-c k := by fun_prop
    have b := int_pd (k:=k) ((w.fun_mul u.df).fun_mul v.df) ((xgs_bi h c k).ip v.b).i ((((xgs_bi h c k).ip (v.d k)).add (u.b.ip v.b)).add (((xgs_bi j d k).add (v.b.sm (d k-c k))).ip (u.d k))).i
      (fun x => by rw [pd_mul (w.fun_mul u.df) v.df,pd_mul w u.df,pd_co]; /-> x : Space  ⊢ (x.ofLp k - c.ofLp k) * gs s c x * pd k (gs t d) x + gs t d x * ((x.ofLp k - c.ofLp k) * pd k (gs s c) x + gs s c x * 1) = (x.ofLp k - c.ofLp k) * gs s c x * pd k (gs t d) x + gs s c x * gs t d x + ((x.ofLp k - d.ofLp k) * gs t d x + (d.ofLp k - c.ofLp k) * gs t d x) * pd k (gs s c) x -/ ring)
    --> b : HI (fun x => (x.ofLp k - c.ofLp k) * gs s c x * pd k (gs t d) x + gs s c x * gs t d x + ((x.ofLp k - d.ofLp k) * gs t d x + (d.ofLp k - c.ofLp k) * gs t d x) * pd k (gs s c) x) 0
    refine (((((gs_ov h j c d).mul ((2-4*(c k-d k)^2/(s+t))/(s+t))).sub (b.mul (2/(s+t)))).sub (a.mul (2*t*(c k-d k)/(s+t)^2))).cg (fun x => ?_) (by ring)).e
    --> x : Space
    --> ⊢ pd k (gs s c) x * pd k (gs t d) x = … * (gs s c x * gs t d x) - 2 / (s + t) * ((x.ofLp k - c.ofLp k) * gs s c x * pd k (gs t d) x + gs s c x * gs t d x + ((x.ofLp k - d.ofLp k) * gs t d x + (d.ofLp k - c.ofLp k) * gs t d x) * pd k (gs s c) x) - 2 * t * (c.ofLp k - d.ofLp k) / (s + t) ^ 2 * (gs s c x * pd k (gs t d) x + gs t d x * pd k (gs s c) x)
    simp only [pd_gs]; field_simp; ring
  simp only [TT,this,Fin.sum_univ_three]; generalize hk _ _ = r; simp [nsq]; /-> r : ℝ  ⊢ ((2 - 4 * (c.ofLp 0 - d.ofLp 0) ^ 2 / (s + t)) / (s + t) * r + (2 - 4 * (c.ofLp 1 - d.ofLp 1) ^ 2 / (s + t)) / (s + t) * r + (2 - 4 * (c.ofLp 2 - d.ofLp 2) ^ 2 / (s + t)) / (s + t) * r) / 2 = (3 - 2 * ((c.ofLp 0 - d.ofLp 0) ^ 2 + (c.ofLp 1 - d.ofLp 1) ^ 2 + (c.ofLp 2 - d.ofLp 2) ^ 2) / (s + t)) / (s + t) * r -/ ring
end
section
section Fourier
open FourierTransform
def ft (f : Space → ℝ) : Space → ℂ := 𝓕 (fun x => (f x:ℂ))
lemma ft_c {f} (h : Integrable f) : Continuous (ft f) := VectorFourier.fourierIntegral_continuous continuous_fourierChar continuous_inner h.ofReal
lemma BI.l2 {f : Space → ℝ} (h : BI f) : MemLp (fun x => (f x:ℂ)) 2 := ((memLp_two_iff_integrable_sq h.i.1).2 (bi_sq h).i).ofReal
lemma ft_ae {f} (h : BI f) : (𝓕 h.l2.toLp : Lp ℂ 2 (volume : Measure Space)) =ᵐ[volume] ft f := by
  apply ae_eq_of_integral_contDiff_smul_eq ((Lp.memLp _).locallyIntegrable (by simp)) (ft_c h.i).locallyIntegrable
  --> ⊢ ∀ (g : Space → ℝ), ContDiff ℝ (↑⊤) g → HasCompactSupport g → ∫ (x : Space), g x • … x ∂volume = ∫ (x : Space), g x • ft f x ∂volume
  intro g s c
  --> g : Space → ℝ;  s : ContDiff ℝ (↑⊤) g;  c : HasCompactSupport g
  let G : SchwartzMap Space ℂ := (c.comp_left Complex.ofReal_zero).toSchwartzMap (Complex.ofRealCLM.contDiff.comp s)
  have a := DFunLike.congr_fun (Lp.fourier_toTemperedDistribution_eq h.l2.toLp) G
  --> a : (𝓕 (Lp.toTemperedDistribution (MemLp.toLp (fun x => ↑(f x)) ⋯))) G = (Lp.toTemperedDistribution (𝓕 (MemLp.toLp (fun x => ↑(f x)) ⋯))) G
  simp only [TemperedDistribution.fourier_apply,Lp.toTemperedDistribution_apply] at a
  --> a : ∫ (x : Space), (𝓕 G) x • ↑↑(MemLp.toLp (fun x => ↑(f x)) ⋯) x = ∫ (x : Space), G x • ↑↑… x
  have b := VectorFourier.integral_fourierIntegral_smul_eq_flip (L:=innerₗ Space) (μ:=volume) (ν:=volume) continuous_fourierChar continuous_inner G.integrable (h.i.ofReal (𝕜:=ℂ))
  --> b : ∫ (ξ : Space), VectorFourier.fourierIntegral 𝐞 volume (innerₗ Space) (⇑G) ξ • ↑(f ξ) = ∫ (x : Space), G x • VectorFourier.fourierIntegral 𝐞 volume (innerₗ Space).flip (fun x => ↑(f x)) x
  rw [flip_innerₗ] at b
  --> b : … = ∫ (x : Space), G x • VectorFourier.fourierIntegral 𝐞 volume (innerₗ Space) (fun x => ↑(f x)) x
  simp only [Complex.real_smul]
  --> ⊢ ∫ (x : Space), ↑(g x) * … ∂volume = ∫ (x : Space), ↑(g x) * ft f x ∂volume
  refine a.symm.trans (Eq.trans (integral_congr_ae (h.l2.coeFn_toLp.mono fun x e => ?_)) b)
  --> x : Space;  e : ↑↑(MemLp.toLp (fun x => ↑(f x)) ⋯) x = (fun x => ↑(f x)) x
  --> ⊢ (fun x => (𝓕 G) x • ↑↑(MemLp.toLp (fun x => ↑(f x)) ⋯) x) x = VectorFourier.fourierIntegral 𝐞 volume (innerₗ Space) (⇑G) x • ↑(f x)
  simp only [e]; /-> ⊢ (𝓕 G) x • ↑(f x) = VectorFourier.fourierIntegral 𝐞 volume (innerₗ Space) (⇑G) x • ↑(f x) -/ rfl
lemma planch {f g} (h : BI f) (k : BI g) : HI (fun p => inner ℝ (ft f p) (ft g p)) (ip f g) := by
  have e := Lp.inner_fourier_eq h.l2.toLp k.l2.toLp
  --> e : inner ℂ (𝓕 (MemLp.toLp (fun x => ↑(f x)) ⋯)) (𝓕 (MemLp.toLp (fun x => ↑(g x)) ⋯)) = inner ℂ (MemLp.toLp (fun x => ↑(f x)) ⋯) (MemLp.toLp (fun x => ↑(g x)) ⋯)
  have I := L2.integrable_inner (𝕜:=ℂ) (𝓕 h.l2.toLp) (𝓕 k.l2.toLp)
  --> I : Integrable (fun x => inner ℂ (↑↑(𝓕 (MemLp.toLp (fun x => ↑(f x)) ⋯)) x) (↑↑(𝓕 (MemLp.toLp (fun x => ↑(g x)) ⋯)) x)) volume
  have a := (ft_ae h).comp₂ (inner ℂ) (ft_ae k)
  --> a : (fun x => inner ℂ (↑↑(𝓕 (MemLp.toLp (fun x => ↑(f x)) ⋯)) x) (↑↑(𝓕 (MemLp.toLp (fun x => ↑(g x)) ⋯)) x)) =ᵐ[volume] fun x => inner ℂ (ft f x) (ft g x)
  rw [L2.inner_def,L2.inner_def,integral_congr_ae a,integral_congr_ae (h.l2.coeFn_toLp.comp₂ (inner ℂ) k.l2.coeFn_toLp)] at e
  --> e : ∫ (a : Space), inner ℂ (ft f a) (ft g a) = ∫ (a : Space), inner ℂ ↑(f a) ↑(g a)
  refine ⟨(I.congr a).re,(integral_re (I.congr a)).trans ?_⟩
  --> ⊢ RCLike.re (∫ (x : Space), inner ℂ (ft f x) (ft g x)) = ip f g
  rw [e,ip_comm]; /-> ⊢ RCLike.re (∫ (a : Space), inner ℂ ↑(f a) ↑(g a)) = ip g f -/ simp [← Complex.ofReal_mul,integral_complex_ofReal,ip]
lemma ft_pd {u} (h : Nice u) (k p) : ‖ft (pd k u) p‖^2 = 4*π^2*p k^2*‖ft u p‖^2 := by
  let e : Space → ℂ := fun x => Complex.exp ((-2*π*inner ℝ p x : ℝ)*Complex.I)
  have F (f) : ft f p = ∫ x, e x*f x := by simp [ft,fourier_eq',e,real_inner_comm]
  have de (x) : HasFDerivAt e _ x := ((Complex.ofRealCLM.hasFDerivAt.comp x ((innerSL ℝ p).hasFDerivAt.const_mul (-2*π))).mul_const Complex.I).cexp
  --> de : ∀ (x : Space), HasFDerivAt e (Complex.exp ((⇑Complex.ofRealCLM ∘ fun y => -2 * π * ((innerSL ℝ) p) y) x * Complex.I) • Complex.I • Complex.ofRealCLM ∘SL ((-2 * π) • (innerSL ℝ) p)) x
  have du (x) : HasFDerivAt (fun x => (u x:ℂ)) _ x := Complex.ofRealCLM.hasFDerivAt.comp x (h.df x).hasFDerivAt
  --> du : ∀ (x : Space), HasFDerivAt (fun x => ↑(u x)) (Complex.ofRealCLM ∘SL fderiv ℝ u x) x
  have I {f : Space → ℝ} (i : Integrable f) : Integrable fun x => e x*f x := i.ofReal.bdd_mul (c:=1) (by fun_prop) (ae_of_all _ fun x => (Complex.norm_exp_ofReal_mul_I _).le)
  have a (x) : fderiv ℝ e x (ev k)*u x = -2*π*p k*Complex.I*(e x*u x) := by rw [(de x).fderiv]; simp [e,ev,EuclideanSpace.inner_single_right]; /-> ⊢ Complex.exp (-(2 * ↑π * ↑(inner ℝ p x) * Complex.I)) * (Complex.I * (2 * ↑π * ↑(p.ofLp k))) * ↑(u x) = 2 * ↑π * ↑(p.ofLp k) * Complex.I * (Complex.exp (-(2 * ↑π * ↑(inner ℝ p x) * Complex.I)) * ↑(u x)) -/ ring
  have b (x) : fderiv ℝ (fun x => (u x:ℂ)) x (ev k) = pd k u x := by rw [(du x).fderiv]; /-> ⊢ (Complex.ofRealCLM ∘SL fderiv ℝ u x) (ev k) = ↑(pd k u x) -/ rfl
  have := integral_mul_fderiv_eq_neg_fderiv_mul_of_integrable (μ:=volume) (f:=e) (g:=fun x => (u x:ℂ)) (v:=ev k) (by simp only [a]; exact (I h.b.i).const_mul _) (by simp only [b]; exact I (h.d k).i) (I h.b.i) (fun x _ => (de x).differentiableAt) fun x _ => (du x).differentiableAt
  --> this : ∫ (x : Space), e x * (fderiv ℝ (fun x => ↑(u x)) x) (ev k) = -∫ (x : Space), (fderiv ℝ e x) (ev k) * ↑(u x)
  simp only [a,b,integral_const_mul,← F] at this
  --> this : ft (pd k u) p = -(-2 * ↑π * ↑(p.ofLp k) * Complex.I * ft u p)
  rw [this]; simp only [norm_neg,norm_mul,mul_pow]; /-> ⊢ ‖2‖ ^ 2 * ‖↑π‖ ^ 2 * ‖↑(p.ofLp k)‖ ^ 2 * ‖Complex.I‖ ^ 2 * ‖ft u p‖ ^ 2 = … -/ norm_num
def aa (κ : ℝ) (u v : Space → ℝ) : ℝ := TT u v+κ*ip u v
lemma planch2 {f} (h : BI f) : HI (fun p => ‖ft f p‖^2) (ip f f) := (planch h h).cf fun _ => (real_inner_self_eq_norm_sq _).symm
lemma dual {u f N} {κ : ℝ} (h : Nice u) (k : BI f) (p : 0 ≤ κ) (m : Space → ℝ) (H : HI (fun p => ‖ft f p‖^2*m p) N) (l : ∀ p ≠ 0, 1 ≤ m p*(2*π^2*‖p‖^2+κ)) : 2*ip f u ≤ aa κ u u+N := by
  have := ((planch k h.b).mul 2).ae ((((HI.sum univ fun k => planch2 (h.d k)).mul (1/2)).add ((planch2 h.b).mul κ)).add H) ((Measure.ae_ne volume 0).mono fun q n => by
    --> q : Space;  n : q ≠ 0
    --> ⊢ 2 * inner ℝ (ft f q) (ft u q) ≤ 1 / 2 * ∑ i, ‖ft (pd i u) q‖ ^ 2 + κ * ‖ft u q‖ ^ 2 + ‖ft f q‖ ^ 2 * m q
    have a := real_inner_le_norm (ft f q) (ft u q)
    --> a : inner ℝ (ft f q) (ft u q) ≤ ‖ft f q‖ * ‖ft u q‖
    have b := l q n
    --> b : 1 ≤ m q * (2 * π ^ 2 * ‖q‖ ^ 2 + κ)
    have c : 0<2*π^2*‖q‖^2+κ := by positivity
    have : 2*‖ft f q‖*‖ft u q‖ ≤ (2*π^2*‖q‖^2+κ)*‖ft u q‖^2+‖ft f q‖^2*m q := by
      generalize 2*π^2*‖q‖^2+κ = r at *
      --> r : ℝ;  b : 1 ≤ m q * r;  c : 0 < r
      --> ⊢ 2 * ‖ft f q‖ * ‖ft u q‖ ≤ r * ‖ft u q‖ ^ 2 + ‖ft f q‖ ^ 2 * m q
      apply le_of_mul_le_mul_left _ c
      --> ⊢ r * (2 * ‖ft f q‖ * ‖ft u q‖) ≤ r * (r * ‖ft u q‖ ^ 2 + ‖ft f q‖ ^ 2 * m q)
      nlinarith [sq_nonneg (r*‖ft u q‖-‖ft f q‖),mul_le_mul_of_nonneg_left b (sq_nonneg ‖ft f q‖)]
    rw [nsq] at this; simp only [ft_pd h,Fin.sum_univ_three]; /-> this : 2 * ‖ft f q‖ * ‖ft u q‖ ≤ (2 * π ^ 2 * (q.ofLp 0 ^ 2 + q.ofLp 1 ^ 2 + q.ofLp 2 ^ 2) + κ) * ‖ft u q‖ ^ 2 + ‖ft f q‖ ^ 2 * m q  ⊢ 2 * inner ℝ (ft f q) (ft u q) ≤ 1 / 2 * (4 * π ^ 2 * q.ofLp 0 ^ 2 * ‖ft u q‖ ^ 2 + 4 * π ^ 2 * q.ofLp 1 ^ 2 * ‖ft u q‖ ^ 2 + 4 * π ^ 2 * q.ofLp 2 ^ 2 * ‖ft u q‖ ^ 2) + κ * ‖ft u q‖ ^ 2 + ‖ft f q‖ ^ 2 * m q -/ linarith)
  --> this : 2 * ip f u ≤ 1 / 2 * ∑ i, ip (pd i u) (pd i u) + κ * ip u u + N
  unfold aa TT; /-> ⊢ 2 * ip f u ≤ (∑ k, ip (pd k u) (pd k u)) / 2 + κ * ip u u + N -/ linarith
lemma cosF {s} (h : 0<s) (d : Space) : HI (fun p : Space => exp (-(s*(π^2*‖p‖^2)))*cos (2*π*inner ℝ d p)) (hk s (‖d‖^2)) := by
  have b : 0<((s*π^2:ℝ):ℂ).re := by rw [Complex.ofReal_re]; /-> ⊢ 0 < s * π ^ 2 -/ positivity
  have I := GaussianFourier.integrable_cexp_neg_mul_sq_norm_add b (2*π*Complex.I) d
  --> I : Integrable (fun v => Complex.exp (-↑(s * π ^ 2) * ↑‖v‖ ^ 2 + 2 * ↑π * Complex.I * ↑(inner ℝ d v))) volume
  refine I.re.hi.cg (fun p => ?_) ?_
  --> p : Space
  --> ⊢ … = RCLike.re (Complex.exp (-↑(s * π ^ 2) * ↑‖p‖ ^ 2 + 2 * ↑π * Complex.I * ↑(inner ℝ d p)))
  · simp [Complex.exp_re,← Complex.ofReal_pow,mul_assoc]
  --> ⊢ hk s (‖d‖ ^ 2) = ∫ (x : Space), RCLike.re (Complex.exp (-↑(s * π ^ 2) * ↑‖x‖ ^ 2 + 2 * ↑π * Complex.I * ↑(inner ℝ d x)))
  · rw [integral_re I,GaussianFourier.integral_cexp_neg_mul_sq_norm_add b]
    --> ⊢ hk s (‖d‖ ^ 2) = RCLike.re ((↑π / ↑(s * π ^ 2)) ^ (↑(Module.finrank ℝ Space) / 2) * Complex.exp ((2 * ↑π * Complex.I) ^ 2 * ↑‖d‖ ^ 2 / (4 * ↑(s * π ^ 2))))
    have e : (2*π*Complex.I)^2*(‖d‖:ℂ)^2/(4*(s*π^2:ℝ)) = (-(‖d‖^2/s):ℝ) := by
      have : (π:ℂ) ≠ 0 := by simp
      simp [mul_pow]; field_simp; /-> ⊢ -(2 ^ 2 * ↑‖d‖ ^ 2 / ↑s) = -(↑‖d‖ ^ 2 * 4 / ↑s) -/ ring
    rw [e,← Complex.ofReal_div,show (Module.finrank ℝ Space/2:ℂ)=(3/2:ℝ) by simp,← Complex.ofReal_cpow (by positivity),← Complex.ofReal_exp,← Complex.ofReal_mul,r32 (by positivity),show π/(s*π^2)=(π*s)⁻¹ by field_simp,sqrt_inv]
    --> ⊢ hk s (‖d‖ ^ 2) = RCLike.re ↑((π * s)⁻¹ * (√(π * s))⁻¹ * rexp (-(‖d‖ ^ 2 / s)))
    simp only [RCLike.re_to_complex,Complex.ofReal_re,hk]; /-> ⊢ rexp (-(‖d‖ ^ 2 / s)) / (π * s * √(π * s)) = (π * s)⁻¹ * (√(π * s))⁻¹ * rexp (-(‖d‖ ^ 2 / s)) -/ ring
def HK (s : ℝ) (f g : Space → ℝ) (v : ℝ) : Prop := HI (fun x : Space × Space => f x.1*g x.2*hk s (‖x.1-x.2‖^2)) v
lemma ft_hk {s f v} (h : 0<s) (k : BI f) (H : HK s f f v) : HI (fun p => ‖ft f p‖^2*exp (-(s*(π^2*‖p‖^2)))) v := by
  have e (p) : HI (fun x : Space × Space => f x.1*f x.2*cos (2*π*inner ℝ (x.1-x.2) p)) (‖ft f p‖^2) := by
    have I : Integrable fun x : Space => Complex.exp ((-2*π*inner ℝ x p : ℝ)*Complex.I)*f x := k.i.ofReal.bdd_mul (c:=1) (by fun_prop) (ae_of_all _ fun x => (Complex.norm_exp_ofReal_mul_I _).le)
    refine ((I.re.hi.prod I.re.hi).add (I.im.hi.prod I.im.hi)).cg (fun x => ?_) ?_
    --> x : Space × Space
    --> ⊢ … = RCLike.re (Complex.exp (↑(-2 * π * inner ℝ x.1 p) * Complex.I) * ↑(f x.1)) * RCLike.re (Complex.exp (↑(-2 * π * inner ℝ x.2 p) * Complex.I) * ↑(f x.2)) + RCLike.im (Complex.exp (↑(-2 * π * inner ℝ x.1 p) * Complex.I) * ↑(f x.1)) * RCLike.im (Complex.exp (↑(-2 * π * inner ℝ x.2 p) * Complex.I) * ↑(f x.2))
    · simp [Complex.exp_re,Complex.exp_im,inner_sub_left,mul_sub,cos_sub]; /-> ⊢ f x.1 * f x.2 * (cos (2 * π * inner ℝ x.1 p) * cos (2 * π * inner ℝ x.2 p) + sin (2 * π * inner ℝ x.1 p) * sin (2 * π * inner ℝ x.2 p)) = cos (2 * π * inner ℝ x.1 p) * f x.1 * (cos (2 * π * inner ℝ x.2 p) * f x.2) + sin (2 * π * inner ℝ x.1 p) * f x.1 * (sin (2 * π * inner ℝ x.2 p) * f x.2) -/ ring
    --> ⊢ ‖ft f p‖ ^ 2 = ((∫ (x : Space), RCLike.re (Complex.exp (↑(-2 * π * inner ℝ x p) * Complex.I) * ↑(f x))) * ∫ (x : Space), RCLike.re (Complex.exp (↑(-2 * π * inner ℝ x p) * Complex.I) * ↑(f x))) + (∫ (x : Space), RCLike.im (Complex.exp (↑(-2 * π * inner ℝ x p) * Complex.I) * ↑(f x))) * ∫ (x : Space), RCLike.im (Complex.exp (↑(-2 * π * inner ℝ x p) * Complex.I) * ↑(f x))
    · rw [integral_re I,integral_im I,ft,fourier_eq',Complex.sq_norm]; /-> ⊢ Complex.normSq (∫ (v : Space), Complex.exp (↑(-2 * π * inner ℝ v p) * Complex.I) • ↑(f v)) = RCLike.re (∫ (x : Space), … * ↑(f x)) * RCLike.re (∫ (x : Space), … * ↑(f x)) + RCLike.im (∫ (x : Space), … * ↑(f x)) * RCLike.im (∫ (x : Space), … * ↑(f x)) -/ rfl
  have b : BM fun x : (Space × Space) × Space => cos (2*π*inner ℝ (x.1.1-x.1.2) x.2) := ⟨Continuous.measurable (by fun_prop),1,fun _ => abs_cos_le_one _⟩
  have I := b.im ((k.i.hi.prod k.i.hi).prod (cosF h 0)).i
  --> I : Integrable (fun x => f x.1.1 * f x.1.2 * (rexp (-(s * (π ^ 2 * ‖x.2‖ ^ 2))) * cos (2 * π * inner ℝ 0 x.2)) * cos (2 * π * inner ℝ (x.1.1 - x.1.2) x.2)) volume
  refine I.hi.fub.cg (fun p => ?_) ?_
  --> p : Space
  --> ⊢ … = ∫ (x : Space × Space), f (x, p).1.1 * f (x, p).1.2 * (rexp (-(s * (π ^ 2 * ‖(x, p).2‖ ^ 2))) * cos (2 * π * inner ℝ 0 (x, p).2)) * cos (2 * π * inner ℝ ((x, p).1.1 - (x, p).1.2) (x, p).2)
  · rw [mul_comm]; /-> ⊢ rexp (-(s * (π ^ 2 * ‖p‖ ^ 2))) * ‖ft f p‖ ^ 2 = … -/ exact (((e p).mul _).eq fun x => by simp; ring).symm
  --> ⊢ v = ∫ (x : (Space × Space) × Space), f x.1.1 * f x.1.2 * (rexp (-(s * (π ^ 2 * ‖x.2‖ ^ 2))) * cos (2 * π * inner ℝ 0 x.2)) * cos (2 * π * inner ℝ (x.1.1 - x.1.2) x.2)
  · refine Eq.symm ((integral_prod _ I).trans (H.eq fun x => ((cosF h _).mul _).eq fun p => by simp; /-> x : Space × Space;  p : Space  ⊢ f x.1 * f x.2 * rexp (-(s * (π ^ 2 * ‖p‖ ^ 2))) * cos (2 * π * inner ℝ (x.1 - x.2) p) = f x.1 * f x.2 * (rexp (-(s * (π ^ 2 * ‖p‖ ^ 2))) * cos (2 * π * inner ℝ (x.1 - x.2) p)) -/ ring))
/-- `f` and `g` have Coulomb interaction `v`, computed through the heat kernel. -/
def CO (f g : Space → ℝ) (v : ℝ) : Prop := ∃ w : ℝ → ℝ, (∀ t>0, HK t f g (w t)) ∧ IntegrableOn w (Set.Ioi 0) ∧ ∫ t in Set.Ioi 0, w t = v/π
lemma CO.gs {s t} (h : 0<s) (k : 0<t) (c d) : CO (gs s c) (gs t d) (cl (s+t) (‖c-d‖^2)) :=
  ⟨_,fun r p => gs_pair h k c d (w:=fun x => hk r (‖x‖^2)) (by unfold hk; fun_prop) (by simpa [_root_.gs] using gs_ov (add_pos h k) p (c-d) 0),cl_ii (add_pos h k) _,cl_int (add_pos h k) _⟩
lemma CO.symm {f g v} (h : CO f g v) : CO g f v := h.imp fun w h => ⟨fun t p => ((h.1 t p).comp (e:=.prodComm) Measure.measurePreserving_swap).cf fun x => by rw [norm_sub_rev,mul_comm (g _)]; rfl,h.2⟩
lemma CO.lc {ι} {f : ι → Space → ℝ} {g} {v : ι → ℝ} (s : Finset ι) (y) (h : ∀ i ∈ s, CO (f i) g (v i)) : CO (lc s y f) g (∑ i ∈ s, y i*v i) := by
  choose! w a b c using h
  --> w : ι → ℝ → ℝ;  a : ∀ i ∈ s, ∀ t > 0, HK t (f i) g (w i t)
  --> b : ∀ i ∈ s, IntegrableOn (w i) (Set.Ioi 0) volume
  --> c : ∀ i ∈ s, ∫ (t : ℝ) in Set.Ioi 0, w i t = v i / π
  refine ⟨fun t => ∑ i ∈ s, y i*w i t,fun t p => (HI.sum' s fun i m => HI.mul (a i m t p) (y i)).cf fun x => by simp [_root_.lc,sum_mul,mul_assoc],integrable_finset_sum _ fun i m => (b i m).const_mul _,?_⟩
  --> ⊢ ∫ (t : ℝ) in Set.Ioi 0, (fun t => ∑ i ∈ s, y i * w i t) t = (∑ i ∈ s, y i * v i) / π
  rw [integral_finset_sum _ fun i m => (b i m).const_mul _,sum_div]; /-> ⊢ ∑ i ∈ s, ∫ (a : ℝ) in Set.Ioi 0, y i * w i a ∂volume = ∑ i ∈ s, y i * v i / π -/ exact sum_congr rfl fun i m => by rw [integral_const_mul,c i m]; /-> i : ι;  m : i ∈ s  ⊢ y i * (v i / π) = y i * v i / π -/ ring
lemma CO.rc {ι} {f : ι → Space → ℝ} {g} {v : ι → ℝ} (s : Finset ι) (y) (h : ∀ i ∈ s, CO g (f i) (v i)) : CO g (_root_.lc s y f) (∑ i ∈ s, y i*v i) := (CO.lc s y fun i m => (h i m).symm).symm
lemma CO.sub {f f' g v v'} (h : CO f g v) (k : CO f' g v') (c : ℝ) : CO (fun x => f x-c*f' x) g (v-c*v') := by
  convert CO.lc (g:=g) (f:=![f,f']) (v:=![v,v']) univ ![1,-c] (by simp [h,k]) using 1
  --> ⊢ (fun x => f x - c * f' x) = _root_.lc univ ![1, -c] ![f, f']
  · ext; simp [_root_.lc]; /-> x✝ : Space  ⊢ f x✝ - c * f' x✝ = f x✝ + -(c * f' x✝) -/ ring
  --> ⊢ v - c * v' = ∑ i, ![1, -c] i * ![v, v'] i
  · simp; /-> ⊢ v - c * v' = v + -(c * v') -/ ring
lemma dualC {u f v} (h : Nice u) (k : BI f) (H : CO f f v) : 2*ip f u ≤ TT u u+v/(2*π) := by
  obtain ⟨w,a,b,c⟩ := H
  --> w : ℝ → ℝ;  a : ∀ t > 0, HK t f f (w t);  b : IntegrableOn w (Set.Ioi 0) volume
  --> c : ∫ (t : ℝ) in Set.Ioi 0, w t = v / π
  have m := ft_c k.i
  --> m : Continuous (ft f)
  have := tonelli (F:=fun t p => ‖ft f p‖^2*exp (-(t*(π^2*‖p‖^2)))) (w:=fun p => ‖ft f p‖^2*(π^2*‖p‖^2)⁻¹) (by fun_prop) (fun _ _ _ => by positivity) (fun t p => ft_hk p k (a t p)) b (fun p n => by
    --> p : Space;  n : p ≠ 0
    --> ⊢ ∫ (t : ℝ) in Set.Ioi 0, ‖ft f p‖ ^ 2 * rexp (-(t * (π ^ 2 * ‖p‖ ^ 2))) = ‖ft f p‖ ^ 2 * (π ^ 2 * ‖p‖ ^ 2)⁻¹
    rw [integral_const_mul,integral_comp_mul_right_Ioi (fun x => exp (-x)) 0 (by positivity),zero_mul,integral_exp_neg_Ioi_zero]; /-> ⊢ ‖ft f p‖ ^ 2 * (π ^ 2 * ‖p‖ ^ 2)⁻¹ • 1 = ‖ft f p‖ ^ 2 * (π ^ 2 * ‖p‖ ^ 2)⁻¹ -/ simp)
  --> this : HI (fun p => ‖ft f p‖ ^ 2 * (π ^ 2 * ‖p‖ ^ 2)⁻¹) (∫ (t : ℝ) in Set.Ioi 0, w t)
  simpa [aa] using dual (N:=v/(2*π)) h k le_rfl (fun p => (2*π^2*‖p‖^2)⁻¹) ((this.mul (1/2)).cg (fun _ => by ring) (by rw [c]; ring)) fun p n => by rw [add_zero,inv_mul_cancel₀ (by positivity)]
lemma dualH {u f n} {κ e : ℝ} {s w v : ℕ → ℝ} (h : Nice u) (k : BI f) (p : 0<κ) (hs : ∀ i, 0<s i) (H : ∀ i, HK (s i) f f (v i))
    (l : ∀ x ≥ 0, (2*x+κ)⁻¹ ≤ e+∑ i ∈ range n, w i*exp (-(s i*x))) : 2*ip f u ≤ aa κ u u+(e*ip f f+∑ i ∈ range n, w i*v i) := by
  refine dual h k p.le (fun p => e+∑ i ∈ range n, w i*exp (-(s i*(π^2*‖p‖^2)))) ((((planch2 k).mul e).add (HI.sum _ fun i => (ft_hk (hs i) k (H i)).mul (w i))).cf fun p => ?_) fun q _ => ?_
  --> p : Space
  --> ⊢ ‖ft f p‖ ^ 2 * (e + ∑ i ∈ range n, w i * rexp (-(s i * (π ^ 2 * ‖p‖ ^ 2)))) = e * ‖ft f p‖ ^ 2 + ∑ i ∈ range n, w i * (‖ft f p‖ ^ 2 * rexp (-(s i * (π ^ 2 * ‖p‖ ^ 2))))
  · rw [mul_add,mul_sum]; /-> ⊢ ‖ft f p‖ ^ 2 * e + ∑ i ∈ range n, ‖ft f p‖ ^ 2 * (w i * rexp (-(s i * (π ^ 2 * ‖p‖ ^ 2)))) = … -/ congr 1 <;> sring
  --> q : Space;  x✝ : q ≠ 0
  --> ⊢ 1 ≤ (e + ∑ i ∈ range n, w i * rexp (-(s i * (π ^ 2 * ‖q‖ ^ 2)))) * (2 * π ^ 2 * ‖q‖ ^ 2 + κ)
  · rw [mul_assoc,← inv_le_iff_one_le_mul₀ (by positivity)]; /-> ⊢ (2 * (π ^ 2 * ‖q‖ ^ 2) + κ)⁻¹ ≤ e + ∑ i ∈ range n, w i * rexp (-(s i * (π ^ 2 * ‖q‖ ^ 2))) -/ exact l _ (by positivity)
def KK (n : ℕ) (w s : ℕ → ℝ) (σ D : ℝ) : ℝ := ∑ k ∈ range n, w k*hk (s k+σ) D
lemma K_psd {ι} [Fintype ι] {n} {s w : ℕ → ℝ} (hs : ∀ i, 0<s i) (l : ∀ x ≥ 0, 0 ≤ ∑ i ∈ range n, w i*exp (-(s i*x))) (q σ : ι → ℝ) (c : ι → Space) (h : ∀ i, 0 ≤ σ i) :
    0 ≤ ∑ i, ∑ j, q i*q j*KK n w s (σ i+σ j) (‖c i-c j‖^2) := by
  refine (HI.sum _ fun i => HI.sum _ fun j => (HI.sum _ fun k => (cosF (by linarith [hs k,h i,h j]) _).mul _).mul _).nn fun p => ?_
  --> p : Space
  --> ⊢ 0 ≤ ∑ i, ∑ i_1, q i * q i_1 * ∑ i_2 ∈ range n, w i_2 * (rexp (-((s i_2 + (σ i + σ i_1)) * (π ^ 2 * ‖p‖ ^ 2))) * cos (2 * π * inner ℝ (c i - c i_1) p))
  have := l (π^2*‖p‖^2) (by positivity)
  --> this : 0 ≤ ∑ i ∈ range n, w i * rexp (-(s i * (π ^ 2 * ‖p‖ ^ 2)))
  generalize π^2*‖p‖^2 = x at *
  --> x : ℝ;  this : 0 ≤ ∑ i ∈ range n, w i * rexp (-(s i * x))
  --> ⊢ 0 ≤ ∑ i, ∑ i_1, q i * q i_1 * ∑ i_2 ∈ range n, w i_2 * (rexp (-((s i_2 + (σ i + σ i_1)) * x)) * …)
  refine (mul_nonneg this (add_nonneg (mul_self_nonneg (∑ i, q i*exp (-(σ i*x))*cos (2*π*inner ℝ (c i) p))) (mul_self_nonneg (∑ i, q i*exp (-(σ i*x))*sin (2*π*inner ℝ (c i) p))))).trans_eq ?_
  --> ⊢ (∑ i ∈ range n, w i * rexp (-(s i * x))) * ((∑ i, q i * rexp (-(σ i * x)) * cos (2 * π * inner ℝ (c i) p)) * ∑ i, q i * rexp (-(σ i * x)) * cos (2 * π * inner ℝ (c i) p) + (∑ i, q i * rexp (-(σ i * x)) * sin (2 * π * inner ℝ (c i) p)) * ∑ i, q i * rexp (-(σ i * x)) * sin (2 * π * inner ℝ (c i) p)) = …
  rw [sum_mul_sum univ,sum_mul_sum univ]; simp only [← sum_add_distrib]; rw [mul_sum]; refine sum_congr rfl fun i _ => ?_
  --> i : ι;  x✝ : i ∈ univ
  --> ⊢ … * ∑ x_1, (… * (q x_1 * rexp (-(σ x_1 * x)) * cos (2 * π * inner ℝ (c x_1) p)) + … * (q x_1 * rexp (-(σ x_1 * x)) * sin (2 * π * inner ℝ (c x_1) p))) = …
  rw [mul_sum]; refine sum_congr rfl fun j _ => ?_
  --> j : ι;  x✝ : j ∈ univ
  --> ⊢ … * (… * (q j * rexp (-(σ j * x)) * cos (2 * π * inner ℝ (c j) p)) + … * (q j * rexp (-(σ j * x)) * sin (2 * π * inner ℝ (c j) p))) = q i * q j * ∑ i_1 ∈ range n, w i_1 * (rexp (-((s i_1 + (σ i + σ j)) * x)) * cos (2 * π * inner ℝ (c i - c j) p))
  spush; simp only [inner_sub_left,mul_sub,cos_sub,add_mul,neg_add,exp_add]; /-> ⊢ ∑ i_1 ∈ range n, w i_1 * rexp (-(s i_1 * x)) * … = ∑ x_1 ∈ range n, q i * q j * (w x_1 * (rexp (-(s x_1 * x)) * (rexp (-(σ i * x)) * rexp (-(σ j * x))) * (cos (2 * π * inner ℝ (c i) p) * cos (2 * π * inner ℝ (c j) p) + sin (2 * π * inner ℝ (c i) p) * sin (2 * π * inner ℝ (c j) p)))) -/ sring
lemma K_mf {ι} [Fintype ι] {n} {s w : ℕ → ℝ} (hs : ∀ i, 0<s i) (l : ∀ x ≥ 0, 0 ≤ ∑ i ∈ range n, w i*exp (-(s i*x))) (q σ : ι → ℝ) (c : ι → Space) (h : ∀ i, 0 ≤ σ i) (x : Fin 16 → Space) :
    2*(∑ i, ∑ a, q a*KK n w s (σ a) (‖x i-c a‖^2))-∑ i, ∑ j, q i*q j*KK n w s (σ i+σ j) (‖c i-c j‖^2) ≤ ∑ i, ∑ j, KK n w s 0 (‖x i-x j‖^2) := by
  have := K_psd hs l (Sum.elim q fun _ : Fin 16 => -1) (Sum.elim σ 0) (Sum.elim c x) (by simpa)
  --> this : 0 ≤ ∑ i, ∑ j, Sum.elim q (fun x => -1) i * Sum.elim q (fun x => -1) j * KK n w s (Sum.elim σ 0 i + Sum.elim σ 0 j) (‖Sum.elim c x i - Sum.elim c x j‖ ^ 2)
  simp [sum_add_distrib,norm_sub_rev (c _) (x _)] at this
  --> this : 0 ≤ ∑ a₁, ∑ a₁_1, q a₁ * q a₁_1 * KK n w s (σ a₁ + σ a₁_1) (‖c a₁ - c a₁_1‖ ^ 2) + -∑ x_1, ∑ x_2, q x_2 * KK n w s (σ x_2) (‖x x_1 - c x_2‖ ^ 2) + (∑ x_1, ∑ x_2, KK n w s 0 (‖x x_1 - x x_2‖ ^ 2) + -∑ x_1, ∑ x_2, q x_1 * KK n w s (σ x_1) (‖x x_2 - c x_1‖ ^ 2))
  rw [sum_comm (s:=(univ : Finset ι)) (t:=(univ : Finset (Fin 16)))] at this
  --> this : 0 ≤ … + (… + -∑ y, ∑ x_1, q x_1 * KK n w s (σ x_1) (‖x y - c x_1‖ ^ 2))
  linarith
end Fourier
lemma hardy0 {u} (h : Nice u) (cs : HasCompactSupport u) (c : Space) {δ : ℝ} (p : 0<δ) : ∃ v ≤ 8*TT u u, HI (fun x => u x^2*(‖x-c‖^2+δ)⁻¹) v := by
  set r : Space → ℝ := fun x => (‖x-c‖^2+δ)⁻¹
  have dr (x) : HasFDerivAt r _ x := (hasDerivAt_inv (by positivity)).comp_hasFDerivAt x (((hasFDerivAt_id x).sub_const c).norm_sq.add_const δ)
  --> dr : ∀ (x : Space), HasFDerivAt r (-((‖x - c‖ ^ 2 + δ) ^ 2)⁻¹ • 2 • (innerSL ℝ) (id x - c) ∘SL ContinuousLinearMap.id ℝ Space) x
  have D : Differentiable ℝ r := fun x => (dr x).differentiableAt
  have rc := D.continuous; have uc := h.s.continuous
  --> rc : Continuous r;  uc : Continuous u
  have pr (k x) : pd k r x = -2*(x k-c k)*r x^2 := by rw [pd,(dr x).fderiv]; simp [r,ev,EuclideanSpace.inner_single_right]; /-> ⊢ ((‖x - c‖ ^ 2 + δ) ^ 2)⁻¹ * (2 * (x.ofLp k - c.ofLp k)) = 2 * (x.ofLp k - c.ofLp k) * ((‖x - c‖ ^ 2 + δ) ^ 2)⁻¹ -/ ring
  have I {f : Space → ℝ} (k : Continuous f) : Integrable fun x => u x*f x := (uc.mul k).integrable_of_hasCompactSupport cs.mul_right
  have a (k) : HI (fun x => u x*(2*pd k u x*(x k-c k)*r x+u x*(r x-2*(x k-c k)^2*r x^2))) 0 := by
    have w : Differentiable ℝ fun x : Space => x k-c k := by fun_prop
    have : Continuous (pd k u) := (h.s.continuous_fderiv (by simp)).clm_apply continuous_const
    refine int_pd (k:=k) (h.df.fun_mul (h.df.fun_mul (w.fun_mul D))) (I (by fun_prop)) (I (by fun_prop)) fun x => ?_
    --> x : Space  ⊢ pd k (fun i => u i * (u i * ((i.ofLp k - c.ofLp k) * r i))) x = …
    rw [pd_mul h.df (h.df.fun_mul (w.fun_mul D)),pd_mul h.df (w.fun_mul D),pd_mul w D,pd_co,pr]; /-> ⊢ u x * (u x * ((x.ofLp k - c.ofLp k) * (-2 * (x.ofLp k - c.ofLp k) * r x ^ 2) + r x * 1) + (x.ofLp k - c.ofLp k) * r x * pd k u x) + u x * ((x.ofLp k - c.ofLp k) * r x) * pd k u x = … -/ ring
  have J : HI (fun x => u x^2*r x) _ := (I (uc.fun_mul rc)).hi.cf fun x => by ring
  --> J : HI (fun x => u x ^ 2 * r x) (∫ (x : Space), u x * (u x * r x))
  refine ⟨_,(J.le (HI.sum univ fun k => ((bi_sq (h.d k)).mul 4).add ((a k).mul 2)) fun x => ?_).trans_eq (by simp [TT,Fin.sum_univ_three]; ring),J⟩
  --> x : Space
  --> ⊢ u x ^ 2 * r x ≤ ∑ i, (4 * pd i u x ^ 2 + 2 * (u x * (2 * pd i u x * (x.ofLp i - c.ofLp i) * r x + u x * (r x - 2 * (x.ofLp i - c.ofLp i) ^ 2 * r x ^ 2))))
  have e : r x*(‖x-c‖^2+δ)=1 := inv_mul_cancel₀ (by positivity)
  have q (k) := sq_nonneg (2*pd k u x+(x k-c k)*r x*u x)
  --> q : ∀ (k : Fin 3), 0 ≤ (2 * pd k u x + (x.ofLp k - c.ofLp k) * r x * u x) ^ 2
  simp only [nsq,PiLp.sub_apply] at e; simp only [Fin.sum_univ_three]
  --> e : r x * ((x.ofLp 0 - c.ofLp 0) ^ 2 + (x.ofLp 1 - c.ofLp 1) ^ 2 + (x.ofLp 2 - c.ofLp 2) ^ 2 + δ) = 1
  --> ⊢ u x ^ 2 * r x ≤ 4 * pd 0 u x ^ 2 + 2 * (u x * (2 * pd 0 u x * (x.ofLp 0 - c.ofLp 0) * r x + u x * (r x - 2 * (x.ofLp 0 - c.ofLp 0) ^ 2 * r x ^ 2))) + (4 * pd 1 u x ^ 2 + 2 * (u x * (2 * pd 1 u x * (x.ofLp 1 - c.ofLp 1) * r x + u x * (r x - 2 * (x.ofLp 1 - c.ofLp 1) ^ 2 * r x ^ 2)))) + (4 * pd 2 u x ^ 2 + 2 * (u x * (2 * pd 2 u x * (x.ofLp 2 - c.ofLp 2) * r x + u x * (r x - 2 * (x.ofLp 2 - c.ofLp 2) ^ 2 * r x ^ 2))))
  linear_combination q 0+q 1+q 2+5*u x^2*r x*e+5*mul_nonneg p.le (sq_nonneg (u x*r x))
lemma hardy {u} (h : Nice u) (cs : HasCompactSupport u) (c : Space) : ∃ v ≤ 8*TT u u, HI (fun x => u x^2*(‖x-c‖^2)⁻¹) v := by
  choose v a b using fun n : ℕ => hardy0 h cs c (δ:=1/(n+1)) (by positivity)
  --> v : ℕ → ℝ;  a : ∀ (n : ℕ), v n ≤ 8 * TT u u
  --> b : ∀ (n : ℕ), HI (fun x => u x ^ 2 * (‖x - c‖ ^ 2 + 1 / (↑n + 1))⁻¹) (v n)
  have uc := h.s.continuous
  --> uc : Continuous u
  have t : 0 ≤ 8*TT u u := ((b 0).nn fun _ => by positivity).trans (a 0)
  have m : Measurable fun x => u x^2*(‖x-c‖^2)⁻¹ := by fun_prop
  have n : 0 ≤ᵐ[volume] fun x => u x^2*(‖x-c‖^2)⁻¹ := ae_of_all _ fun _ => by dsimp; /-> ⊢ 0 ≤ u x✝ ^ 2 * (‖x✝ - c‖ ^ 2)⁻¹ -/ positivity
  have : ∫⁻ x, .ofReal (u x^2*(‖x-c‖^2)⁻¹) ≤ .ofReal (8*TT u u) := by
    refine le_of_tendsto' (lintegral_tendsto_of_tendsto_of_monotone (fun n => (b n).i.aemeasurable.ennreal_ofReal) (ae_of_all _ fun x i j l => by dsimp only; gcongr) ((Measure.ae_ne volume c).mono fun x k => ENNReal.tendsto_ofReal (.const_mul _ (.inv₀ ?_ (by simpa [sub_eq_zero]))))) fun n => ?_
    --> x : Space;  k : x ≠ c
    --> ⊢ Filter.Tendsto (fun n => ‖x - c‖ ^ 2 + 1 / (↑n + 1)) Filter.atTop (nhds (‖x - c‖ ^ 2))
    · simpa using tendsto_one_div_add_atTop_nhds_zero_nat.const_add (‖x-c‖^2)
    --> n : ℕ
    --> ⊢ ∫⁻ (x : Space), ENNReal.ofReal (u x ^ 2 * (‖x - c‖ ^ 2 + 1 / (↑n + 1))⁻¹) ≤ ENNReal.ofReal (8 * TT u u)
    · rw [← ofReal_integral_eq_lintegral_ofReal (b n).i (ae_of_all _ fun _ => by dsimp; positivity),(b n).e]; /-> ⊢ ENNReal.ofReal (v n) ≤ ENNReal.ofReal (8 * TT u u) -/ exact ENNReal.ofReal_le_ofReal (a n)
  refine ⟨_,?_,Integrable.hi ⟨m.aestronglyMeasurable,(hasFiniteIntegral_iff_ofReal n).2 (this.trans_lt ENNReal.ofReal_lt_top)⟩⟩
  --> ⊢ ∫ (x : Space), u x ^ 2 * (‖x - c‖ ^ 2)⁻¹ ≤ 8 * TT u u
  rw [integral_eq_lintegral_of_nonneg_ae n m.aestronglyMeasurable]; /-> ⊢ (∫⁻ (a : Space), ENNReal.ofReal (u a ^ 2 * (‖a - c‖ ^ 2)⁻¹)).toReal ≤ 8 * TT u u -/ exact ENNReal.toReal_le_of_le_ofReal t this
end
section
section Fock
variable {X : Type} {n : ℕ}
def Alt : ∀ {n : ℕ}, ((Fin n → X) → ℝ) → Prop
  | 0, _ => True
  | 1, _ => True
  | _+2, F => (∀ y, Alt fun z => F (Fin.cons y z)) ∧ ∀ y w z, F (Fin.cons y (Fin.cons w z)) = -F (Fin.cons w (Fin.cons y z))
lemma Alt.tl {F : (Fin (n+1) → X) → ℝ} (h : Alt F) (y) : Alt fun z => F (Fin.cons y z) := by
  cases n; trivial; exact h.1 y
lemma Alt.map {ι : Type} (L : (ι → ℝ) → ℝ) (l : ∀ f : ι → ℝ, L (fun i => -f i) = -L f) : ∀ {n} {F : ι → (Fin n → X) → ℝ}, (∀ i, Alt (F i)) → Alt fun z => L fun i => F i z
  | 0, _, _ => trivial
  | 1, _, _ => trivial
  | _+2, _, h => ⟨fun y => Alt.map L l fun i => (h i).1 y,fun y w z => by rw [← l]; /-> ⊢ (fun z => L fun i => x✝ i z) (Fin.cons y (Fin.cons w z)) = L fun i => -x✝ i (Fin.cons w (Fin.cons y z)) -/ exact congrArg L (funext fun i => (h i).2 y w z)⟩
lemma Alt.sub {F G : (Fin n → X) → ℝ} (h : Alt F) (k : Alt G) (c : ℝ) : Alt fun z => c*F z-G z :=
  Alt.map (ι:=Fin 2) (fun f => c*f 0-f 1) (fun _ => by ring) (F:=![F,G]) (by simp [h,k])
lemma Alt.ins {F : (Fin (n+1) → X) → ℝ} (h : Alt F) (k : Fin (n+1)) (y z) : F (Fin.insertNth k y z) = (-1)^k.val*F (Fin.cons y z) := by
  induction n with
  --> F : (Fin (0 + 1) → X) → ℝ;  k : Fin (0 + 1);  z : Fin 0 → X
  | zero => obtain rfl : k=0 := Fin.fin_one_eq_zero k; /-> ⊢ F (Fin.insertNth 0 y z) = (-1) ^ ↑0 * F (Fin.cons y z) -/ simp
  | succ n ih =>
    --> ih : ∀ {F : (Fin (n + 1) → X) → ℝ}, Alt F → ∀ (k : Fin (n + 1)) (z : Fin n → X), F (k.insertNth y z) = (-1) ^ ↑k * F (Fin.cons y z)
    --> F : (Fin (n + 1 + 1) → X) → ℝ;  k : Fin (n + 1 + 1);  z : Fin (n + 1) → X
    cases k using Fin.cases with
    --> ⊢ F (Fin.insertNth 0 y z) = (-1) ^ ↑0 * F (Fin.cons y z)
    | zero => simp
    | succ k =>
      --> k : Fin (n + 1)  ⊢ F (k.succ.insertNth y z) = (-1) ^ ↑k.succ * F (Fin.cons y z)
      cases z using Fin.consCases with | cons w z =>
      --> w : X;  z : Fin n → X
      --> ⊢ F (k.succ.insertNth y (Fin.cons w z)) = (-1) ^ ↑k.succ * F (Fin.cons y (Fin.cons w z))
      rw [Fin.insertNth_succ_cons,ih (h.1 w),h.2]; /-> ⊢ (-1) ^ ↑k * -F (Fin.cons y (Fin.cons w z)) = (-1) ^ ↑k.succ * F (Fin.cons y (Fin.cons w z)) -/ simp [pow_succ]
lemma Alt.of : ∀ {n} {F : (Fin n → X) → ℝ}, (∀ i j, i ≠ j → ∀ z, F (z ∘ Equiv.swap i j) = -F z) → Alt F := …  -- left out, as it's proved elsewhere
def cr (f : X → ℝ) (F : (Fin n → X) → ℝ) (z : Fin (n+1) → X) : ℝ := ∑ k : Fin (n+1), (-1)^k.val*(f (z k)*F (Fin.removeNth k z))
lemma cr_cons (f : X → ℝ) (F : (Fin (n+1) → X) → ℝ) (y z) : cr f F (Fin.cons y z) = f y*F z-cr f (fun z => F (Fin.cons y z)) z := by
  have (k : Fin (n+1)) : Fin.removeNth k.succ (Fin.cons y z : Fin (n+2) → X) = Fin.cons y (Fin.removeNth k z) := by
    ext i; /-> i : Fin (n + 1)  ⊢ k.succ.removeNth (Fin.cons y z) i = Fin.cons y (k.removeNth z) i -/ cases i using Fin.cases <;> simp [Fin.removeNth]
  rw [cr,Fin.sum_univ_succ]; /-> ⊢ (-1) ^ ↑0 * (f (Fin.cons y z 0) * F (Fin.removeNth 0 (Fin.cons y z))) + ∑ i, (-1) ^ ↑i.succ * (f (Fin.cons y z i.succ) * F (i.succ.removeNth (Fin.cons y z))) = … -/ simp [this,cr,pow_succ,sub_eq_add_neg]
lemma Alt.cr (f : X → ℝ) {F : (Fin n → X) → ℝ} (h : Alt F) : Alt (cr f F) := by
  induction n with
  --> F : (Fin 0 → X) → ℝ
  | zero => trivial
  | succ n ih =>
    --> ih : ∀ {F : (Fin n → X) → ℝ}, Alt F → Alt (_root_.cr f F);  F : (Fin (n + 1) → X) → ℝ
    refine ⟨fun y => by simp only [cr_cons]; exact h.sub (ih (h.tl y)) _,fun y w z => ?_⟩
    --> y w : X;  z : Fin n → X
    --> ⊢ _root_.cr f F (Fin.cons y (Fin.cons w z)) = -_root_.cr f F (Fin.cons w (Fin.cons y z))
    cases n with
    --> ih : ∀ {F : (Fin 0 → X) → ℝ}, Alt F → Alt (_root_.cr f F);  F : (Fin (0 + 1) → X) → ℝ;  z : Fin 0 → X
    | zero => simp only [cr_cons]; /-> ⊢ f y * F (Fin.cons w z) - _root_.cr f (fun z => F (Fin.cons y z)) (Fin.cons w z) = -(f w * F (Fin.cons y z) - _root_.cr f (fun z => F (Fin.cons w z)) (Fin.cons y z)) -/ simp [_root_.cr]
    --> ih : ∀ {F : (Fin (n + 1) → X) → ℝ}, Alt F → Alt (_root_.cr f F);  F : (Fin (n + 1 + 1) → X) → ℝ
    --> z : Fin (n + 1) → X
    | succ n => simp only [cr_cons,h.2 y w]; simp [_root_.cr]; /-> ⊢ f y * F (Fin.cons w z) - (f w * F (Fin.cons y z) + ∑ x, (-1) ^ ↑x * (f (z x) * F (Fin.cons w (Fin.cons y (x.removeNth z))))) = f y * F (Fin.cons w z) - ∑ x, (-1) ^ ↑x * (f (z x) * F (Fin.cons w (Fin.cons y (x.removeNth z)))) - f w * F (Fin.cons y z) -/ ring
variable [MeasureSpace X] [SigmaFinite (volume : Measure X)] {f g : X → ℝ}
def eI (k : Fin (n+1)) : (Fin (n+1) → X) ≃ᵐ X × (Fin n → X) := MeasurableEquiv.piFinSuccAbove (fun _ => X) k
lemma eI_mp (k : Fin (n+1)) : MeasurePreserving (eI (X:=X) k) := volume_preserving_piFinSuccAbove (fun _ => X) k
lemma eI_s (k : Fin (n+1)) (z : X × _) : (eI k).symm z = Fin.insertNth k z.1 z.2 := rfl
lemma HI.cons {F : (Fin (n+1) → X) → ℝ} {v} (h : HI F v) : HI (fun z : X × _ => F (Fin.cons z.1 z.2)) v := (h.comp ((eI_mp 0).symm _)).cf fun z => by simp [eI_s]
lemma BI.cons {F : (Fin (n+1) → X) → ℝ} (h : BI F) : BI fun z : X × _ => F (Fin.cons z.1 z.2) := ⟨by simpa [eI_s] using h.b.comp (eI 0).symm.measurable,h.i.hi.cons.i⟩
lemma BI.sl {F : (Fin (n+1) → X) → ℝ} (h : BI F) (z) : BM fun y => F (Fin.cons y z) := h.cons.b.comp (measurable_prodMk_right (y:=z))
def an (f : X → ℝ) (F : (Fin (n+1) → X) → ℝ) (z : Fin n → X) : ℝ := ∫ y, f y*F (Fin.cons y z)
lemma BI.an {F : (Fin (n+1) → X) → ℝ} (h : BI F) (k : BI f) : BI (an f F) :=
  ⟨h.cons.b.par k.b.m k.i,((h.cons.mul (k.b.comp measurable_fst)).i.hi.cf fun _ => mul_comm _ _).fub.i⟩
lemma Alt.an {F : (Fin (n+1) → X) → ℝ} (h : Alt F) (f) : Alt (an f F) := Alt.map (fun u => ∫ y, f y*u y) (by simp [integral_neg]) h.tl
lemma BI.ten {F : (Fin n → X) → ℝ} (h : BI F) (k : BI f) (i : Fin (n+1)) : BI fun z : Fin (n+1) → X => f (z i)*F (Fin.removeNth i z) :=
  ⟨((k.b.comp measurable_fst).mul (h.b.comp measurable_snd)).comp (eI i).measurable,((k.i.hi.prod h.i.hi).comp (eI_mp i)).i⟩
lemma BI.cr {F : (Fin n → X) → ℝ} (h : BI F) (k : BI f) : BI (cr f F) := .sum _ fun i => (h.ten k i).sm _
lemma adj {F : (Fin n → X) → ℝ} {G} (h : BI F) (k : BI f) (b : BI G) (a : Alt G) : ip (cr f F) G = (n+1)*ip F (an f G) := by
  refine (ip_lc (h.ten k) b.b univ _).trans ((sum_congr rfl (g:=fun _ => ip F (an f G)) fun i _ => ?_).trans (by simp))
  --> i : Fin (n + 1);  x✝ : i ∈ univ
  --> ⊢ (-1) ^ ↑i * ip (fun z => f (z i) * F (i.removeNth z)) G = ip F (an f G)
  refine (((((h.ten k i).ip b).comp ((eI_mp i).symm _)).fub.mul _).eq fun z => ?_).symm
  --> z : Fin n → X
  --> ⊢ F z * an f G z = (-1) ^ ↑i * ∫ (x : X), f ((eI i).symm (x, z) i) * F (i.removeNth ((eI i).symm (x, z))) * G ((eI i).symm (x, z))
  simp only [eI_s,a.ins,an,← integral_const_mul]; congr 1; ext y
  --> y : X
  --> ⊢ F z * (f y * G (Fin.cons y z)) = (-1) ^ ↑i * (f (i.insertNth y z i) * F (i.removeNth (i.insertNth y z)) * ((-1) ^ ↑i * G (Fin.cons y z)))
  rcases neg_one_pow_eq_or ℝ i.val with e|e <;> simp [e] <;> ring
lemma car {F : (Fin (n+1) → X) → ℝ} (h : BI F) (k : BI f) (j : BI g) : an f (cr g F) = fun z => ip f g*F z-cr g (an f F) z := by
  ext z; rw [mul_comm]
  --> z : Fin (n + 1) → X  ⊢ an f (cr g F) z = F z * ip f g - cr g (an f F) z
  refine (((k.ip j).mul _).sub (HI.sum _ fun i => ((k.mul (h.sl _)).i.hi.mul _).mul _)).eq fun y => ?_
  --> y : X
  --> ⊢ f y * cr g F (Fin.cons y z) = F z * (f y * g y) - ∑ i, (-1) ^ ↑i * (g (z i) * (f y * F (Fin.cons y (i.removeNth z))))
  rw [cr_cons,cr,mul_sub,mul_sum]; /-> ⊢ f y * (g y * F z) - ∑ i, f y * ((-1) ^ ↑i * (g (z i) * F (Fin.cons y (i.removeNth z)))) = … -/ congr 1 <;> sring
lemma crcr {F G : (Fin (n+1) → X) → ℝ} (h : BI F) (b : BI G) (a : Alt F) (a' : Alt G) (k : BI f) (j : BI g) :
    ip (cr f F) (cr g G) = (n+2)*(ip f g*ip F G-(n+1)*ip (an g F) (an f G)) := by
  rw [adj h k (b.cr j) (a'.cr g),car b k j,ip_comm (an g F),← adj (b.an k) j h a]
  --> ⊢ ((↑(n + 1) + 1) * ip F fun z => ip f g * G z - cr g (an f G) z) = (↑n + 2) * (ip f g * ip F G - ip (cr g (an f G)) F)
  congr 1; /-> ⊢ ↑(n + 1) + 1 = ↑n + 2 -/ (push_cast; /-> ⊢ ↑n + 1 + 1 = ↑n + 2 -/ ring)
  --> ⊢ (ip F fun z => ip f g * G z - cr g (an f G) z) = ip f g * ip F G - ip (cr g (an f G)) F
  exact (((h.ip b).mul _).sub (((b.an k).cr j).ip h)).eq fun _ => by ring
lemma an_an {F : (Fin (n+2) → X) → ℝ} (h : BI F) (k : BI f) (j : BI g) (z) : an g (an f F) z = ∫ y : X × X, f y.1*g y.2*F (Fin.cons y.1 (Fin.cons y.2 z)) := by
  have m : Measurable fun y : X => (Fin.cons y z : Fin (n+1) → X) := by simpa [eI_s,Function.comp_def] using (eI (X:=X) 0).symm.measurable.comp (measurable_prodMk_right (y:=z))
  refine ((h.cons.b.comp (measurable_id.prodMap m)).im (k.i.hi.prod j.i.hi).i).hi.fub.eq fun y => ?_
  --> y : X
  --> ⊢ g y * an f F (Fin.cons y z) = ∫ (x : X), f (x, y).1 * g (x, y).2 * F (Fin.cons (Prod.map id (fun y => Fin.cons y z) (x, y)).1 (Prod.map id (fun y => Fin.cons y z) (x, y)).2)
  simp only [an,← integral_const_mul]; congr 1; ext; simp; /-> ⊢ g y * (f x✝ * F (Fin.cons x✝ (Fin.cons y z))) = f x✝ * g y * F (Fin.cons x✝ (Fin.cons y z)) -/ ring
lemma an_sw {F : (Fin (n+2) → X) → ℝ} (h : BI F) (a : Alt F) (k : BI f) (j : BI g) : an g (an f F) = fun z => -an f (an g F) z := by
  ext z; rw [an_an h k j,an_an h j k,← integral_neg,Measure.volume_eq_prod,← integral_prod_swap]; congr 1; ext y; rw [a.2]; /-> z : Fin n → X;  y : X × X  ⊢ f y.swap.1 * g y.swap.2 * -F (Fin.cons y.swap.2 (Fin.cons y.swap.1 z)) = -(g y.1 * f y.2 * F (Fin.cons y.1 (Fin.cons y.2 z))) -/ simp [mul_comm]
lemma an_lc {ι} {F : ι → (Fin (n+1) → X) → ℝ} (h : ∀ i, BI (F i)) (k : BI f) (s : Finset ι) (y) : an f (lc s y F) = lc s y fun i => an f (F i) := by
  ext z; /-> z : Fin n → X  ⊢ an f (lc s y F) z = lc s y (fun i => an f (F i)) z -/ exact (HI.sum _ fun i => (k.mul ((h i).sl z)).i.hi.mul _).eq fun _ => by unfold lc; spush; /-> x✝ : X  ⊢ ∑ i ∈ s, f x✝ * (y i * F i (Fin.cons x✝ z)) = ∑ i ∈ s, y i * (f x✝ * F i (Fin.cons x✝ z)) -/ sring
lemma bessel {ι} [Fintype ι] {f : ι → X → ℝ} {F : (Fin (n+1) → X) → ℝ} (h : BI F) (k : ∀ i, BI (f i)) (s : ∀ y, QF univ (fun i j => ip (f i) (f j)) y ≤ ∑ i, y i*y i) :
    ∑ i, ip (an (f i) F) (an (f i) F) ≤ ip F F := by
  refine (HI.sum _ fun i => (h.an (k i)).ip (h.an (k i))).ae (h.ip h).cons.fub (h.cons.i.prod_left_ae.mono fun z i => ?_)
  --> z : Fin n → X;  i : Integrable (fun x => F (Fin.cons (x, z).1 (x, z).2)) volume
  --> ⊢ ∑ i, an (f i) F z * an (f i) F z ≤ ∫ (x : X), F (Fin.cons (x, z).1 (x, z).2) * F (Fin.cons (x, z).1 (x, z).2)
  have b : BI fun y => F (Fin.cons y z) := ⟨h.sl z,i⟩
  have c := BI.lc univ (fun i => an (f i) F z) k
  --> c : BI (lc univ (fun i => an (f i) F z) f)
  have := (((c.ip b).mul 2).le ((c.ip c).add (b.ip b))) fun x => by nlinarith [sq_nonneg (lc univ (fun i => an (f i) F z) f x-F (Fin.cons x z))]
  --> this : (2 * ip (lc univ (fun i => an (f i) F z) f) fun y => F (Fin.cons y z)) ≤ ip (lc univ (fun i => an (f i) F z) f) (lc univ (fun i => an (f i) F z) f) + ip (fun y => F (Fin.cons y z)) fun y => F (Fin.cons y z)
  rw [ip_lc2 k,ip_lc k b.b] at this
  --> this : (2 * ∑ i, an (f i) F z * ip (f i) fun y => F (Fin.cons y z)) ≤ ∑ i, ∑ j, an (f i) F z * ip (f i) (f j) * an (f j) F z + …
  have t := s fun i => an (f i) F z
  --> t : (QF univ (fun i j => ip (f i) (f j)) fun i => an (f i) F z) ≤ ∑ i, an (f i) F z * an (f i) F z
  simp only [QF,ip,an] at *; linarith
end Fock
section
variable {ι κ : Type} [Fintype ι] [Fintype κ] {K L : ι → ι → ℝ}
/-- Positive semidefinite kernels. -/
structure GP (K : ι → ι → ℝ) : Prop where
  p : (Matrix.of K).PosSemidef
lemma GP.of (s : ∀ i j, K i j = K j i) (h : ∀ y, 0 ≤ QF univ K y) : GP K :=
  ⟨.of_dotProduct_mulVec_nonneg (by ext i j; exact s j i) fun y => by simpa [QF,dotProduct,Matrix.mulVec,mul_sum,mul_assoc] using h y⟩
lemma GP.q (h : GP K) (y) : 0 ≤ QF univ K y := by simpa [QF,dotProduct,Matrix.mulVec,mul_sum,mul_assoc] using h.p.dotProduct_mulVec_nonneg y
lemma GP.s (h : GP K) (i j) : K i j = K j i := (h.p.1.apply i j).symm
lemma GP.cg (h : GP K) (e : ∀ i j, L i j = K i j) : GP L := by rwa [funext₂ e]
lemma GP.add (h : GP K) (k : GP L) : GP fun i j => K i j+L i j := ⟨h.p.add k.p⟩
lemma GP.mul (h : GP K) (k : GP L) : GP fun i j => K i j*L i j := ⟨h.p.hadamard k.p⟩
lemma GP.sm (h : GP K) (c : ℝ) (p : 0 ≤ c := by positivity) : GP fun i j => c*K i j := ⟨h.p.smul p⟩
lemma GP.at (h : GP K) (f : κ → ι) : GP fun i j => K (f i) (f j) := ⟨h.p.submatrix f⟩
lemma GP.one (v : ι → ℝ) : GP fun i j => v i*v j := .of (fun _ _ => mul_comm _ _) fun y => (mul_self_nonneg (∑ i, y i*v i)).trans_eq (by rw [sum_mul_sum,QF]; /-> ⊢ ∑ i, ∑ j, y i * v i * (y j * v j) = ∑ i, ∑ j, y i * (v i * v j) * y j -/ sring)
lemma GP.sum {α} {K : α → ι → ι → ℝ} (s : Finset α) (h : ∀ a, GP (K a)) : GP fun i j => ∑ a ∈ s, K a i j :=
  ⟨by convert Matrix.posSemidef_sum s fun a _ => (h a).p; ext; /-> i✝ j✝ : ι  ⊢ Matrix.of (fun i j => ∑ a ∈ s, K a i j) i✝ j✝ = (∑ i ∈ s, Matrix.of (K i)) i✝ j✝ -/ simp [Matrix.sum_apply]⟩
lemma GP.tot (h : GP K) : 0 ≤ ∑ i, ∑ j, K i j := by simpa [QF] using h.q 1
lemma GP.two (h : GP K) (f g : κ → ι) (c : ℝ) : GP fun i j => K (f i) (f j)+c*K (f i) (g j)+c*K (g i) (f j)+c*c*K (g i) (g j) :=
  .of (fun i j => by simp only [h.s (f i),h.s (g i)]; ring) fun y => ((h.at (Sum.elim f g)).q (Sum.elim y fun i => c*y i)).trans_eq (by simp only [QF,Fintype.sum_sum_type,Sum.elim_inl,Sum.elim_inr]; spush; /-> ⊢ ∑ x, ∑ x_1, (y x * K (f x) (f x_1) * y x_1 + y x * K (f x) (g x_1) * (c * y x_1) + (c * y x * K (g x) (f x_1) * y x_1 + c * y x * K (g x) (g x_1) * (c * y x_1))) = ∑ x, ∑ x_1, y x * (K (f x) (f x_1) + c * K (f x) (g x_1) + c * K (g x) (f x_1) + c * c * K (g x) (g x_1)) * y x_1 -/ sring)
lemma GP.gram {α} [MeasureSpace α] {F : ι → α → ℝ} (h : ∀ i, BI (F i)) : GP fun i j => ip (F i) (F j) := .of (fun _ _ => ip_comm _ _) fun y => (ip_nn _).trans_eq (ip_lc2 h _ y y)
end
abbrev SX := Space × Bool
instance boolMS : MeasureSpace Bool := ⟨Measure.count⟩
instance boolFin : IsFiniteMeasure (volume : Measure Bool) := inferInstanceAs (IsFiniteMeasure Measure.count)
lemma bool_int (f : Bool → ℝ) : ∫ s, f s = ∑ s, f s := integral_count f
def so (f : Space → ℝ) (s : Bool) (x : SX) : ℝ := f x.1*if x.2 = s then 1 else 0
lemma BI.so {f} (h : BI f) (s) : BI (so f s) :=
  ⟨(h.b.comp measurable_fst).mul (BM.comp (f:=fun t : Bool => if t=s then 1 else 0) ⟨.of_discrete,1,fun _ => by split_ifs <;> simp⟩ measurable_snd),(h.i.hi.prod (Integrable.of_finite (f:=fun t : Bool => if t=s then (1:ℝ) else 0)).hi).i⟩
lemma so_int {f} {F : SX → ℝ} (h : BI f) (k : BM F) (s) : ∫ x, so f s x*F x = ∫ y, f y*F (y,s) := by
  rw [← ((h.so s).mul k).i.hi.fub.e,bool_int]; /-> ⊢ ∑ s_1, ∫ (x : Space), so f s (x, s_1) * F (x, s_1) = ∫ (y : Space), f y * F (y, s) -/ cases s <;> simp [so]
lemma so_ip {f g} (h : BI f) (k : BI g) (s t) : ip (so f s) (so g t) = if s = t then ip f g else 0 := by
  rw [ip,so_int h (k.so t).b]; /-> ⊢ ∫ (y : Space), f y * so g t (y, s) = if s = t then ip f g else 0 -/ split_ifs with e <;> simp [so,e,ip]
def g1 (Ψ : (Fin 16 → SX) → ℝ) (f g : Space → ℝ) : ℝ := 16*∑ s, ip (an (so f s) Ψ) (an (so g s) Ψ)
def g2 (Ψ : (Fin 16 → SX) → ℝ) (f g h k : Space → ℝ) : ℝ := 240*∑ s, ∑ t, ip (an (so g t) (an (so f s) Ψ)) (an (so k t) (an (so h s) Ψ))
def dl {ι} [DecidableEq ι] (i j : ι) : ℝ := if i = j then 1 else 0
/-- The representability conditions that we use. -/
structure RDM {ι : Type} [Fintype ι] [DecidableEq ι] (N : ℝ) (γ : ι → ι → ℝ) (Γ : ι → ι → ι → ι → ℝ) : Prop where
  sw : ∀ i j k l, Γ i j k l = Γ j i l k
  gs : ∀ (y : ι × ι → ℝ) (c : ℝ), 0 ≤ QF univ (fun a b => dl a.1 b.1*γ a.2 b.2+Γ a.2 b.1 a.1 b.2) y+2*c*(∑ a, y a*γ a.1 a.2)+c^2*N
  gt : GP fun a b : ι × ι => 3*(dl a.1 b.1*γ a.2 b.2)-2*Γ a.2 b.1 b.2 a.1-Γ a.2 b.1 a.1 b.2
  q : GP fun a b : ι × ι => Γ a.1 a.2 b.1 b.2+4*(dl a.1 b.1*dl a.2 b.2*N)-2*(dl a.1 b.2*dl a.2 b.1*N)-2*(dl a.1 b.1*γ a.2 b.2)-2*(dl a.2 b.2*γ a.1 b.1)+dl a.1 b.2*γ a.2 b.1+dl a.2 b.1*γ a.1 b.2
  be : GP fun i k => 15*γ i k-∑ j, Γ i j k j
lemma hole {ι : Type} [Fintype ι] {φ : ι → Space → ℝ} {Ψ} (h : BI Ψ) (a : Alt Ψ) (k : ∀ i, BI (φ i)) : GP fun i j => 2*ip (φ i) (φ j)*ip Ψ Ψ-g1 Ψ (φ i) (φ j) := by
  refine ((GP.sum univ fun s => GP.gram fun i => h.cr ((k i).so s)).sm (1/17)).cg fun i j => ?_
  --> i j : ι
  --> ⊢ 2 * ip (φ i) (φ j) * ip Ψ Ψ - g1 Ψ (φ i) (φ j) = 1 / 17 * ∑ a, ip (cr (so (φ i) a) Ψ) (cr (so (φ j) a) Ψ)
  simp [crcr h h a a ((k _).so _) ((k _).so _),so_ip (k _) (k _),g1,ip_comm (an (so (φ j) _) Ψ) (an (so (φ i) _) Ψ)]; /-> ⊢ 2 * ip (φ i) (φ j) * ip Ψ Ψ - 16 * (ip (an (so (φ i) true) Ψ) (an (so (φ j) true) Ψ) + ip (an (so (φ i) false) Ψ) (an (so (φ j) false) Ψ)) = 17⁻¹ * ((15 + 2) * (ip (φ i) (φ j) * ip Ψ Ψ - (15 + 1) * ip (an (so (φ i) true) Ψ) (an (so (φ j) true) Ψ)) + (15 + 2) * (ip (φ i) (φ j) * ip Ψ Ψ - (15 + 1) * ip (an (so (φ i) false) Ψ) (an (so (φ j) false) Ψ))) -/ ring
lemma rdm {ι : Type} [Fintype ι] [DecidableEq ι] {φ : ι → Space → ℝ} {Ψ} (h : BI Ψ) (a : Alt Ψ) (k : ∀ i, BI (φ i)) (D : GP fun i j => dl i j-ip (φ i) (φ j)) :
    RDM (ip Ψ Ψ) (fun i j => g1 Ψ (φ i) (φ j)) (fun i j m l => g2 Ψ (φ i) (φ j) (φ m) (φ l)) := by
  have b (i s) := (k i).so s
  --> b : ∀ (i : ι) (s : Bool), BI (so (φ i) s)
  have S (i j s t) := so_ip (k i) (k j) s t
  --> S : ∀ (i j : ι) (s t : Bool), ip (so (φ i) s) (so (φ j) t) = if s = t then ip (φ i) (φ j) else 0
  have c (i s) := h.an (b i s)
  --> c : ∀ (i : ι) (s : Bool), BI (an (so (φ i) s) Ψ)
  have ga : GP fun i j => g1 Ψ (φ i) (φ j) := (GP.sum univ fun s => GP.gram fun i => c i s).sm 16
  have sw (F) (i j s t) : ip F (an (so (φ j) t) (an (so (φ i) s) Ψ)) = -ip F (an (so (φ i) s) (an (so (φ j) t) Ψ)) := by
    rw [an_sw h a (b i s) (b j t)]; /-> ⊢ (ip F fun z => -an (so (φ i) s) (an (so (φ j) t) Ψ) z) = -ip F (an (so (φ i) s) (an (so (φ j) t) Ψ)) -/ simp [ip,integral_neg]
  have G := GP.gram (ι:=(ι × ι) × Bool × Bool) fun x => (c x.1.2 x.2.2).cr (b x.1.1 x.2.1)
  --> G : GP fun i j => ip (cr (so (φ i.1.1) i.2.1) (an (so (φ i.1.2) i.2.2) Ψ)) (cr (so (φ j.1.1) j.2.1) (an (so (φ j.1.2) j.2.2) Ψ))
  have eG (i j m l s t u v) := crcr (c j t) (c l v) (a.an _) (a.an _) (b i s) (b m u)
  --> eG : ∀ (i j m l : ι) (s t u v : Bool), ip (cr (so (φ i) s) (an (so (φ j) t) Ψ)) (cr (so (φ m) u) (an (so (φ l) v) Ψ)) = (↑14 + 2) * (ip (so (φ i) s) (so (φ m) u) * ip (an (so (φ j) t) Ψ) (an (so (φ l) v) Ψ) - (↑14 + 1) * ip (an (so (φ m) u) (an (so (φ j) t) Ψ)) (an (so (φ i) s) (an (so (φ l) v) Ψ)))
  have Dg := (D.at (Prod.fst (β:=ι))).mul (ga.at Prod.snd)
  --> Dg : GP fun i j => (dl i.1 j.1 - ip (φ i.1) (φ j.1)) * g1 Ψ (φ i.2) (φ j.2)
  constructor
  --> ⊢ ∀ (i j k l : ι), g2 Ψ (φ i) (φ j) (φ k) (φ l) = g2 Ψ (φ j) (φ i) (φ l) (φ k)
  · intro i j m l; unfold g2; rw [sum_comm]; congr! 3 with s _ t
    --> i j m l : ι;  s : Bool;  a✝¹ : s ∈ univ;  t : Bool;  a✝ : t ∈ univ
    --> ⊢ ip (an (so (φ j) s) (an (so (φ i) t) Ψ)) (an (so (φ l) s) (an (so (φ m) t) Ψ)) = ip (an (so (φ i) t) (an (so (φ j) s) Ψ)) (an (so (φ m) t) (an (so (φ l) s) Ψ))
    rw [sw,ip_comm,sw,neg_neg,ip_comm]
  --> ⊢ ∀ (y : ι × ι → ℝ) (c : ℝ), 0 ≤ QF univ (fun a b => dl a.1 b.1 * g1 Ψ (φ a.2) (φ b.2) + g2 Ψ (φ a.2) (φ b.1) (φ a.1) (φ b.2)) y + 2 * c * ∑ a, y a * g1 Ψ (φ a.1) (φ a.2) + c ^ 2 * ip Ψ Ψ
  · intro y r
    --> y : ι × ι → ℝ;  r : ℝ  ⊢ 0 ≤ … + 2 * r * ∑ a, y a * g1 Ψ (φ a.1) (φ a.2) + r ^ 2 * ip Ψ Ψ
    have e (i j s) := adj (c j s) (b i s) h a
    --> e : ∀ (i j : ι) (s : Bool), ip (cr (so (φ i) s) (an (so (φ j) s) Ψ)) Ψ = (↑15 + 1) * ip (an (so (φ j) s) Ψ) (an (so (φ i) s) Ψ)
    have := add_nonneg (Dg.q y) ((GP.gram (ι:=Option ((ι × ι) × Bool)) (F:=fun o => o.elim Ψ fun x => cr (so (φ x.1.1) x.2) (an (so (φ x.1.2) x.2) Ψ)) (by rintro (_|x); exact h; exact (c _ _).cr (b _ _))).q fun o => o.elim r fun x => y x.1)
    --> this : 0 ≤ QF univ (fun i j => (dl i.1 j.1 - ip (φ i.1) (φ j.1)) * g1 Ψ (φ i.2) (φ j.2)) y + QF univ (fun i j => ip (i.elim Ψ fun x => cr (so (φ x.1.1) x.2) (an (so (φ x.1.2) x.2) Ψ)) (j.elim Ψ fun x => cr (so (φ x.1.1) x.2) (an (so (φ x.1.2) x.2) Ψ))) fun o => o.elim r fun x => y x.1
    simp only [QF,Fintype.sum_option,Option.elim,Fintype.sum_prod_type (α₂:=Bool),Fintype.sum_bool,ip_comm Ψ (cr _ _),e,eG,S] at this
    refine this.trans_eq ?_
    have : ∀ p q u v w z : ℝ, p+q+u = v+w → p+(r*z*r+q+u) = v+w+r^2*z := by intros; /-> a✝ : p✝ + q✝ + u✝ = v✝ + w✝  ⊢ p✝ + (r * z✝ * r + q✝ + u✝) = v✝ + w✝ + r ^ 2 * z✝ -/ linarith
    apply this; unfold QF; rw [mul_sum]; simp only [← sum_add_distrib]; refine sum_congr rfl fun i _ => ?_
    --> i : ι × ι;  x✝ : i ∈ univ  ⊢ (long)
    have : ∀ p q u v w z d e : ℝ, p+v+z = d → q+u+w = e → p+q+(u+v+(w+z)) = d+e := by intros; /-> a✝¹ : p✝ + v✝ + z✝ = d✝;  a✝ : q✝ + u✝ + w✝ = e✝  ⊢ p✝ + q✝ + (u✝ + v✝ + (w✝ + z✝)) = d✝ + e✝ -/ linarith
    apply this
    · simp only [← sum_add_distrib]; refine sum_congr rfl fun j _ => ?_
      --> j : ι × ι;  x✝ : j ∈ univ  ⊢ (long)
      simp only [g2,sw _ i.1 j.2]; simp [g1]; ring
    --> ⊢ r * ((↑15 + 1) * ip (an (so (φ i.2) true) Ψ) (an (so (φ i.1) true) Ψ)) * y i + r * ((↑15 + 1) * ip (an (so (φ i.2) false) Ψ) (an (so (φ i.1) false) Ψ)) * y i + y i * ((↑15 + 1) * ip (an (so (φ i.2) true) Ψ) (an (so (φ i.1) true) Ψ)) * r + y i * ((↑15 + 1) * ip (an (so (φ i.2) false) Ψ) (an (so (φ i.1) false) Ψ)) * r = 2 * r * (y i * g1 Ψ (φ i.1) (φ i.2))
    · rw [ga.s]; simp [g1]; /-> ⊢ r * ((15 + 1) * …) * y i + r * ((15 + 1) * …) * y i + y i * ((15 + 1) * …) * r + y i * ((15 + 1) * …) * r = 2 * r * (y i * (16 * (ip (an (so (φ i.2) true) Ψ) (an (so (φ i.1) true) Ψ) + ip (an (so (φ i.2) false) Ψ) (an (so (φ i.1) false) Ψ)))) -/ ring
  --> ⊢ GP fun a b => 3 * (dl a.1 b.1 * g1 Ψ (φ a.2) (φ b.2)) - 2 * g2 Ψ (φ a.2) (φ b.1) (φ b.2) (φ a.1) - g2 Ψ (φ a.2) (φ b.1) (φ a.1) (φ b.2)
  · refine ((((G.two (·,true,true) (·,false,false) (-1)).add ((G.at (·,true,false)).sm 2)).add ((G.at (·,false,true)).sm 2)).add (Dg.sm 3)).cg fun i j => ?_
    --> i j : ι × ι  ⊢ (long)
    simp only [eG,S]; rw [g2,g2]; conv_lhs => rhs; simp only [sw _ i.1 j.2]
    simp [g1]; ring
  --> ⊢ GP fun a b => g2 Ψ (φ a.1) (φ a.2) (φ b.1) (φ b.2) + 4 * (dl a.1 b.1 * dl a.2 b.2 * ip Ψ Ψ) - 2 * (dl a.1 b.2 * dl a.2 b.1 * ip Ψ Ψ) - 2 * (dl a.1 b.1 * g1 Ψ (φ a.2) (φ b.2)) - 2 * (dl a.2 b.2 * g1 Ψ (φ a.1) (φ b.1)) + dl a.1 b.2 * g1 Ψ (φ a.2) (φ b.1) + dl a.2 b.1 * g1 Ψ (φ a.1) (φ b.2)
  · have Q := GP.sum univ fun s => GP.sum univ fun t => GP.gram (ι:=ι × ι) fun x => (h.cr (b x.2 t)).cr (b x.1 s)
    --> Q : GP fun i j => ∑ a, ∑ a_1, ip (cr (so (φ i.1) a) (cr (so (φ i.2) a_1) Ψ)) (cr (so (φ j.1) a) (cr (so (φ j.2) a_1) Ψ))
    have H := hole h a k
    --> H : GP fun i j => 2 * ip (φ i) (φ j) * ip Ψ Ψ - g1 Ψ (φ i) (φ j)
    have E := (((D.at Prod.fst).mul (H.at Prod.snd)).add ((H.at Prod.fst).mul (D.at Prod.snd))).add (((D.at Prod.fst).mul (D.at Prod.snd)).sm (2*ip Ψ Ψ) (by linarith [ip_nn Ψ]))
    --> E : GP fun i j => (dl i.1 j.1 - ip (φ i.1) (φ j.1)) * (2 * ip (φ i.2) (φ j.2) * ip Ψ Ψ - g1 Ψ (φ i.2) (φ j.2)) + (2 * ip (φ i.1) (φ j.1) * ip Ψ Ψ - g1 Ψ (φ i.1) (φ j.1)) * (dl i.2 j.2 - ip (φ i.2) (φ j.2)) + 2 * ip Ψ Ψ * ((dl i.1 j.1 - ip (φ i.1) (φ j.1)) * (dl i.2 j.2 - ip (φ i.2) (φ j.2)))
    refine (((Q.sm (1/306)).add E).add ((E.two id Prod.swap (-1)).sm (1/2))).cg fun ⟨i,j⟩ ⟨m,l⟩ => ?_
    --> x✝¹ x✝ : ι × ι;  i j m l : ι  ⊢ (long)
    dsimp only [id,Prod.swap]
    rw [Q.s (i,j) (m,l)]
    simp only [crcr (h.cr (b _ _)) (h.cr (b _ _)) (a.cr _) (a.cr _) (b _ _) (b _ _),crcr h h a a (b _ _) (b _ _),car h (b _ _) (b _ _),ip_sub2 h ((c _ _).cr (b _ _)) h ((c _ _).cr (b _ _)),eG,ip_comm Ψ (cr _ _),adj (c _ _) (b _ _) h a,S]
    simp [g1,g2,ip_comm (φ m) (φ i),ip_comm (φ l) (φ j),ip_comm (φ m) (φ j),ip_comm (an (so (φ m) _) Ψ) (an (so (φ j) _) Ψ)]; ring
  --> ⊢ GP fun i k => 15 * g1 Ψ (φ i) (φ k) - ∑ j, g2 Ψ (φ i) (φ j) (φ k) (φ j)
  · have this (s) : GP fun i m => ip (an (so (φ i) s) Ψ) (an (so (φ m) s) Ψ)-∑ x : ι × Bool, ip (an (so (φ x.1) x.2) (an (so (φ i) s) Ψ)) (an (so (φ x.1) x.2) (an (so (φ m) s) Ψ)) := by
      refine .of (fun i m => by rw [ip_comm]; congr! 2; exact ip_comm _ _) fun y => ?_
      --> y : ι → ℝ  ⊢ 0 ≤ QF univ (fun i m => …) y
      have := bessel (BI.lc univ y (c · s)) (fun x : ι × Bool => b x.1 x.2) fun y => by
        --> y : ι × Bool → ℝ  ⊢ QF univ (fun i j => ip (so (φ i.1) i.2) (so (φ j.1) j.2)) y ≤ ∑ i, y i * y i
        have := add_nonneg (D.q fun i => y (i,true)) (D.q fun i => y (i,false))
        --> this : 0 ≤ (QF univ (fun i j => dl i j - ip (φ i) (φ j)) fun i => y (i, true)) + QF univ (fun i j => dl i j - ip (φ i) (φ j)) fun i => y (i, false)
        simp [QF,dl,mul_sub,sub_mul] at this
        --> this : 0 ≤ ∑ x, y (x, true) * y (x, true) - ∑ x, ∑ x_1, y (x, true) * ip (φ x) (φ x_1) * y (x_1, true) + (∑ x, y (x, false) * y (x, false) - ∑ x, ∑ x_1, y (x, false) * ip (φ x) (φ x_1) * y (x_1, false))
        simp [QF,Fintype.sum_prod_type,S,sum_add_distrib]; /-> ⊢ ∑ x, ∑ x_1, y (x, true) * ip (φ x) (φ x_1) * y (x_1, true) + ∑ x, ∑ x_1, y (x, false) * ip (φ x) (φ x_1) * y (x_1, false) ≤ ∑ x, y (x, true) * y (x, true) + ∑ x, y (x, false) * y (x, false) -/ linarith
      --> this : ∑ i, ip (an (so (φ i.1) i.2) (lc univ y fun x => an (so (φ x) s) Ψ)) (an (so (φ i.1) i.2) (lc univ y fun x => an (so (φ x) s) Ψ)) ≤ ip (lc univ y fun x => an (so (φ x) s) Ψ) (lc univ y fun x => an (so (φ x) s) Ψ)
      simp only [an_lc (c · s) (b _ _),ip_lc2 (c · s),ip_lc2 fun i => (c i s).an (b _ _)] at this
      --> this : ∑ x, ∑ i, ∑ j, y i * ip (an (so (φ x.1) x.2) (an (so (φ i) s) Ψ)) (an (so (φ x.1) x.2) (an (so (φ j) s) Ψ)) * y j ≤ ∑ i, ∑ j, y i * ip (an (so (φ i) s) Ψ) (an (so (φ j) s) Ψ) * y j
      refine (sub_nonneg.2 this).trans_eq ?_
      --> ⊢ ∑ i, ∑ j, y i * ip (an (so (φ i) s) Ψ) (an (so (φ j) s) Ψ) * y j - ∑ x, ∑ i, ∑ j, y i * ip … (an (so (φ x.1) x.2) (an (so (φ j) s) Ψ)) * y j = QF univ (fun i m => ip (an (so (φ i) s) Ψ) (an (so (φ m) s) Ψ) - ∑ x, ip (an (so (φ x.1) x.2) (an (so (φ i) s) Ψ)) …) y
      rw [sum_comm (γ:=ι × Bool)]; simp only [QF,mul_sub,sub_mul,sum_sub_distrib,mul_sum,sum_mul]; congr! 2; /-> x✝ : ι;  a✝ : x✝ ∈ univ  ⊢ ∑ x, ∑ j, y x✝ * ip (an (so (φ x.1) x.2) (an (so (φ x✝) s) Ψ)) … * y j = ∑ x, ∑ i, y x✝ * ip (an (so (φ i.1) i.2) (an (so (φ x✝) s) Ψ)) (an (so (φ i.1) i.2) (an (so (φ x) s) Ψ)) * y x -/ exact sum_comm
    refine (((this true).add (this false)).sm 240).cg fun i m => ?_
    --> i m : ι
    --> ⊢ 15 * g1 Ψ (φ i) (φ m) - ∑ j, g2 Ψ (φ i) (φ j) (φ m) (φ j) = 240 * (ip (an (so (φ i) true) Ψ) (an (so (φ m) true) Ψ) - ∑ x, ip (an (so (φ x.1) x.2) (an (so (φ i) true) Ψ)) (an (so (φ x.1) x.2) (an (so (φ m) true) Ψ)) + (ip (an (so (φ i) false) Ψ) (an (so (φ m) false) Ψ) - ∑ x, ip (an (so (φ x.1) x.2) (an (so (φ i) false) Ψ)) (an (so (φ x.1) x.2) (an (so (φ m) false) Ψ))))
    simp [g1,g2,Fintype.sum_prod_type,sum_add_distrib,← mul_sum]; ring
end
section
lemma var_eq {Y} [MeasurableSpace Y] {μ : Measure Y} [IsFiniteMeasure μ] {u : Y → ℝ} (h : BM u) (p : 0<μ.real .univ) :
    ∫ y, (u y-(∫ y, u y ∂μ)/μ.real .univ)^2 ∂μ = ∫ y, u y^2 ∂μ-(∫ y, u y ∂μ)^2/μ.real .univ := by
  let _ : MeasureSpace Y := ⟨μ⟩
  have : IsFiniteMeasure (volume : Measure Y) := ‹_›
  refine (((h.sq.int.hi.sub (h.int.hi.mul (2*(∫ y, u y ∂μ)/μ.real .univ))).add (BM.c (((∫ y, u y ∂μ)/μ.real .univ)^2)).int.hi).eq fun _ => by ring).trans ?_
  --> ⊢ ((∫ (x : Y), u x ^ 2) - (2 * ∫ (y : Y), u y ∂μ) / μ.real Set.univ * ∫ (x : Y), u x) + ∫ (x : Y), ((∫ (y : Y), u y ∂μ) / μ.real Set.univ) ^ 2 = …
  simp only [show volume=μ from rfl,integral_const,smul_eq_mul]; field_simp; /-> ⊢ (∫ (x : Y), u x ^ 2 ∂μ) * μ.real Set.univ - 2 * (∫ (y : Y), u y ∂μ) ^ 2 + (∫ (y : Y), u y ∂μ) ^ 2 = (∫ (x : Y), u x ^ 2 ∂μ) * μ.real Set.univ - (∫ (y : Y), u y ∂μ) ^ 2 -/ ring
def Poi {Y} [MeasurableSpace Y] (μ : Measure Y) (u D : Y → ℝ) : Prop := ∫ y, u y^2 ∂μ ≤ (∫ y, u y ∂μ)^2/μ.real .univ+∫ y, D y ∂μ
lemma mass_prod {Y Z} [MeasurableSpace Y] [MeasurableSpace Z] (μ : Measure Y) (ν : Measure Z) [SFinite ν] : (μ.prod ν).real .univ = μ.real .univ*ν.real .univ := by
  rw [← Set.univ_prod_univ,measureReal_prod_prod]
lemma Poi.prod {Y Z} [MeasurableSpace Y] [MeasurableSpace Z] {μ : Measure Y} {ν : Measure Z} [IsFiniteMeasure μ] [IsFiniteMeasure ν] {u D E : Y × Z → ℝ}
    (h : BM u) (d : BM D) (e : BM E) (p : 0<μ.real .univ) (q : 0<ν.real .univ) (a : ∀ z, Poi μ (fun y => u (y,z)) fun y => D (y,z)) (b : ∀ y, Poi ν (fun z => u (y,z)) fun z => E (y,z)) :
    Poi (μ.prod ν) u fun x => D x+E x := by
  have A : BM fun z => ∫ y, u (y,z) ∂μ := by simpa using h.par (μ:=μ) measurable_const (integrable_const 1)
  have B : BM fun y => ∫ z, u (y,z) ∂ν := by simpa using (h.comp measurable_swap).par (μ:=ν) measurable_const (integrable_const 1)
  have w : BM fun x : Y × Z => u x-(∫ z, u (x.1,z) ∂ν)/ν.real .univ := h.sub ((B.comp measurable_fst).mul (.c _))
  have I {f : Y × Z → ℝ} (h : BM f) : Integrable f (μ.prod ν) := h.int
  have h1 := integral_mono (I h.sq).integral_prod_right ((A.sq.int.div_const _).fun_add (I d).integral_prod_right) a
  --> h1 : ∫ (x : Z), ∫ (x_1 : Y), u (x_1, x) ^ 2 ∂μ ∂ν ≤ ∫ (x : Z), (∫ (y : Y), u (y, x) ∂μ) ^ 2 / μ.real Set.univ + ∫ (x_1 : Y), D (x_1, x) ∂μ ∂ν
  have h2 := integral_mono (I w.sq).integral_prod_left (I e).integral_prod_left fun y => (var_eq (h.comp (measurable_prodMk_left (x:=y))) q).trans_le (sub_le_iff_le_add'.2 (b y))
  --> h2 : ∫ (x : Y), ∫ (y : Z), (u (x, y) - (∫ (z : Z), u ((x, y).1, z) ∂ν) / ν.real Set.univ) ^ 2 ∂ν ∂μ ≤ ∫ (x : Y), ∫ (y : Z), E (x, y) ∂ν ∂μ
  have h3 := integral_mono ((A.sub (.c ((∫ z, ∫ y, u (y,z) ∂μ ∂ν)/ν.real .univ))).sq.int.div_const (μ.real .univ)) (I w.sq).integral_prod_right fun z => by
    --> z : Z
    --> ⊢ (∫ (y : Y), u (y, z) ∂μ - (∫ (z : Z), ∫ (y : Y), u (y, z) ∂μ ∂ν) / ν.real Set.univ) ^ 2 / μ.real Set.univ ≤ ∫ (x : Y), (u (x, z) - (∫ (z_1 : Z), u ((x, z).1, z_1) ∂ν) / ν.real Set.univ) ^ 2 ∂μ
    have := (integral_nonneg fun _ => sq_nonneg _).trans_eq (var_eq (w.comp (measurable_prodMk_right (y:=z))) p)
    --> this : 0 ≤ ∫ (y : Y), (u (y, z) - (∫ (z_1 : Z), u ((y, z).1, z_1) ∂ν) / ν.real Set.univ) ^ 2 ∂μ - (∫ (y : Y), u (y, z) - (∫ (z_1 : Z), u ((y, z).1, z_1) ∂ν) / ν.real Set.univ ∂μ) ^ 2 / μ.real Set.univ
    dsimp only at this ⊢
    --> this : 0 ≤ ∫ (y : Y), (u (y, z) - (∫ (z : Z), u (y, z) ∂ν) / ν.real Set.univ) ^ 2 ∂μ - (∫ (y : Y), u (y, z) - (∫ (z : Z), u (y, z) ∂ν) / ν.real Set.univ ∂μ) ^ 2 / μ.real Set.univ
    --> ⊢ … ≤ ∫ (x : Y), (u (x, z) - (∫ (z : Z), u (x, z) ∂ν) / ν.real Set.univ) ^ 2 ∂μ
    rw [integral_sub (h.comp measurable_prodMk_right).int (B.int.div_const _),integral_div,← integral_prod _ (I h),integral_prod_symm _ (I h)] at this; /-> this : 0 ≤ … - (∫ (a : Y), u (a, z) ∂μ - (∫ (y : Z), ∫ (x : Y), u (x, y) ∂μ ∂ν) / ν.real Set.univ) ^ 2 / μ.real Set.univ -/ linarith
  --> h3 : ∫ (x : Z), (∫ (y : Y), u (y, x) ∂μ - (∫ (z : Z), ∫ (y : Y), u (y, z) ∂μ ∂ν) / ν.real Set.univ) ^ 2 / μ.real Set.univ ∂ν ≤ ∫ (x : Z), ∫ (x_1 : Y), (u (x_1, x) - (∫ (z : Z), u ((x_1, x).1, z) ∂ν) / ν.real Set.univ) ^ 2 ∂μ ∂ν
  rw [integral_add (A.sq.int.div_const _) (I d).integral_prod_right,integral_div,← integral_prod_symm _ (I h.sq),← integral_prod_symm _ (I d)] at h1
  --> h1 : ∫ (z : Y × Z), u z ^ 2 ∂μ.prod ν ≤ (∫ (a : Z), (∫ (y : Y), u (y, a) ∂μ) ^ 2 ∂ν) / μ.real Set.univ + ∫ (z : Y × Z), D z ∂μ.prod ν
  rw [← integral_prod _ (I w.sq),← integral_prod _ (I e)] at h2
  --> h2 : ∫ (z : Y × Z), (u z - (∫ (z_1 : Z), u (z.1, z_1) ∂ν) / ν.real Set.univ) ^ 2 ∂μ.prod ν ≤ ∫ (z : Y × Z), E z ∂μ.prod ν
  rw [← integral_prod_symm _ (I w.sq),integral_div,var_eq A q,← integral_prod_symm _ (I h)] at h3
  --> h3 : (∫ (y : Z), (∫ (y_1 : Y), u (y_1, y) ∂μ) ^ 2 ∂ν - (∫ (z : Y × Z), u z ∂μ.prod ν) ^ 2 / ν.real Set.univ) / μ.real Set.univ ≤ ∫ (z : Y × Z), (u z - (∫ (z_1 : Z), u (z.1, z_1) ∂ν) / ν.real Set.univ) ^ 2 ∂μ.prod ν
  rw [Poi,mass_prod,integral_add (I d) (I e)]; /-> ⊢ ∫ (y : Y × Z), u y ^ 2 ∂μ.prod ν ≤ (∫ (y : Y × Z), u y ∂μ.prod ν) ^ 2 / (μ.real Set.univ * ν.real Set.univ) + (∫ (a : Y × Z), D a ∂μ.prod ν + ∫ (a : Y × Z), E a ∂μ.prod ν) -/ linear_combination h1+h2+h3
lemma poi1 {u d : ℝ → ℝ} {a b H : ℝ} (l : a<b) (hH : b-a ≤ 3.14*H) (h : ∀ x, HasDerivAt u (d x) x) (bu : BM u) (bd : BM d) : Poi (volume.restrict (Set.Ioc a b)) u fun x => H^2*d x^2 := by
  have m : (volume.restrict (Set.Ioc a b)).real .univ = b-a := by simp [l.le]
  have p : 0<H := by linarith
  rw [Poi,← sub_le_iff_le_add',← var_eq bu (by linarith),m]
  --> ⊢ ∫ (y : ℝ) in Set.Ioc a b, (u y - (∫ (y : ℝ) in Set.Ioc a b, u y ∂volume) / (b - a)) ^ 2 ∂volume ≤ ∫ (y : ℝ) in Set.Ioc a b, H ^ 2 * d y ^ 2
  set c := (∫ y in Set.Ioc a b, u y)/(b-a)
  --> ⊢ ∫ (y : ℝ) in Set.Ioc a b, (u y - c) ^ 2 ∂volume ≤ ∫ (y : ℝ) in Set.Ioc a b, H ^ 2 * d y ^ 2
  have uc : Continuous u := continuous_iff_continuousAt.2 fun x => (h x).continuousAt
  let U x := ∫ y in a..x, (u y-c)
  have dU (x) : HasDerivAt U (u x-c) x := ((uc.sub continuous_const).integral_hasStrictDerivAt a x).hasDerivAt
  have Ua : U a = 0 := by simp only [U,intervalIntegral.integral_same]
  have Ub : U b = 0 := by simp only [U]; /-> ⊢ ∫ (y : ℝ) in a..b, u y - c = 0 -/ rw [intervalIntegral.integral_of_le l.le,integral_sub bu.int (BM.c c).int,integral_const,m,smul_eq_mul,mul_div_cancel₀ _ (by linarith),sub_self]
  have cs (x) (k : x ∈ Set.Icc a b) : cos ((x-(a+b)/2)/H) ≠ 0 := (cos_pos_of_mem_Ioo ⟨by rw [lt_div_iff₀ p]; nlinarith [k.1,pi_gt_d2],by rw [div_lt_iff₀ p]; nlinarith [k.2,pi_gt_d2]⟩).ne'
  have D (x k) := (((dU x).fun_mul ((h x).sub_const c)).const_mul 2).fun_add ((((hasDerivAt_tan (cs x k)).comp x (((hasDerivAt_id x).sub_const ((a+b)/2)).div_const H)).div_const H).fun_mul ((dU x).fun_mul (dU x)))
  --> D : ∀ x ∈ Set.Icc a b, HasDerivAt (fun i => 2 * (U i * (u i - c)) + (tan ∘ fun x => (id x - (a + b) / 2) / H) i / H * (U i * U i)) (2 * ((u x - c) * (u x - c) + U x * d x) + (1 / cos ((x - (a + b) / 2) / H) ^ 2 * (1 / H) / H * (U x * U x) + (tan ∘ fun x => (id x - (a + b) / 2) / H) x / H * ((u x - c) * U x + U x * (u x - c)))) x
  have i := (bu.sub (.c c)).sq; have j := (BM.c (H^2)).mul bd.sq
  --> i : BM fun x => (u x - c) ^ 2;  j : BM fun x => H ^ 2 * d x ^ 2
  have := intervalIntegral.integral_le_sub_of_hasDeriv_right_of_le l.le (fun x k => (D x k).continuousAt.continuousWithinAt) (fun x k => (D x (Set.Ioo_subset_Icc_self k)).hasDerivWithinAt) (i.sub j).int fun x k => by
    --> x : ℝ;  k : x ∈ Set.Ioo a b
    --> ⊢ (u x - c) ^ 2 - H ^ 2 * d x ^ 2 ≤ 2 * ((u x - c) * (u x - c) + U x * d x) + (1 / cos ((x - (a + b) / 2) / H) ^ 2 * (1 / H) / H * (U x * U x) + (tan ∘ fun x => (id x - (a + b) / 2) / H) x / H * ((u x - c) * U x + U x * (u x - c)))
    rw [← inv_one_add_tan_sq (cs x (Set.Ioo_subset_Icc_self k))]; simp only [Function.comp,id,one_div,inv_inv]
    --> ⊢ (u x - c) ^ 2 - H ^ 2 * d x ^ 2 ≤ … + ((1 + tan ((x - (a + b) / 2) / H) ^ 2) * H⁻¹ / H * (U x * U x) + tan ((x - (a + b) / 2) / H) / H * ((u x - c) * U x + U x * (u x - c)))
    generalize tan _ = t
    --> t : ℝ
    --> ⊢ (u x - c) ^ 2 - H ^ 2 * d x ^ 2 ≤ … + ((1 + t ^ 2) * H⁻¹ / H * (U x * U x) + t / H * ((u x - c) * U x + U x * (u x - c)))
    linear_combination sq_nonneg (t/H*U x+(u x-c))+sq_nonneg (U x/H+H*d x)+2*U x*d x*mul_inv_cancel₀ p.ne'
  --> this : ∫ (y : ℝ) in a..b, (u y - c) ^ 2 - H ^ 2 * d y ^ 2 ≤ 2 * (U b * (u b - c)) + (tan ∘ fun x => (id x - (a + b) / 2) / H) b / H * (U b * U b) - (2 * (U a * (u a - c)) + (tan ∘ fun x => (id x - (a + b) / 2) / H) a / H * (U a * U a))
  rw [intervalIntegral.integral_of_le l.le,integral_sub i.int j.int] at this; /-> this : ∫ (a : ℝ) in Set.Ioc a b, (u a - c) ^ 2 ∂volume - ∫ (a : ℝ) in Set.Ioc a b, H ^ 2 * d a ^ 2 ∂volume ≤ … -/ simpa [Ua,Ub] using this
def PT (x y z : ℝ) : Space := !₂[x,y,z]
@[simp] lemma PT0 (x y z) : PT x y z 0 = x := rfl
@[simp] lemma PT1 (x y z) : PT x y z 1 = y := rfl
@[simp] lemma PT2 (x y z) : PT x y z 2 = z := rfl
lemma PT_d (x y z a b c) : ‖PT x y z-PT a b c‖^2 = (x-a)^2+(y-b)^2+(z-c)^2 := by simp [nsq]
def e3 : Space ≃ᵐ ℝ × ℝ × ℝ := (MeasurableEquiv.toLp 2 _).symm.trans ((MeasurableEquiv.piFinSuccAbove (fun _ => ℝ) 0).trans (.prodCongr (.refl _) .finTwoArrow))
lemma e3_mp : MeasurePreserving e3 := (((MeasurePreserving.id volume).prod (volume_preserving_finTwoArrow ℝ)).comp (volume_preserving_piFinSuccAbove (fun _ => ℝ) 0)).comp (PiLp.volume_preserving_ofLp _)
lemma e3_s (x) : e3.symm x = PT x.1 x.2.1 x.2.2 := e3.symm_apply_eq.2 rfl
def Bx (l h : ℕ → ℝ) : Set Space := {x | ∀ k : Fin 3, x k ∈ Set.Ioc (l k) (h k)}
lemma Bx_e (l h) : Bx l h = e3 ⁻¹' (Set.Ioc (l 0) (h 0) ×ˢ Set.Ioc (l 1) (h 1) ×ˢ Set.Ioc (l 2) (h 2)) := by
  ext x; /-> x : Space  ⊢ x ∈ Bx l h ↔ x ∈ ⇑e3 ⁻¹' Set.Ioc (l 0) (h 0) ×ˢ Set.Ioc (l 1) (h 1) ×ˢ Set.Ioc (l 2) (h 2) -/ exact ⟨fun h => ⟨h 0,h 1,h 2⟩,fun h k => by fin_cases k; /-> h : x ∈ ⇑e3 ⁻¹' Set.Ioc (l 0) (h✝ 0) ×ˢ Set.Ioc (l 1) (h✝ 1) ×ˢ Set.Ioc (l 2) (h✝ 2)  ⊢ x.ofLp ((fun i => i) ⟨0, ⋯⟩) ∈ Set.Ioc (l ↑((fun i => i) ⟨0, ⋯⟩)) (h✝ ↑((fun i => i) ⟨0, ⋯⟩)) -/ exacts [h.1,h.2.1,h.2.2]⟩
lemma Bx_m (l h) : MeasurableSet (Bx l h) := by rw [Bx_e]; exact e3.measurable (measurableSet_Ioc.prod (measurableSet_Ioc.prod measurableSet_Ioc))
abbrev mI (l h : ℕ → ℝ) (k : ℕ) : Measure ℝ := volume.restrict (Set.Ioc (l k) (h k))
lemma Bx_i (l h) (f : Space → ℝ) : ∫ x in Bx l h, f x = ∫ x, f (PT x.1 x.2.1 x.2.2) ∂(mI l h 0).prod ((mI l h 1).prod (mI l h 2)) := by
  simp only [mI,Measure.prod_restrict,← e3_s]
  --> ⊢ ∫ (x : Space) in Bx l h, f x = ∫ (x : ℝ × ℝ × ℝ) in Set.Ioc (l 0) (h 0) ×ˢ Set.Ioc (l 1) (h 1) ×ˢ Set.Ioc (l 2) (h 2), f (e3.symm x) ∂volume.prod (volume.prod volume)
  refine Eq.trans ?_ (e3_mp.setIntegral_preimage_emb e3.measurableEmbedding _ _); /-> ⊢ ∫ (x : Space) in Bx l h, f x = ∫ (x : Space) in ⇑e3 ⁻¹' …, f (e3.symm (e3 x)) ∂volume -/ simp [Bx_e]
def bx (l h : ℕ → ℝ) : Space → ℝ := (Bx l h).indicator 1
lemma bx_ip (l h f) : ip (bx l h) f = ∫ x in Bx l h, f x := by
  rw [← integral_indicator (Bx_m l h),ip]; congr 1; ext x; /-> x : Space  ⊢ bx l h x * f x = (Bx l h).indicator f x -/ by_cases k : x ∈ Bx l h <;> simp [bx,k]
lemma Bx_p (l h) (f : Fin 3 → ℝ → ℝ) : ip (bx l h) (fun x => ∏ k, f k (x k)) = ∏ k : Fin 3, ∫ x, f k x ∂mI l h k := by
  simp only [bx_ip,Bx_i,Fin.prod_univ_three,mul_assoc]; rw [← integral_prod_mul (f 1) (f 2),← integral_prod_mul]; /-> ⊢ ∫ (x : ℝ × ℝ × ℝ), f 0 ((PT x.1 x.2.1 x.2.2).ofLp 0) * (f 1 ((PT x.1 x.2.1 x.2.2).ofLp 1) * f 2 ((PT x.1 x.2.1 x.2.2).ofLp 2)) ∂(mI l h 0).prod ((mI l h 1).prod (mI l h 2)) = ∫ (z : ℝ × ℝ × ℝ), f 0 z.1 * (f 1 z.2.1 * f 2 z.2.2) ∂(mI l h ↑0).prod ((mI l h ↑1).prod (mI l h ↑2)) -/ rfl
lemma bx_bi (l h) : BI (bx l h) := by
  refine ⟨⟨measurable_one.indicator (Bx_m l h),1,fun x => by by_cases k : x ∈ Bx l h <;> simp [bx,k]⟩,(integrable_indicator_iff (Bx_m l h)).2 (integrableOn_const ?_)⟩
  --> ⊢ volume (Bx l h) ≠ ⊤
  rw [Bx_e,e3_mp.measure_preimage_equiv]; /-> ⊢ volume (Set.Ioc (l 0) (h 0) ×ˢ Set.Ioc (l 1) (h 1) ×ˢ Set.Ioc (l 2) (h 2)) ≠ ⊤ -/ simp [Measure.volume_eq_prod,ENNReal.mul_eq_top]
def bvol (l h : ℕ → ℝ) : ℝ := ∏ k ∈ range 3, (h k-l k)
lemma poi3 {u l h} {H : ℝ} (n : Nice u) (p : ∀ k<3, l k<h k ∧ h k-l k ≤ 3.14*H) : ∫ x in Bx l h, u x^2 ≤ ip (bx l h) u^2/bvol l h+H^2*∫ x in Bx l h, ∑ k, pd k u x^2 := by
  have m : Measurable fun x : ℝ × ℝ × ℝ => PT x.1 x.2.1 x.2.2 := by simp only [← e3_s]; /-> ⊢ Measurable fun x => e3.symm x -/ exact e3.symm.measurable
  have b := n.b.b.comp m
  --> b : BM fun x => u (PT x.1 x.2.1 x.2.2)
  have d (k) := ((BM.c (H^2)).mul (n.d k).b.sq).comp m
  --> d : ∀ (k : Fin 3), BM fun x => H ^ 2 * pd k u (PT x.1 x.2.1 x.2.2) ^ 2
  have M (k) (j : k<3) : (mI l h k).real .univ = h k-l k := by simp [(p k j).1.le]
  have M0 (k) (j : k<3) : 0<(mI l h k).real .univ := by linarith [M k j,(p k j).1]
  have one (k : Fin 3) (f : ℝ → Space) (e : ∀ t, f t = f 0+t • ev k) : Poi (mI l h k) (fun t => u (f t)) fun t => H^2*pd k u (f t)^2 := by
    generalize f 0 = z at e; obtain rfl := funext e
    --> z : Space;  e : ∀ (t : ℝ), (fun x => z + x • ev k) t = z + t • ev k
    --> ⊢ Poi (mI l h ↑k) (fun t => u ((fun x => z + x • ev k) t)) fun t => H ^ 2 * pd k u ((fun x => z + x • ev k) t) ^ 2
    exact poi1 (p k k.2).1 (p k k.2).2 (fun t => (n.df _).hasFDerivAt.comp_hasDerivAt t (by simpa using (hasDerivAt_id t).smul_const (ev k))) (n.b.b.comp (by fun_prop)) ((n.d k).b.comp (by fun_prop))
  have := Poi.prod (μ:=mI l h 0) (ν:=(mI l h 1).prod (mI l h 2)) b (d 0) ((d 1).add (d 2)) (M0 0 (by simp)) (by rw [mass_prod]; /-> ⊢ 0 < (mI l h 1).real Set.univ * (mI l h 2).real Set.univ -/ exact mul_pos (M0 1 (by simp)) (M0 2 (by simp)))
    (fun z => one 0 (PT · z.1 z.2) fun t => by ext k; fin_cases k <;> simp [ev]) fun x =>
    Poi.prod (b.comp (measurable_prodMk_left (x:=x))) ((d 1).comp (measurable_prodMk_left (x:=x))) ((d 2).comp (measurable_prodMk_left (x:=x))) (M0 1 (by simp)) (M0 2 (by simp))
      (fun z => one 1 (PT x · z) fun t => by ext k; fin_cases k <;> simp [ev]) (fun z => one 2 (PT x z ·) fun t => by ext k; /-> x z t : ℝ;  k : Fin 3  ⊢ (PT x z t).ofLp k = (PT x z 0 + t • ev 2).ofLp k -/ fin_cases k <;> simp [ev])
  --> this : Poi ((mI l h 0).prod ((mI l h 1).prod (mI l h 2))) (fun x => u (PT x.1 x.2.1 x.2.2)) fun x => H ^ 2 * pd 0 u (PT x.1 x.2.1 x.2.2) ^ 2 + (H ^ 2 * pd 1 u (PT x.1 x.2.1 x.2.2) ^ 2 + H ^ 2 * pd 2 u (PT x.1 x.2.1 x.2.2) ^ 2)
  rw [Poi,mass_prod,mass_prod,M 0 (by simp),M 1 (by simp),M 2 (by simp)] at this
  simpa only [bx_ip,Bx_i,← integral_const_mul,Fin.sum_univ_three,mul_add,add_assoc,bvol,prod_range_succ,prod_range_zero,one_mul,mul_assoc] using this
def h1 (s d : ℝ) : ℝ := exp (-(d^2/s))/√(π*s)
def E1 (s d : ℝ) : ℝ := Numerics.erf (d/√s)/2
def E2 (s d : ℝ) : ℝ := d*E1 s d+s/2*h1 s d
lemma dE1 {s} (p : 0<s) (d) : HasDerivAt (E1 s) (h1 s d) d := by
  refine (((((show Continuous fun t : ℝ => exp (-t^2) by fun_prop).integral_hasStrictDerivAt 0 _).hasDerivAt.comp d ((hasDerivAt_id d).div_const √s)).const_mul (2/√π)).div_const 2).congr_deriv ?_
  simp [h1,div_pow,p.le]; ring
lemma dE2 {s} (p : 0<s) (d) : HasDerivAt (E2 s) (E1 s d) d := by
  refine (((hasDerivAt_id d).fun_mul (dE1 p d)).fun_add ((((hasDerivAt_pow 2 d).div_const s).fun_neg.exp.div_const √(π*s)).const_mul (s/2))).congr_deriv ?_
  simp [h1]; field_simp; ring
lemma bx_gs {s l h} (p : 0<s) (o : ∀ k<3, l k ≤ h k) (c) : ip (bx l h) (gs s c) = ∏ k : Fin 3, (E1 s (h k-c k)-E1 s (l k-c k)) := by
  have : gs s c = fun x => ∏ k, h1 s (x k-c k) := by
    ext x; simp only [gs,hk,h1,nsq,Fin.prod_univ_three,div_mul_div_comm,← exp_add,mul_self_sqrt (mul_pos pi_pos p).le,PiLp.sub_apply]; /-> x : Space  ⊢ rexp (-(((x.ofLp 0 - c.ofLp 0) ^ 2 + (x.ofLp 1 - c.ofLp 1) ^ 2 + (x.ofLp 2 - c.ofLp 2) ^ 2) / s)) / (π * s * √(π * s)) = rexp (-((x.ofLp 0 - c.ofLp 0) ^ 2 / s) + -((x.ofLp 1 - c.ofLp 1) ^ 2 / s) + -((x.ofLp 2 - c.ofLp 2) ^ 2 / s)) / (π * s * √(π * s)) -/ ring_nf
  rw [this,Bx_p l h fun k x => h1 s (x-c k)]; congr! 1 with k
  --> k : Fin 3;  a✝ : k ∈ univ
  --> ⊢ ∫ (x : ℝ), h1 s (x - c.ofLp k) ∂mI l h ↑k = E1 s (h ↑k - c.ofLp k) - E1 s (l ↑k - c.ofLp k)
  rw [← intervalIntegral.integral_of_le (o k k.2)]
  --> ⊢ ∫ (x : ℝ) in l ↑k..h ↑k, h1 s (x - c.ofLp k) = E1 s (h ↑k - c.ofLp k) - E1 s (l ↑k - c.ofLp k)
  exact intervalIntegral.integral_eq_sub_of_hasDerivAt (fun x _ => (dE1 p _).comp_sub_const x _) (Continuous.intervalIntegrable (by unfold h1; fun_prop) _ _)
def E4 (s a b c d : ℝ) : ℝ := E2 s (b-c)-E2 s (a-c)-E2 s (b-d)+E2 s (a-d)
lemma bx_hk {s l h l' h'} (p : 0<s) (o : ∀ k<3, l k ≤ h k) (o' : ∀ k<3, l' k ≤ h' k) : HK s (bx l h) (bx l' h') (∏ k ∈ range 3, E4 s (l k) (h k) (l' k) (h' k)) := by
  have I := (((gs_bi p 0).b.comp measurable_sub).im ((bx_bi l h).i.hi.prod (bx_bi l' h').i.hi).i).hi
  --> I : HI (fun x => bx l h x.1 * bx l' h' x.2 * gs s 0 (x.1 - x.2)) (∫ (x : Space × Space), bx l h x.1 * bx l' h' x.2 * gs s 0 (x.1 - x.2))
  simp only [gs,sub_zero] at I
  --> I : HI (fun x => bx l h x.1 * bx l' h' x.2 * hk s (‖x.1 - x.2‖ ^ 2)) (∫ (x : Space × Space), bx l h x.1 * bx l' h' x.2 * hk s (‖x.1 - x.2‖ ^ 2))
  refine I.cg (fun _ => rfl) ?_
  --> ⊢ ∏ k ∈ range 3, E4 s (l k) (h k) (l' k) (h' k) = ∫ (x : Space × Space), bx l h x.1 * bx l' h' x.2 * hk s (‖x.1 - x.2‖ ^ 2)
  rw [← I.fub.eq (g:=fun y => bx l' h' y*ip (bx l h) (gs s y)) fun y => by rw [ip,← integral_const_mul]; congr 1; ext; unfold gs; /-> y x✝ : Space  ⊢ bx l' h' y * (bx l h x✝ * hk s (‖x✝ - y‖ ^ 2)) = bx l h (x✝, y).1 * bx l' h' (x✝, y).2 * hk s (‖(x✝, y).1 - (x✝, y).2‖ ^ 2) -/ ring]
  --> ⊢ ∏ k ∈ range 3, E4 s (l k) (h k) (l' k) (h' k) = ∫ (x : Space), bx l' h' x * ip (bx l h) (gs s x)
  simp only [bx_gs p o]; rw [← ip,Bx_p l' h' fun k x => E1 s (h k-x)-E1 s (l k-x),prod_range]; congr! 1 with k
  --> k : Fin 3;  a✝ : k ∈ univ
  --> ⊢ E4 s (l ↑k) (h ↑k) (l' ↑k) (h' ↑k) = ∫ (x : ℝ), E1 s (h ↑k - x) - E1 s (l ↑k - x) ∂mI l' h' ↑k
  have : Continuous (E1 s) := continuous_iff_continuousAt.2 fun x => (dE1 p x).continuousAt
  rw [← intervalIntegral.integral_of_le (o' k k.2),intervalIntegral.integral_eq_sub_of_hasDerivAt (fun x _ => (((dE2 p _).comp_const_sub (l k) x).fun_sub ((dE2 p _).comp_const_sub (h k) x)).congr_deriv (by ring)) (Continuous.intervalIntegrable (by fun_prop) _ _),E4]; /-> ⊢ E2 s (h ↑k - l' ↑k) - E2 s (l ↑k - l' ↑k) - E2 s (h ↑k - h' ↑k) + E2 s (l ↑k - h' ↑k) = E2 s (l ↑k - h' ↑k) - E2 s (h ↑k - h' ↑k) - (E2 s (l ↑k - l' ↑k) - E2 s (h ↑k - l' ↑k)) -/ ring
lemma bx_bx (l h l' h') : ip (bx l h) (bx l' h') = ∏ k ∈ range 3, max (min (h k) (h' k)-max (l k) (l' k)) 0 := by
  have : bx l' h' = fun x => ∏ k : Fin 3, (Set.Ioc (l' k) (h' k)).indicator 1 (x k) := by
    ext x; simp only [Set.indicator_apply,Pi.one_apply,prod_boole]; /-> x : Space  ⊢ bx l' h' x = if ∀ i ∈ univ, x.ofLp i ∈ Set.Ioc (l' ↑i) (h' ↑i) then 1 else 0 -/ simp [bx,Bx,Set.indicator]
  rw [this,Bx_p,prod_range]; congr! 1 with k
  --> k : Fin 3;  a✝ : k ∈ univ
  --> ⊢ ∫ (x : ℝ), (Set.Ioc (l' ↑k) (h' ↑k)).indicator 1 x ∂mI l h ↑k = max (min (h ↑k) (h' ↑k) - max (l ↑k) (l' ↑k)) 0
  simp [integral_indicator_one,Set.Ioc_inter_Ioc,min_comm (h' _),max_comm (l' _)]
lemma tree {f : Space → ℝ} (I : Integrable f) {N : ℕ} (l h : ℕ → ℕ → ℝ) (ax c d : ℕ → ℕ) (s e : ℕ → ℝ)
    (H : ∀ n<N, (∫ x in Bx (l n) (h n), f x ≤ e n-s n) ∨ (ax n<3 ∧ n<c n ∧ c n<N ∧ n<d n ∧ d n<N ∧ s (c n) = s n ∧ e (c n) = s (d n) ∧ e (d n) = e n ∧ ∀ k<3,
      l (c n) k = l n k ∧ h (d n) k = h n k ∧ if k = ax n then h (c n) k = l (d n) k ∧ l n k ≤ l (d n) k ∧ l (d n) k ≤ h n k else h (c n) k = h n k ∧ l (d n) k = l n k)) (n) (p : n<N) :
    ∫ x in Bx (l n) (h n), f x ≤ e n-s n := by
  obtain q|⟨a,c1,c2,d1,d2,e1,e2,e3,q⟩ := H n p; /-> q : ∫ (x : Space) in Bx (l n) (h n), f x ≤ e n - s n -/ exact q
  --> a : ax n < 3;  c1 : n < c n;  c2 : c n < N;  d1 : n < d n;  d2 : d n < N;  e1 : s (c n) = s n
  --> e2 : e (c n) = s (d n);  e3 : e (d n) = e n
  --> q : ∀ k < 3, l (c n) k = l n k ∧ h (d n) k = h n k ∧ if k = ax n then h (c n) k = l (d n) k ∧ l n k ≤ l (d n) k ∧ l (d n) k ≤ h n k else h (c n) k = h n k ∧ l (d n) k = l n k
  have A := tree I l h ax c d s e H _ c2; have B := tree I l h ax c d s e H _ d2
  --> A : ∫ (x : Space) in Bx (l (c n)) (h (c n)), f x ≤ e (c n) - s (c n)
  --> B : ∫ (x : Space) in Bx (l (d n)) (h (d n)), f x ≤ e (d n) - s (d n)
  clear H
  have r := q _ a; rw [if_pos rfl] at r
  --> r : l (c n) (ax n) = l n (ax n) ∧ h (d n) (ax n) = h n (ax n) ∧ h (c n) (ax n) = l (d n) (ax n) ∧ l n (ax n) ≤ l (d n) (ax n) ∧ l (d n) (ax n) ≤ h n (ax n)
  rw [show Bx (l n) (h n) = Bx (l (c n)) (h (c n)) ∪ Bx (l (d n)) (h (d n)) from ?_,setIntegral_union ?_ (Bx_m _ _) I.integrableOn I.integrableOn]
  --> ⊢ ∫ (x : Space) in Bx (l (c n)) (h (c n)), f x ∂volume + ∫ (x : Space) in Bx (l (d n)) (h (d n)), f x ∂volume ≤ e n - s n
  · linarith
  --> ⊢ Disjoint (Bx (l (c n)) (h (c n))) (Bx (l (d n)) (h (d n)))
  · exact Set.disjoint_left.2 fun x u v => absurd (u ⟨_,a⟩).2 (by rw [r.2.2.1]; /-> x : Space;  u : x ∈ Bx (l (c n)) (h (c n));  v : x ∈ Bx (l (d n)) (h (d n))  ⊢ ¬x.ofLp ⟨ax n, a⟩ ≤ l (d n) (ax n) -/ exact not_le.2 (v ⟨_,a⟩).1)
  --> ⊢ Bx (l n) (h n) = Bx (l (c n)) (h (c n)) ∪ Bx (l (d n)) (h (d n))
  · clear A B; ext x; constructor
    --> x : Space  ⊢ x ∈ Bx (l n) (h n) → x ∈ Bx (l (c n)) (h (c n)) ∪ Bx (l (d n)) (h (d n))
    · intro u
      --> u : x ∈ Bx (l n) (h n)
      refine (le_or_gt (x ⟨_,a⟩) (l (d n) (ax n))).imp ?_ ?_ <;> intro w k <;> have := q k k.2 <;> have := u k <;> rw [Set.mem_Ioc] at * <;> (have : k.val = ax n → x k = x ⟨_,a⟩ := fun e => congrArg x (Fin.ext e)) <;> clear q <;> grind
    --> x : Space  ⊢ x ∈ Bx (l (c n)) (h (c n)) ∪ Bx (l (d n)) (h (d n)) → x ∈ Bx (l n) (h n)
    · rintro (u|u) k <;> have := q k k.2 <;> have := u k <;> rw [Set.mem_Ioc] at * <;> clear q <;> grind
termination_by N-n
def dmn (l h : ℝ) : ℝ := max (max l (-h)) 0^2
def dmx (l h : ℝ) : ℝ := max (-l) h^2
def gmax (c s z : ℝ) (l h : ℕ → ℝ) : ℝ := c*hk s (if 0 ≤ c then dmn (l 0) (h 0)+dmn (l 1) (h 1)+dmn (l 2-z) (h 2-z) else dmx (l 0) (h 0)+dmx (l 1) (h 1)+dmx (l 2-z) (h 2-z))
lemma gmax_le {s l h x} (p : 0<s) (m : x ∈ Bx l h) (c z) : c*gs s (PT 0 0 z) x ≤ gmax c s z l h := by
  have A (k : Fin 3) (z) : dmn (l k-z) (h k-z) ≤ (x k-z)^2 ∧ (x k-z)^2 ≤ dmx (l k-z) (h k-z) := by
    obtain ⟨a,b⟩ := m k; simp only [dmn,dmx,sq_le_sq]; /-> a : l ↑k < x.ofLp k;  b : x.ofLp k ≤ h ↑k  ⊢ |max (max (l ↑k - z) (-(h ↑k - z))) 0| ≤ |x.ofLp k - z| ∧ |x.ofLp k - z| ≤ |max (-(l ↑k - z)) (h ↑k - z)| -/ constructor <;> grind
  have a := A 0 0; have b := A 1 0; have d := A 2 z
  --> a : dmn (l ↑0 - 0) (h ↑0 - 0) ≤ (x.ofLp 0 - 0) ^ 2 ∧ (x.ofLp 0 - 0) ^ 2 ≤ dmx (l ↑0 - 0) (h ↑0 - 0)
  --> b : dmn (l ↑1 - 0) (h ↑1 - 0) ≤ (x.ofLp 1 - 0) ^ 2 ∧ (x.ofLp 1 - 0) ^ 2 ≤ dmx (l ↑1 - 0) (h ↑1 - 0)
  --> d : dmn (l ↑2 - z) (h ↑2 - z) ≤ (x.ofLp 2 - z) ^ 2 ∧ (x.ofLp 2 - z) ^ 2 ≤ dmx (l ↑2 - z) (h ↑2 - z)
  simp at a b d; unfold gmax; split_ifs with q
  --> a : dmn (l 0) (h 0) ≤ x.ofLp 0 ^ 2 ∧ x.ofLp 0 ^ 2 ≤ dmx (l 0) (h 0)
  --> b : dmn (l 1) (h 1) ≤ x.ofLp 1 ^ 2 ∧ x.ofLp 1 ^ 2 ≤ dmx (l 1) (h 1)
  --> d : dmn (l 2 - z) (h 2 - z) ≤ (x.ofLp 2 - z) ^ 2 ∧ (x.ofLp 2 - z) ^ 2 ≤ dmx (l 2 - z) (h 2 - z)
  --> q : 0 ≤ c
  --> ⊢ c * gs s (PT 0 0 z) x ≤ c * hk s (dmn (l 0) (h 0) + dmn (l 1) (h 1) + dmn (l 2 - z) (h 2 - z))
  · exact mul_le_mul_of_nonneg_left (hk_anti p (by simp [nsq]; linarith)) q
  --> a : dmn (l 0) (h 0) ≤ x.ofLp 0 ^ 2 ∧ x.ofLp 0 ^ 2 ≤ dmx (l 0) (h 0)
  --> b : dmn (l 1) (h 1) ≤ x.ofLp 1 ^ 2 ∧ x.ofLp 1 ^ 2 ≤ dmx (l 1) (h 1)
  --> d : dmn (l 2 - z) (h 2 - z) ≤ (x.ofLp 2 - z) ^ 2 ∧ (x.ofLp 2 - z) ^ 2 ≤ dmx (l 2 - z) (h 2 - z)
  --> q : ¬0 ≤ c
  --> ⊢ c * gs s (PT 0 0 z) x ≤ c * hk s (dmx (l 0) (h 0) + dmx (l 1) (h 1) + dmx (l 2 - z) (h 2 - z))
  · exact mul_le_mul_of_nonpos_left (hk_anti p (by simp [nsq]; linarith)) (by linarith)
lemma gout {s l h x} {z : ℝ} (p : 0<s) (m : x ∉ Bx l h) (b : ∀ k<3, l k ≤ -200 ∧ 200 ≤ h k) (q : |z| ≤ 10) (c) : c*gs s (PT 0 0 z) x ≤ |c| * hk s 10000 := by
  refine mul_le_mul (le_abs_self c) (hk_anti p ?_) (hk_pos p _).le (abs_nonneg _)
  --> ⊢ 10000 ≤ ‖x - PT 0 0 z‖ ^ 2
  by_contra n; refine m fun k => ?_
  --> n : ¬10000 ≤ ‖x - PT 0 0 z‖ ^ 2;  k : Fin 3  ⊢ x.ofLp k ∈ Set.Ioc (l ↑k) (h ↑k)
  have a : |x k-PT 0 0 z k| ≤ _ := PiLp.norm_apply_le (x-PT 0 0 z) k
  --> a : |x.ofLp k - (PT 0 0 z).ofLp k| ≤ ‖x - PT 0 0 z‖
  have : ‖x-PT 0 0 z‖ ≤ 100 := by nlinarith
  have d : |PT 0 0 z k| ≤ 10 := by fin_cases k <;> simp [q]
  rw [abs_le] at a d; /-> a : -‖x - PT 0 0 z‖ ≤ x.ofLp k - (PT 0 0 z).ofLp k ∧ x.ofLp k - (PT 0 0 z).ofLp k ≤ ‖x - PT 0 0 z‖;  d : -10 ≤ (PT 0 0 z).ofLp k ∧ (PT 0 0 z).ofLp k ≤ 10 -/ constructor <;> linarith [b k k.2]
def rd (W : Space → ℝ) (θ κ : ℝ) (u : Space → ℝ) (x : Space) : ℝ := u x^2*W x-θ*κ*u x^2-θ/2*∑ k, pd k u x^2
lemma rd_hi {W u} (b : BM W) (n : Nice u) (θ κ) : HI (rd W θ κ u) ((∫ x, u x^2*W x)-θ*aa κ u u) :=
  (((b.im (bi_sq n.b).i).hi.sub ((bi_sq n.b).mul (θ*κ))).sub ((HI.sum univ fun k => bi_sq (n.d k)).mul (θ/2))).cg (fun _ => rfl) (by unfold aa TT; /-> ⊢ (∫ (x : Space), u x ^ 2 * W x) - θ * ((∑ k, ip (pd k u) (pd k u)) / 2 + κ * ip u u) = (∫ (x : Space), u x ^ 2 * W x) - θ * κ * ip u u - θ / 2 * ∑ i, ip (pd i u) (pd i u) -/ ring)
lemma rd_neg {W u x} {θ κ : ℝ} (p : 0 ≤ θ) (h : W x ≤ θ*κ) : rd W θ κ u x ≤ 0 := by
  have : 0 ≤ θ/2*∑ k, pd k u x^2 := by positivity
  unfold rd; /-> ⊢ u x ^ 2 * W x - θ * κ * u x ^ 2 - θ / 2 * ∑ k, pd k u x ^ 2 ≤ 0 -/ nlinarith [sq_nonneg (u x)]
lemma rd_cell {W u l h} {θ κ w : ℝ} (b : BM W) (n : Nice u) (t : 0 ≤ θ) (q : 0<w) (p : ∀ k<3, l k<h k ∧ h k-l k ≤ 3.14*√(θ/2/w)) (m : ∀ x ∈ Bx l h, W x ≤ θ*κ+w) :
    ∫ x in Bx l h, rd W θ κ u x ≤ w/bvol l h*ip (bx l h) u^2 := by
  have a := poi3 n p
  --> a : ∫ (x : Space) in Bx l h, u x ^ 2 ≤ ip (bx l h) u ^ 2 / bvol l h + √(θ / 2 / w) ^ 2 * ∫ (x : Space) in Bx l h, ∑ k, pd k u x ^ 2
  have i := ((bi_sq n.b).mul w).i.integrableOn (s:=Bx l h); have j := ((HI.sum univ fun k => bi_sq (n.d k)).mul (θ/2)).i.integrableOn (s:=Bx l h)
  --> i : IntegrableOn (fun x => w * u x ^ 2) (Bx l h) volume
  --> j : IntegrableOn (fun x => θ / 2 * ∑ i, pd i u x ^ 2) (Bx l h) volume
  refine (setIntegral_mono_on (rd_hi b n θ κ).i.integrableOn (i.sub j) (Bx_m l h) fun x k => by simp only [rd,Pi.sub_apply]; nlinarith [m x k,sq_nonneg (u x)]).trans ?_
  --> ⊢ ∫ (x : Space) in Bx l h, ((fun x => w * u x ^ 2) - fun x => θ / 2 * ∑ i, pd i u x ^ 2) x ≤ w / bvol l h * ip (bx l h) u ^ 2
  rw [integral_sub' i j,integral_const_mul,integral_const_mul]; rw [sq_sqrt (by positivity)] at a
  --> a : ∫ (x : Space) in Bx l h, u x ^ 2 ≤ ip (bx l h) u ^ 2 / bvol l h + θ / 2 / w * …
  --> ⊢ (w * ∫ (a : Space) in Bx l h, u a ^ 2) - θ / 2 * ∫ (a : Space) in Bx l h, ∑ i, pd i u a ^ 2 ≤ w / bvol l h * ip (bx l h) u ^ 2
  linear_combination w*a+θ/2*(∫ x in Bx l h, ∑ k, pd k u x^2)*mul_inv_cancel₀ q.ne'

def ES (n : ℕ) (c b : ℕ → ℝ) (x : ℝ) : ℝ := ∑ i ∈ range n, c i*exp (-(b i*x))
def low (n : ℕ) (c b : ℕ → ℝ) (y x : ℝ) : ℝ := ∑ i ∈ range n, c i*if 0 ≤ c i then exp (-(b i*y))*(1-b i*(x-y)) else exp (-(b i*x))
def tail (n : ℕ) (c b : ℕ → ℝ) (y : ℝ) : ℝ := ∑ i ∈ range n, if b i = 0 then c i else -|c i| * exp (-(b i*y))
lemma low_le (n c b) {p q : ℝ} (hp : 0 ≤ p) (hq : 0 ≤ q) (e : p+q=1) (z x y) : p*low n c b z x+q*low n c b z y ≤ ES n c b (p*x+q*y) := by
  unfold low ES; spush; refine sum_le_sum fun i _ => ?_
  --> i : ℕ;  x✝ : i ∈ range n
  --> ⊢ p * (c i * if 0 ≤ c i then rexp (-(b i * z)) * (1 - b i * (x - z)) else rexp (-(b i * x))) + q * (c i * if 0 ≤ c i then rexp (-(b i * z)) * (1 - b i * (y - z)) else rexp (-(b i * y))) ≤ c i * rexp (-(b i * (p * x + q * y)))
  split_ifs with h
  --> h : 0 ≤ c i
  --> ⊢ p * (c i * (rexp (-(b i * z)) * (1 - b i * (x - z)))) + q * (c i * (rexp (-(b i * z)) * (1 - b i * (y - z)))) ≤ …
  · have := mul_le_mul_of_nonneg_left (add_one_le_exp (b i*z-b i*(p*x+q*y))) (exp_pos (-(b i*z))).le
    --> this : rexp (-(b i * z)) * (b i * z - b i * (p * x + q * y) + 1) ≤ rexp (-(b i * z)) * rexp (b i * z - b i * (p * x + q * y))
    rw [← exp_add] at this; obtain rfl : q=1-p := by linarith
    --> ⊢ … + (1 - p) * … ≤ c i * rexp (-(b i * (p * x + (1 - p) * y)))
    have := mul_le_mul_of_nonneg_left this h; ring_nf at this ⊢; linarith
  --> h : ¬0 ≤ c i
  --> ⊢ p * (c i * rexp (-(b i * x))) + q * (c i * rexp (-(b i * y))) ≤ c i * rexp (-(b i * (p * x + q * y)))
  · have := mul_le_mul_of_nonpos_left (convexOn_exp.2 (x:=-(b i*x)) trivial (y:=-(b i*y)) trivial hp hq e) (not_le.1 h).le
    --> this : c i * (p • rexp (-(b i * x)) + q • rexp (-(b i * y))) ≤ c i * rexp (p • -(b i * x) + q • -(b i * y))
    simp only [smul_eq_mul] at this; ring_nf at this ⊢; /-> this : c i * p * rexp (-(b i * x)) + c i * q * rexp (-(b i * y)) ≤ c i * rexp (-(p * b i * x) - b i * q * y)  ⊢ c i * p * rexp (-(b i * x)) + c i * q * rexp (-(b i * y)) ≤ c i * rexp (-(p * b i * x) - b i * q * y) -/ linarith
lemma tail_le {n c} {b : ℕ → ℝ} (h : ∀ i<n, 0 ≤ b i) {x y : ℝ} (l : y ≤ x) : tail n c b y ≤ ES n c b x := by
  refine sum_le_sum fun i m => ?_
  --> i : ℕ;  m : i ∈ range n
  --> ⊢ (if b i = 0 then c i else -|c i| * rexp (-(b i * y))) ≤ c i * rexp (-(b i * x))
  split_ifs with e; /-> e : b i = 0  ⊢ c i ≤ c i * rexp (-(b i * x)) -/ simp [e]
  --> e : ¬b i = 0  ⊢ -|c i| * rexp (-(b i * y)) ≤ c i * rexp (-(b i * x))
  have := h i (mem_range.1 m)
  --> this : 0 ≤ b i
  have : exp (-(b i*x)) ≤ exp (-(b i*y)) := by gcongr
  nlinarith [abs_nonneg (c i),neg_abs_le (c i),exp_pos (-(b i*x))]
lemma grid_ind {P : ℝ → Prop} (g : ℕ → ℝ) (N) (t : ∀ x, g N ≤ x → P x) (h : ∀ k<N, ∀ p q : ℝ, 0 ≤ p → 0 ≤ q → p+q=1 → P (p*g k+q*g (k+1))) : ∀ x, g 0 ≤ x → P x := by
  induction N with
  --> t : ∀ (x : ℝ), g 0 ≤ x → P x
  --> h : ∀ k < 0, ∀ (p q : ℝ), 0 ≤ p → 0 ≤ q → p + q = 1 → P (p * g k + q * g (k + 1))
  | zero => exact t
  | succ N ih =>
    --> ih : (∀ (x : ℝ), g N ≤ x → P x) → (∀ k < N, ∀ (p q : ℝ), 0 ≤ p → 0 ≤ q → p + q = 1 → P (p * g k + q * g (k + 1))) → ∀ (x : ℝ), g 0 ≤ x → P x
    --> t : ∀ (x : ℝ), g (N + 1) ≤ x → P x
    --> h : ∀ k < N + 1, ∀ (p q : ℝ), 0 ≤ p → 0 ≤ q → p + q = 1 → P (p * g k + q * g (k + 1))
    refine ih (fun x l => ?_) fun k l => h k (by omega)
    --> x : ℝ;  l : g N ≤ x
    rcases le_total (g (N+1)) x with m|m; /-> m : g (N + 1) ≤ x -/ exact t x m
    --> m : x ≤ g (N + 1)
    obtain ⟨p,q,a,b,c,rfl⟩ := Icc_subset_segment (𝕜:=ℝ) ⟨l,m⟩
    --> p q : ℝ;  a : 0 ≤ p;  b : 0 ≤ q;  c : p + q = 1;  l : g N ≤ p • g N + q • g (N + 1)
    --> m : p • g N + q • g (N + 1) ≤ g (N + 1)  ⊢ P (p • g N + q • g (N + 1))
    exact h N (by omega) p q a b c
lemma mixp {p q x y : ℝ} (a : 0 ≤ p) (b : 0 ≤ q) (e : p+q=1) (u : 0<x) (v : 0<y) : 0<p*x+q*y := convex_Ioi (0:ℝ) u v a b e
lemma inv_cvx {p q x y z : ℝ} (a : 0 ≤ p) (b : 0 ≤ q) (e : p+q=1) (u : 0<x) (v : 0<y) (l : p*x+q*y ≤ z) : z⁻¹ ≤ p*x⁻¹+q*y⁻¹ :=
  (inv_anti₀ (mixp a b e u v) l).trans (by simpa using (convexOn_zpow (𝕜:=ℝ) (-1)).2 u v a b e)
def gr (a q : ℝ) (k : ℕ) : ℝ := a*(q^k-1)
lemma gr0 (a q) : gr a q 0 = 0 := by simp [gr]
lemma gr_nn {a q : ℝ} (h : 0<a ∧ 1<q) (k) : 0 ≤ gr a q k := mul_nonneg h.1.le (sub_nonneg.2 (one_le_pow₀ h.2.le))
lemma gr_p {a q : ℝ} (h : 0<a ∧ 1<q) (k) : 0<gr a q (k+1) := mul_pos h.1 (sub_pos.2 (one_lt_pow₀ h.2 (by simp)))
lemma ES_pos {n c b N a q} (hb : ∀ i<n, 0 ≤ b i) (t : 0<tail n c b (gr a q N)) (h : ∀ k<N, ∀ j<2, 0<low n c b (gr a q k) (gr a q (k+j))) (x) (l : 0 ≤ x) : 0<ES n c b x :=
  grid_ind (P:=fun x => 0<ES n c b x) _ N (fun _ l => t.trans_le (tail_le hb l)) (fun k l _ _ a b e => (mixp a b e (h k l 0 (by simp)) (h k l 1 (by simp))).trans_le (low_le _ _ _ a b e _ _ _)) x (by rwa [gr0])
lemma ES_G {n c b N a q} {κ e : ℝ} (g : 0<a ∧ 1<q) (p : 0<κ) (hb : ∀ i<n, 0 ≤ b i) (t : 1/(2*gr a q N+κ) ≤ e+tail n c b (gr a q N)) (h : ∀ k<N, ∀ j<2, 1/(2*gr a q (k+j)+κ) ≤ e+low n c b (gr a q k) (gr a q (k+j))) (x) (l : 0 ≤ x) : (2*x+κ)⁻¹ ≤ e+ES n c b x := by
  have P (k) : 0<2*gr a q k+κ := by linarith [gr_nn g k]
  refine grid_ind (P:=fun x => (2*x+κ)⁻¹ ≤ e+ES n c b x) (gr a q) N (fun x l => ?_) (fun k l u v A B E => ?_) x (by rwa [gr0])
  --> l✝ : 0 ≤ x✝;  l : gr a q N ≤ x
  · linear_combination t+tail_le (c:=c) hb l+inv_anti₀ (P N) (show _ ≤ 2*x+κ by linarith)
  --> k : ℕ;  l : k < N;  u v : ℝ;  A : 0 ≤ u;  B : 0 ≤ v;  E : u + v = 1
  --> ⊢ (2 * (u * gr a q k + v * gr a q (k + 1)) + κ)⁻¹ ≤ e + ES n c b (u * gr a q k + v * gr a q (k + 1))
  · refine (inv_cvx A B E (P k) (P (k+1)) (by linear_combination κ*E)).trans ?_
    --> ⊢ u * (2 * gr a q k + κ)⁻¹ + v * (2 * gr a q (k + 1) + κ)⁻¹ ≤ e + ES n c b (u * gr a q k + v * gr a q (k + 1))
    have := h k l 0 (by simp); rw [add_zero] at this
    --> this : 1 / (2 * gr a q k + κ) ≤ e + low n c b (gr a q k) (gr a q k)
    linear_combination u*this+v*h k l 1 (by simp)+low_le n c b A B E (gr a q k) (gr a q k) (gr a q (k+1))+e*E
lemma ES_N {n c b N} {g : ℕ → ℝ} {Z e d : ℝ} (gp : ∀ k, 0<g k) (hZ : 0 ≤ Z) (he : 0<e) (hb : ∀ i<n, 0 ≤ b i) (t : Z/√(g N) ≤ d+tail n c b (g N))
    (z : ∀ j<2, Z^2/(4*e) ≤ d+low n c b 0 ((j:ℕ)*g 0))
    (h : ∀ k<N, ∀ j<2, Z/√(g (k+j)) ≤ e*(2*g k-g (k+j))/g k^2+d+low n c b (g k) (g (k+j))) (x) (l : 0 ≤ x) : Z/√x ≤ e/x+d+ES n c b x := by
  rcases le_total x (g 0) with m|m
  --> m : x ≤ g 0
  · have : Z/√x ≤ e/x+Z^2/(4*e) := by
      rw [show e/x=e*(√x)⁻¹^2 by simp [l,div_eq_mul_inv],div_eq_mul_inv,← sub_le_iff_le_add',le_div_iff₀ (by positivity)]; /-> ⊢ (Z * (√x)⁻¹ - e * (√x)⁻¹ ^ 2) * (4 * e) ≤ Z ^ 2 -/ nlinarith [sq_nonneg (Z-2*e*(√x)⁻¹)]
    obtain ⟨p,q,A,B,E,rfl⟩ := Icc_subset_segment (𝕜:=ℝ) ⟨l,m⟩
    --> p q : ℝ;  A : 0 ≤ p;  B : 0 ≤ q;  E : p + q = 1;  l : 0 ≤ p • 0 + q • g 0;  m : p • 0 + q • g 0 ≤ g 0
    --> this : Z / √(p • 0 + q • g 0) ≤ e / (p • 0 + q • g 0) + Z ^ 2 / (4 * e)
    --> ⊢ Z / √(p • 0 + q • g 0) ≤ e / (p • 0 + q • g 0) + d + ES n c b (p • 0 + q • g 0)
    have u := z 0 (by simp); have v := z 1 (by simp); simp only [Nat.cast_zero,zero_mul,Nat.cast_one,one_mul,smul_eq_mul] at *
    --> l : 0 ≤ p * 0 + q * g 0;  m : p * 0 + q * g 0 ≤ g 0
    --> this : Z / √(p * 0 + q * g 0) ≤ e / (p * 0 + q * g 0) + Z ^ 2 / (4 * e)
    --> u : Z ^ 2 / (4 * e) ≤ d + low n c b 0 0;  v : Z ^ 2 / (4 * e) ≤ d + low n c b 0 (g 0)
    --> ⊢ Z / √(p * 0 + q * g 0) ≤ e / (p * 0 + q * g 0) + d + ES n c b (p * 0 + q * g 0)
    linear_combination this+p*u+q*v+low_le n c b A B E 0 0 (g 0)+(d-Z^2/(4*e))*E
  --> m : g 0 ≤ x
  refine grid_ind (P:=fun x => Z/√x ≤ e/x+d+ES n c b x) g N (fun x l => ?_) (fun k l u v A B E => ?_) x m
  --> l✝ : 0 ≤ x✝;  m : g 0 ≤ x✝;  l : g N ≤ x
  · have := gp N; have : Z/√x ≤ Z/√(g N) := by gcongr
    linarith [tail_le (c:=c) hb l,div_pos he ((gp N).trans_le l)]
  --> k : ℕ;  l : k < N;  u v : ℝ;  A : 0 ≤ u;  B : 0 ≤ v;  E : u + v = 1
  --> ⊢ Z / √(u * g k + v * g (k + 1)) ≤ e / (u * g k + v * g (k + 1)) + d + ES n c b (u * g k + v * g (k + 1))
  · have i := inv_cvx A B E (sqrt_pos.2 (gp k)) (sqrt_pos.2 (gp (k+1))) (strictConcaveOn_sqrt.concaveOn.2 (gp k).le (gp (k+1)).le A B E)
    --> i : ((fun x => √x) (u • g k + v • g (k + 1)))⁻¹ ≤ u * (√(g k))⁻¹ + v * (√(g (k + 1)))⁻¹
    simp only [smul_eq_mul] at i
    --> i : (√(u * g k + v * g (k + 1)))⁻¹ ≤ u * (√(g k))⁻¹ + v * (√(g (k + 1)))⁻¹
    have j (x) (p : 0<x) : (2*g k-x)/g k^2 ≤ 1/x := by rw [div_le_div_iff₀ (pow_pos (gp k) 2) p]; /-> ⊢ (2 * g k - x) * x ≤ 1 * g k ^ 2 -/ nlinarith [sq_nonneg (g k-x)]
    have := h k l 0 (by simp); rw [add_zero] at this
    --> this : Z / √(g k) ≤ e * (2 * g k - g k) / g k ^ 2 + d + low n c b (g k) (g k)
    linear_combination u*this+v*h k l 1 (by simp)+low_le n c b A B E (g k) (g k) (g (k+1))+Z*i+e*j _ (mixp A B E (gp k) (gp (k+1)))+(d+e*2*g k/g k^2)*E
lemma ES_sh (n c) (b : ℕ → ℝ) (d x) : ES n c (fun i => b i-d) x = exp (d*x)*ES n c b x := by
  unfold ES; spush; simp only [sub_mul,neg_sub,exp_sub,exp_neg]; /-> ⊢ ∑ x_1 ∈ range n, c x_1 * (rexp (d * x) / rexp (b x_1 * x)) = ∑ x_1 ∈ range n, rexp (d * x) * (c x_1 * (rexp (b x_1 * x))⁻¹) -/ sring
lemma ES_W {n c b m w s N a q} {β η : ℝ} (g : 0<a ∧ 1<q) (p : 0 ≤ β) (hb : ∀ i<n, 0 ≤ b i) (hs : ∀ i < m, 0 ≤ s i)
    (t : 0<tail n c b (gr a q N)) (t2 : 1/(exp (0.0*gr a q N)*tail n c b (gr a q N)) ≤ η+tail m w s (gr a q N))
    (h : ∀ k<N, ∀ j<2, 0<low n c (fun i => b i-0.0) (gr a q k) (gr a q (k+j)) ∧ 1/low n c (fun i => b i-0.0) (gr a q k) (gr a q (k+j)) ≤ β*((3-gr a q (k+j)/gr a q (k+1))/(2*√(gr a q (k+1))))+η+low m w s (gr a q k) (gr a q (k+j)))
    (x) (l : 0 ≤ x) : 0<ES n c (fun i => b i-0.0) x ∧ (0<x → (ES n c (fun i => b i-0.0) x)⁻¹ ≤ β/√x+η+ES m w s x) := by
  refine grid_ind (P:=fun x => 0<ES n c (fun i => b i-0.0) x ∧ (0<x → (ES n c (fun i => b i-0.0) x)⁻¹ ≤ β/√x+η+ES m w s x)) (gr a q) N (fun x l => ?_) (fun k l u v A B E => ?_) x (by rwa [gr0])
  --> l✝ : 0 ≤ x✝;  l : gr a q N ≤ x
  · have A : exp (0.0*gr a q N)*tail n c b (gr a q N) ≤ ES n c (fun i => b i-0.0) x := by rw [ES_sh]; gcongr; /-> ⊢ tail n c b (gr a q N) ≤ ES n c b x -/ exact tail_le hb l
    refine ⟨lt_of_lt_of_le (by positivity) A,fun _ => ?_⟩
    --> l✝ : 0 ≤ x✝¹;  x✝ : 0 < x  ⊢ (ES n c (fun i => b i - 0.0) x)⁻¹ ≤ β / √x + η + ES m w s x
    linear_combination inv_anti₀ (by positivity) A+t2+tail_le (c:=w) hs l+div_nonneg p (sqrt_nonneg x)
  --> k : ℕ;  l : k < N;  u v : ℝ;  A : 0 ≤ u;  B : 0 ≤ v;  E : u + v = 1
  --> ⊢ 0 < ES n c (fun i => b i - 0.0) (u * gr a q k + v * gr a q (k + 1)) ∧ (0 < u * gr a q k + v * gr a q (k + 1) → (ES n c (fun i => b i - 0.0) (u * gr a q k + v * gr a q (k + 1)))⁻¹ ≤ β / √(u * gr a q k + v * gr a q (k + 1)) + η + ES m w s (u * gr a q k + v * gr a q (k + 1)))
  · obtain ⟨a1,a2⟩ := h k l 0 (by simp); obtain ⟨b1,b2⟩ := h k l 1 (by simp); rw [add_zero] at a1 a2
    --> a1 : 0 < low n c (fun i => b i - 0.0) (gr a q k) (gr a q k)
    --> a2 : 1 / low n c (fun i => b i - 0.0) (gr a q k) (gr a q k) ≤ β * ((3 - gr a q k / gr a q (k + 1)) / (2 * √(gr a q (k + 1)))) + η + low m w s (gr a q k) (gr a q k)
    --> b1 : 0 < low n c (fun i => b i - 0.0) (gr a q k) (gr a q (k + 1))
    --> b2 : 1 / low n c (fun i => b i - 0.0) (gr a q k) (gr a q (k + 1)) ≤ β * ((3 - gr a q (k + 1) / gr a q (k + 1)) / (2 * √(gr a q (k + 1)))) + η + low m w s (gr a q k) (gr a q (k + 1))
    have L := low_le n c (fun i => b i-0.0) A B E (gr a q k) (gr a q k) (gr a q (k+1))
    --> L : u * low n c (fun i => b i - 0.0) (gr a q k) (gr a q k) + v * low n c (fun i => b i - 0.0) (gr a q k) (gr a q (k + 1)) ≤ ES n c (fun i => b i - 0.0) (u * gr a q k + v * gr a q (k + 1))
    refine ⟨(mixp A B E a1 b1).trans_le L,fun P => ?_⟩
    --> P : 0 < u * gr a q k + v * gr a q (k + 1)
    --> ⊢ (ES n c (fun i => b i - 0.0) (u * gr a q k + v * gr a q (k + 1)))⁻¹ ≤ β / √(u * gr a q k + v * gr a q (k + 1)) + η + ES m w s (u * gr a q k + v * gr a q (k + 1))
    have j (x y : ℝ) (p : 0<x) (q : 0<y) : (3-x/y)/(2*√y) ≤ 1/√x := by
      obtain ⟨x,p',rfl⟩ : ∃ r>0, x=r^2 := ⟨√x,by positivity,by simp [p.le]⟩
      --> ⊢ (3 - x ^ 2 / y) / (2 * √y) ≤ 1 / √(x ^ 2)
      obtain ⟨y,q',rfl⟩ : ∃ r>0, y=r^2 := ⟨√y,by positivity,by simp [q.le]⟩
      --> ⊢ (3 - x ^ 2 / y ^ 2) / (2 * √(y ^ 2)) ≤ 1 / √(x ^ 2)
      rw [sqrt_sq p'.le,sqrt_sq q'.le]; field_simp; /-> ⊢ x * (3 * y ^ 2 - x ^ 2) ≤ y ^ 3 * 2 -/ nlinarith [show 0 ≤ (x-y)^2*(x+2*y) by positivity]
    linear_combination inv_cvx A B E a1 b1 L+u*a2+v*b2+low_le m w s A B E (gr a q k) (gr a q k) (gr a q (k+1))+β*j _ _ P (gr_p g k)+(η+β*3/(2*√(gr a q (k+1))))*E
end
section
abbrev Cfg := Fin 16 → Space
abbrev Pm := Equiv.Perm (Fin 16)
lemma HI.perm {f : Cfg → ℝ} {v} (h : HI f v) (σ : Pm) : HI (fun x : Cfg => f (x ∘ σ)) v := h.comp ((volume_measurePreserving_piCongrLeft (fun _ => Space) σ).symm _)
lemma int_perm (f : Cfg → ℝ) (σ : Pm) : ∫ x : Cfg, f (x ∘ σ) = ∫ x, f x := ((volume_measurePreserving_piCongrLeft (fun _ => Space) σ).symm _).integral_comp' f
lemma HI.pi {n} {f : Fin n → Space → ℝ} {v : Fin n → ℝ} (h : ∀ i, HI (f i) (v i)) : HI (fun x : Fin n → Space => ∏ i, f i (x i)) (∏ i, v i) := …  -- left out, as it's much like another proof
lemma two_tr {p q : Fin 16} (h : p ≠ q) : ∃ σ : Pm, σ 0 = p ∧ σ 1 = q := by
  refine ⟨Equiv.swap 0 p*Equiv.swap 1 (Equiv.swap 0 p q),?_,by simp⟩
  revert p q; decide +kernel
def eII : Cfg ≃ᵐ (Space × Space) × (Fin 14 → Space) := (eI 0).trans ((MeasurableEquiv.prodCongr (.refl _) (eI 0)).trans MeasurableEquiv.prodAssoc.symm)
lemma eII_mp : MeasurePreserving eII := ((volume_preserving_prodAssoc.symm _).comp ((MeasurePreserving.id volume).prod (eI_mp 0))).comp (eI_mp 0)
lemma eII_s (z) : eII.symm z = Fin.cons z.1.1 (Fin.cons z.1.2 z.2) := eII.symm_apply_eq.2 rfl
lemma HI.pi1 {f : Fin 16 → Space → ℝ} {v : Fin 16 → ℝ} (h : ∀ i, HI (f i) (v i)) {F w} (H : HI F w) (p) : HI (fun x : Cfg => F (x p)*∏ i ∈ univ.erase p, f i (x i)) (w*∏ i ∈ univ.erase p, v i) := by
  refine (HI.pi (f:=fun i => if i=p then F else f i) (v:=fun i => if i=p then w else v i) fun i => by split_ifs; exacts [H,h i]).cg (fun x => ?_) ?_ <;>
  · rw [← mul_prod_erase univ _ (mem_univ p),if_pos rfl]; congr 1; exact prod_congr rfl fun i m => by rw [if_neg (ne_of_mem_erase m)]
lemma HI.pi2 {f : Fin 16 → Space → ℝ} {v : Fin 16 → ℝ} (h : ∀ i, HI (f i) (v i)) {F w} (H : HI F w) {p q} (n : p ≠ q) : HI (fun x : Cfg => F (x p,x q)*∏ i ∈ (univ.erase p).erase q, f i (x i)) (w*∏ i ∈ (univ.erase p).erase q, v i) := by
  obtain ⟨σ,rfl,rfl⟩ := two_tr n
  --> σ : Pm;  n : σ 0 ≠ σ 1
  --> ⊢ HI (fun x => F (x (σ 0), x (σ 1)) * ∏ i ∈ (univ.erase (σ 0)).erase (σ 1), f i (x i)) (w * ∏ i ∈ (univ.erase (σ 0)).erase (σ 1), v i)
  have e (g : Fin 16 → ℝ) : ∏ i ∈ (univ.erase (σ 0)).erase (σ 1), g i = ∏ i : Fin 14, g (σ i.succ.succ) := by
    rw [← prod_equiv σ (s:=(univ.erase 0).erase 1) (f:=fun i => g (σ i)) (by simp) fun _ _ => rfl,show (univ.erase (0:Fin 16)).erase 1 = univ.image fun i : Fin 14 => i.succ.succ by decide +kernel,prod_image (by intro a _ b _; /-> a : Fin 14;  a✝¹ : a ∈ ↑univ;  b : Fin 14;  a✝ : b ∈ ↑univ  ⊢ (fun i => i.succ.succ) a = (fun i => i.succ.succ) b → a = b -/ simp)]
  simp only [e]; /-> ⊢ HI (fun x => F (x (σ 0), x (σ 1)) * ∏ i, f (σ i.succ.succ) (x (σ i.succ.succ))) (w * ∏ i, v (σ i.succ.succ)) -/ exact ((H.prod (HI.pi fun i : Fin 14 => h (σ i.succ.succ))).comp eII_mp).perm σ
lemma prod2 (g : Fin 16 → ℝ) {p q} (n : p ≠ q) : ∏ i, g i = g p*g q*∏ i ∈ (univ.erase p).erase q, g i := by
  rw [mul_assoc,mul_prod_erase _ _ (by simpa using n.symm),mul_prod_erase _ _ (mem_univ p)]
structure Sm (ψ : Cfg → ℝ) : Prop where
  s : ContDiff ℝ (⊤:ℕ∞) ψ
  c : HasCompactSupport ψ
def dP (p : Fin 16) (k : Fin 3) (ψ : Cfg → ℝ) (x : Cfg) : ℝ := fderiv ℝ ψ x (Pi.single p (ev k))
def kP (ψ : Cfg → ℝ) (p : Fin 16) : ℝ := 1/2*∑ k, ∫ x, dP p k ψ x^2
def vP (ψ w : Cfg → ℝ) : ℝ := ∫ x, ψ x^2*w x
section
variable {ψ : Cfg → ℝ}
lemma Sm.df (h : Sm ψ) : Differentiable ℝ ψ := h.s.differentiable (by simp)
lemma Sm.dp (h : Sm ψ) (p k) : BI (dP p k ψ) := .cs ((h.s.continuous_fderiv (by simp)).clm_apply continuous_const) (h.c.fderiv_apply ℝ _)
lemma Sm.bi (h : Sm ψ) {w} (c : Continuous w) : BI fun x => ψ x^2*w x := .cs ((h.s.continuous.pow 2).mul c) (HasCompactSupport.mul_right (h.c.comp_left (g:=(·^2)) (by simp)))
lemma Sm.v (h : Sm ψ) {w} (c : Continuous w) : HI (fun x => ψ x^2*w x) (vP ψ w) := (h.bi c).i.hi
lemma Sm.dom (h : Sm ψ) {w : Cfg → ℝ} (i : Integrable fun x : Cfg => (∏ i, gs 1 0 (x i))*w x) : HI (fun x => ψ x^2*w x) (vP ψ w) := by
  have n (x : Cfg) : ∏ i, gs 1 0 (x i) ≠ 0 := (prod_pos fun _ _ => hk_pos one_pos _).ne'
  exact (((h.bi (Continuous.inv₀ (by fun_prop) n)).b.im i).hi.cf fun x => by have := n x; dsimp; field_simp).i.hi
lemma Sm.en (h : Sm ψ) (p c) : HI (fun x => ψ x^2*‖x p-c‖⁻¹) (vP ψ fun x => ‖x p-c‖⁻¹) :=
  h.dom ((HI.pi1 (fun _ => gs_hi one_pos 0) (gs_cl1 one_pos 0 c) p).cf fun x => by rw [← mul_prod_erase univ _ (mem_univ p)]; ring).i
lemma gs_cl2 {s t} (h : 0<s) (k : 0<t) (c d) : HI (fun x : Space × Space => gs s c x.1*gs t d x.2*‖x.1-x.2‖⁻¹) (cl (s+t) (‖c-d‖^2)) := gs_pair h k c d (w:=fun x => ‖x‖⁻¹) (by fun_prop) (gs_cl (add_pos h k) _)
lemma Sm.ee (h : Sm ψ) (p q) : HI (fun x => ψ x^2*‖x p-x q‖⁻¹) (vP ψ fun x => ‖x p-x q‖⁻¹) := by
  apply h.dom; by_cases n : p=q; /-> n : p = q  ⊢ Integrable (fun x => (∏ i, gs 1 0 (x i)) * ‖x p - x q‖⁻¹) volume -/ simp [n]
  --> n : ¬p = q  ⊢ Integrable (fun x => (∏ i, gs 1 0 (x i)) * ‖x p - x q‖⁻¹) volume
  exact ((HI.pi2 (fun _ => gs_hi one_pos 0) (gs_cl2 one_pos one_pos 0 0) n).cf fun x => by rw [prod2 _ n]; ring).i
lemma ae_pair : ∀ᵐ x : Cfg, ∀ p q, p ≠ q → x p ≠ x q := by
  simp only [ae_all_iff]; intro p q n
  have := Measure.addHaar_submodule (volume : Measure Cfg) (LinearMap.eqLocus (LinearMap.proj p : Cfg →ₗ[ℝ] Space) (LinearMap.proj q)) fun e => by
    have := Submodule.eq_top_iff'.1 e (Pi.single p (ev 0)); simp [n.symm,ev] at this
  exact measure_eq_zero_iff_ae_notMem.1 this
def pL (σ : Pm) : Cfg ≃L[ℝ] Cfg := (LinearEquiv.funCongrLeft ℝ Space σ).toContinuousLinearEquiv
lemma Sm.perm (h : Sm ψ) (σ : Pm) : Sm fun x => ψ (x ∘ σ) := ⟨h.s.comp (pL σ).contDiff,h.c.comp_homeomorph (pL σ).toHomeomorph⟩
lemma Sm.sm (h : Sm ψ) (c : ℝ) : Sm fun x => c*ψ x := ⟨contDiff_const.mul h.s,h.c.mul_left⟩
lemma dP_sm (c : ℝ) (p k x) : dP p k (fun x => c*ψ x) x = c*dP p k ψ x := by
  unfold dP; rw [show (fun x => c*ψ x) = c • ψ from rfl,fderiv_const_smul_field]; /-> ⊢ ((c • fderiv ℝ ψ) x) (Pi.single p (ev k)) = c * (fderiv ℝ ψ x) (Pi.single p (ev k)) -/ rfl
lemma kP_sm (c : ℝ) (p) : kP (fun x => c*ψ x) p = c^2*kP ψ p := by simp only [kP,dP_sm,mul_pow,integral_const_mul,← mul_sum]; /-> ⊢ 1 / 2 * (c ^ 2 * ∑ i, ∫ (a : Cfg), dP p i ψ a ^ 2) = c ^ 2 * (1 / 2 * ∑ k, ∫ (x : Cfg), dP p k ψ x ^ 2) -/ ring
lemma vP_sm (c : ℝ) (w) : vP (fun x => c*ψ x) w = c^2*vP ψ w := by simp only [vP,mul_pow,mul_assoc,integral_const_mul]
lemma kP_perm (σ : Pm) (p) : kP (fun x => ψ (x ∘ σ)) p = kP ψ (σ⁻¹ p) := by
  unfold kP; congr! 2 with k
  --> k : Fin 3;  a✝ : k ∈ univ
  --> ⊢ ∫ (x : Cfg), dP p k (fun x => ψ (x ∘ ⇑σ)) x ^ 2 = ∫ (x : Cfg), dP (σ⁻¹ p) k ψ x ^ 2
  rw [← int_perm (fun x => dP _ k ψ x^2) σ]; congr! 3 with x
  --> x : Cfg  ⊢ dP p k (fun x => ψ (x ∘ ⇑σ)) x = dP (σ⁻¹ p) k ψ (x ∘ ⇑σ)
  unfold dP; rw [show (fun x => ψ (x ∘ σ)) = ψ ∘ pL σ from rfl,(pL σ).comp_right_fderiv]
  --> ⊢ (fderiv ℝ ψ ((pL σ) x) ∘SL ↑(pL σ)) (Pi.single p (ev k)) = (fderiv ℝ ψ (x ∘ ⇑σ)) (Pi.single (σ⁻¹ p) (ev k))
  exact congrArg (fderiv ℝ ψ (x ∘ σ)) (Pi.single_comp_equiv σ p (ev k))
lemma vP_perm (σ : Pm) (w) : vP (fun x => ψ (x ∘ σ)) w = vP ψ fun x => w (x ∘ ⇑σ⁻¹) := by
  rw [vP,vP,← int_perm (fun x => ψ x^2*_) σ]; /-> ⊢ ∫ (x : Cfg), ψ (x ∘ ⇑σ) ^ 2 * w x = ∫ (x : Cfg), ψ (x ∘ ⇑σ) ^ 2 * w ((x ∘ ⇑σ) ∘ ⇑σ⁻¹) -/ simp [Function.comp_def]
def sp (i : Fin 16) : Bool := i.val<8
def sg (σ : Pm) : ℝ := (Equiv.Perm.sign σ : ℤ)
lemma sg_mul (σ τ) : sg (σ*τ) = sg σ*sg τ := by simp [sg]
lemma sg_sq (σ) : sg σ*sg σ = 1 := by rcases Int.units_eq_one_or (Equiv.Perm.sign σ) with h|h <;> simp [sg,h]
lemma sg_sw {p q} (h : p ≠ q) : sg (Equiv.swap p q) = -1 := by simp [sg,h]
lemma pauli_perm (h : Pauli 8 ψ) (σ : Pm) (e : ∀ i, sp (σ i) = sp i) (x : Cfg) : ψ (x ∘ σ) = sg σ*ψ x := by
  by_cases n : ∀ i, σ i = i
  --> n : ∀ (i : Fin 16), σ i = i
  · obtain rfl : σ=1 := Equiv.ext n; /-> ⊢ ψ (x ∘ ⇑1) = sg 1 * ψ x -/ simp [sg]
  --> n : ¬∀ (i : Fin 16), σ i = i
  obtain ⟨i,n⟩ := not_forall.1 n
  --> i : Fin 16;  n : ¬σ i = i
  have := pauli_perm h (Equiv.swap i (σ i)*σ) (fun j => by have := e j; have := e i; simp only [Equiv.Perm.mul_apply,Equiv.swap_apply_def]; clear e; grind) (x ∘ Equiv.swap i (σ i))
  --> this : ψ ((x ∘ ⇑(Equiv.swap i (σ i))) ∘ ⇑(Equiv.swap i (σ i) * σ)) = sg (Equiv.swap i (σ i) * σ) * ψ (x ∘ ⇑(Equiv.swap i (σ i)))
  rw [h _ _ (Ne.symm n) (by simpa [sp] using (e i).symm),sg_mul,sg_sw (Ne.symm n)] at this; /-> this : ψ ((x ∘ ⇑(Equiv.swap i (σ i))) ∘ ⇑(Equiv.swap i (σ i) * σ)) = -1 * sg σ * -ψ x -/ simpa [Function.comp_def] using this
termination_by σ.support.card
decreasing_by exact Equiv.Perm.card_support_swap_mul n
def zp {n} (s : Fin n → Bool) (x : Fin n → Space) : Fin n → SX := fun i => (x i,s i)
def asy (ψ : Cfg → ℝ) (z : Fin 16 → SX) : ℝ := ∑ σ : Pm, (if ∀ i, (z (σ i)).2 = sp i then sg σ else 0)*ψ fun i => (z (σ i)).1
lemma asy_perm (τ : Pm) (z) : asy ψ (z ∘ τ) = sg τ*asy ψ z := by
  rw [asy,asy,mul_sum]; refine Fintype.sum_equiv (Equiv.mulLeft τ) _ _ fun σ => ?_
  --> σ : Pm
  --> ⊢ ((if ∀ (i : Fin 16), ((z ∘ ⇑τ) (σ i)).2 = sp i then sg σ else 0) * ψ fun i => ((z ∘ ⇑τ) (σ i)).1) = sg τ * ((if ∀ (i : Fin 16), (z (((Equiv.mulLeft τ) σ) i)).2 = sp i then sg ((Equiv.mulLeft τ) σ) else 0) * ψ fun i => (z (((Equiv.mulLeft τ) σ) i)).1)
  simp only [Equiv.coe_mulLeft,Equiv.Perm.mul_apply,Function.comp,sg_mul,← mul_assoc,mul_ite,sg_sq,one_mul,mul_zero]
lemma asy_rep (h : Pauli 8 ψ) (s) : ∃ (c : ℝ) (σ : Pm), (s = sp → c ≠ 0) ∧ ∀ x, asy ψ (zp s x) = c*ψ (x ∘ σ) := by
  by_cases n : ∃ σ : Pm, ∀ i, s (σ i) = sp i
  --> n : ∃ σ, ∀ (i : Fin 16), s (σ i) = sp i
  · obtain ⟨σ,e⟩ := n
    --> σ : Pm;  e : ∀ (i : Fin 16), s (σ i) = sp i
    refine ⟨sg σ*∑ τ : Pm, if ∀ i, sp (τ i) = sp i then 1 else 0,σ,fun _ => mul_ne_zero (left_ne_zero_of_mul_eq_one (sg_sq σ)) (sum_pos' (fun _ _ => by positivity) ⟨1,mem_univ _,by simp⟩).ne',fun x => ?_⟩
    --> x : Fin 16 → Space
    --> ⊢ asy ψ (zp s x) = (sg σ * ∑ τ, if ∀ (i : Fin 16), sp (τ i) = sp i then 1 else 0) * ψ (x ∘ ⇑σ)
    rw [asy,mul_sum,sum_mul]; refine (Fintype.sum_equiv (Equiv.mulLeft σ) _ _ fun τ => ?_).symm
    --> τ : Pm
    --> ⊢ (sg σ * …) * ψ (x ∘ ⇑σ) = (if ∀ (i : Fin 16), (zp s x (((Equiv.mulLeft σ) τ) i)).2 = sp i then sg ((Equiv.mulLeft σ) τ) else 0) * ψ fun i => (zp s x (((Equiv.mulLeft σ) τ) i)).1
    simp only [Equiv.coe_mulLeft,Equiv.Perm.mul_apply,zp,e,sg_mul]; split_ifs with k
    --> k : ∀ (i : Fin 16), sp (τ i) = sp i  ⊢ sg σ * 1 * ψ (x ∘ ⇑σ) = sg σ * sg τ * ψ fun i => x (σ (τ i))
    · erw [pauli_perm h τ k (x ∘ σ)]; /-> ⊢ sg σ * 1 * ψ (x ∘ ⇑σ) = sg σ * sg τ * (sg τ * ψ (x ∘ ⇑σ)) -/ linear_combination -sg σ*ψ (x ∘ σ)*sg_sq τ
    --> k : ¬∀ (i : Fin 16), sp (τ i) = sp i  ⊢ sg σ * 0 * ψ (x ∘ ⇑σ) = 0 * ψ fun i => x (σ (τ i))
    · simp
  --> n : ¬∃ σ, ∀ (i : Fin 16), s (σ i) = sp i
  · exact ⟨0,1,fun e => (n ⟨1,by simp [e]⟩).elim,fun x => by rw [zero_mul]; /-> x : Fin 16 → Space  ⊢ asy ψ (zp s x) = 0 -/ exact sum_eq_zero fun σ _ => mul_eq_zero_of_left (if_neg fun k => n ⟨σ,k⟩) _⟩
lemma zp_int {n} {F : (Fin n → SX) → ℝ} (h : Integrable F) : (∀ s, Integrable fun x => F (zp s x)) ∧ ∫ z, F z = ∑ s, ∫ x, F (zp s x) := by
  have H := h.hi.comp ((volume_measurePreserving_arrowProdEquivProdArrow Space Bool (Fin n)).symm _)
  --> H : HI (fun x => F ((MeasurableEquiv.arrowProdEquivProdArrow Space Bool (Fin n)).symm x)) (∫ (x : Fin n → SX), F x)
  have e (s : Fin n → Bool) : volume {s} = 1 := by
    rw [volume_pi,Measure.pi_singleton]; /-> ⊢ ∏ i, volume {s i} = 1 -/ exact prod_eq_one fun _ _ => Measure.count_singleton _
  refine ⟨fun s => ae_iff_of_countable.1 H.i.prod_left_ae s (by simp [e]),?_⟩
  --> ⊢ ∫ (z : Fin n → SX), F z = ∑ s, ∫ (x : Fin n → Space), F (zp s x)
  rw [← H.fub.e,integral_fintype .of_finite]; simp only [Measure.real,e,ENNReal.toReal_one,one_smul]; /-> ⊢ ∑ x, ∫ (x_1 : Fin n → Space), F ((MeasurableEquiv.arrowProdEquivProdArrow Space Bool (Fin n)).symm (x_1, x)) = … -/ rfl
lemma zp_ip {n} {F G : (Fin n → SX) → ℝ} (h : BI F) (k : BI G) (s) : HI (fun x => F (zp s x)*G (zp s x)) (∫ x, F (zp s x)*G (zp s x)) := ((zp_int (h.ip k).i).1 s).hi
lemma zp_cons {n} (s : Fin n → Bool) (x t y) : Fin.cons (y,t) (zp s x) = zp (Fin.cons t s) (Fin.cons y x) := by
  funext i; /-> i : Fin (n + 1)  ⊢ Fin.cons (y, t) (zp s x) i = zp (Fin.cons t s) (Fin.cons y x) i -/ cases i using Fin.cases <;> rfl
lemma zp_an {n} {F : (Fin (n+1) → SX) → ℝ} {f} (h : BI F) (k : BI f) (t s x) : an (so f t) F (zp s x) = an f (fun x => F (zp (Fin.cons t s) x)) x := by
  rw [an,so_int k (h.sl _)]; /-> ⊢ ∫ (y : Space), f y * F (Fin.cons (y, t) (zp s x)) = an f (fun x => F (zp (Fin.cons t s) x)) x -/ simp only [zp_cons,an]
lemma sum_cons' {n} (f : (Fin (n+1) → Bool) → ℝ) : ∑ s, f s = ∑ t, ∑ s, f (Fin.cons t s) := by
  rw [← (Fin.consEquiv fun _ => Bool).sum_comp,Fintype.sum_prod_type]; rfl
lemma cons_upd (y : Space) (z : Fin 15 → Space) : (Fin.cons y z : Cfg) = Function.update (Fin.cons 0 z : Cfg) 0 y := by simp
lemma one_b {τ : ℝ} {U : Space → ℝ} {m O} {φ : ℕ → Space → ℝ} (k : ∀ i, BI (φ i)) {Ψ : (Fin 16 → SX) → ℝ} (b : BI Ψ) (h : ∀ s, Sm fun x => Ψ (zp s x))
    (I : ∀ ψ, Sm ψ → Integrable fun x => ψ x^2*U (x 0))
    (H : ∀ u, Nice u → HasCompactSupport u → 0 ≤ τ*TT u u+(∫ x, u x^2*U x)+QF (range m) O fun i => ip (φ i) u) :
    0 ≤ 16*∑ s, (τ*kP (fun x => Ψ (zp s x)) 0+vP (fun x => Ψ (zp s x)) fun x => U (x 0))+∑ i ∈ range m, ∑ j ∈ range m, O i j*g1 Ψ (φ i) (φ j) := by
  have c (i t) := b.an ((k i).so t)
  --> c : ∀ (i : ℕ) (t : Bool), BI (an (so (φ i) t) Ψ)
  refine (((HI.sum _ fun s => (((HI.sum _ fun k => (bi_sq ((h s).dp 0 k)).i.hi.cons.fub).mul _).mul τ).add (I _ (h s)).hi.cons.fub).mul 16).add
    (HI.sum _ fun i => HI.sum _ fun j => (((HI.sum _ fun t => (HI.sum univ (zp_ip (c i t) (c j t))).cg (fun _ => rfl) (zp_int ((c i t).ip (c j t)).i).2)).mul 16).mul (O i j))).nn fun z => ?_
  --> z : Fin 15 → Space
  --> ⊢ 0 ≤ 16 * ∑ i, (τ * (1 / 2 * ∑ i_1, ∫ (x : Space), dP 0 i_1 (fun x => Ψ (zp i x)) (Fin.cons (x, z).1 (x, z).2) ^ 2) + ∫ (x : Space), Ψ (zp i (Fin.cons (x, z).1 (x, z).2)) ^ 2 * U (Fin.cons (x, z).1 (x, z).2 0)) + ∑ i ∈ range m, ∑ i_1 ∈ range m, O i i_1 * (16 * ∑ i_2, ∑ i_3, an (so (φ i) i_2) Ψ (zp i_3 z) * an (so (φ i_1) i_2) Ψ (zp i_3 z))
  have A (ψ) (h : Sm ψ) : 0 ≤ τ*(1/2*∑ k, ∫ y, dP 0 k ψ (Fin.cons y z)^2)+(∫ y, ψ (Fin.cons y z)^2*U y)+QF (range m) O fun i => an (φ i) ψ z := by
    have cs : HasCompactSupport fun y => ψ (Fin.cons y z) := HasCompactSupport.intro (h.c.image (continuous_apply 0)) fun y n => image_eq_zero_of_notMem_tsupport fun k => n ⟨_,k,rfl⟩
    have e (k y) : pd k (fun y => ψ (Fin.cons y z)) y = dP 0 k ψ (Fin.cons y z) := by
      have := (h.df _).hasFDerivAt.comp y ((hasFDerivAt_id (𝕜:=ℝ) y).finCons (F':=fun _ => Space) (hasFDerivAt_const z y))
      --> this : HasFDerivAt (ψ ∘ fun x => Fin.cons (id x) z) (fderiv ℝ ψ (Fin.cons (id y) z) ∘SL (ContinuousLinearMap.id ℝ Space).finCons 0) y
      erw [pd,this.fderiv]; refine congrArg (fderiv ℝ ψ _) (funext fun i => ?_); /-> i : Fin 16  ⊢ ↑((ContinuousLinearMap.id ℝ Space).finCons 0) (ev k) i = Pi.single 0 (ev k) i -/ cases i using Fin.cases <;> simp
    refine (H _ (.cs (u:=fun y => ψ (Fin.cons y z)) (h.s.comp (f:=fun y => (Fin.cons y z : Cfg)) (contDiff_pi.2 fun i => by cases i using Fin.cases <;> simp only [Fin.cons_zero,Fin.cons_succ]; exacts [contDiff_id,contDiff_const])) cs) cs).trans_eq ?_
    --> ⊢ (((τ * TT (fun y => ψ (Fin.cons y z)) fun y => ψ (Fin.cons y z)) + ∫ (x : Space), ψ (Fin.cons x z) ^ 2 * U x) + QF (range m) O fun i => ip (φ i) fun y => ψ (Fin.cons y z)) = …
    simp only [TT,ip,Function.comp_def,e,an,sq]; ring
  have := sum_nonneg (s:=univ) fun s _ => A _ (h s)
  --> this : 0 ≤ ∑ i, ((τ * (1 / 2 * ∑ k, ∫ (y : Space), dP 0 k (fun x => Ψ (zp i x)) (Fin.cons y z) ^ 2) + ∫ (y : Space), Ψ (zp i (Fin.cons y z)) ^ 2 * U y) + QF (range m) O fun i_1 => an (φ i_1) (fun x => Ψ (zp i x)) z)
  rw [sum_add_distrib] at this
  --> this : 0 ≤ ∑ x, (τ * (1 / 2 * ∑ k, ∫ (y : Space), dP 0 k (fun x_1 => Ψ (zp x x_1)) (Fin.cons y z) ^ 2) + ∫ (y : Space), Ψ (zp x (Fin.cons y z)) ^ 2 * U y) + ∑ x, QF (range m) O fun i => an (φ i) (fun x_1 => Ψ (zp x x_1)) z
  refine (mul_nonneg (by norm_num : (0:ℝ) ≤ 16) this).trans_eq ?_
  --> ⊢ 16 * (∑ x, (τ * (1 / 2 * ∑ k, ∫ (y : Space), dP 0 k (fun x_1 => Ψ (zp x x_1)) (Fin.cons y z) ^ 2) + ∫ (y : Space), Ψ (zp x (Fin.cons y z)) ^ 2 * U y) + ∑ x, QF (range m) O fun i => an (φ i) (fun x_1 => Ψ (zp x x_1)) z) = …
  rw [mul_add]; congr 1
  --> ⊢ (16 * ∑ x, QF (range m) O fun i => an (φ i) (fun x_1 => Ψ (zp x x_1)) z) = ∑ i ∈ range m, ∑ i_1 ∈ range m, O i i_1 * (16 * ∑ i_2, ∑ i_3, an (so (φ i) i_2) Ψ (zp i_3 z) * an (so (φ i_1) i_2) Ψ (zp i_3 z))
  unfold QF; rw [sum_comm,mul_sum]; refine sum_congr rfl fun i _ => ?_
  --> i : ℕ;  x✝ : i ∈ range m
  --> ⊢ 16 * ∑ x, ∑ j ∈ range m, (fun i => …) i * O i j * (fun i => an (φ i) (fun x_1 => Ψ (zp x x_1)) z) j = …
  rw [sum_comm,mul_sum]; refine sum_congr rfl fun j _ => ?_
  --> j : ℕ;  x✝ : j ∈ range m
  --> ⊢ 16 * ∑ x, … = O i j * (16 * ∑ i_1, ∑ i_2, an (so (φ i) i_1) Ψ (zp i_2 z) * an (so (φ j) i_1) Ψ (zp i_2 z))
  rw [sum_cons']; simp only [zp_an b (k _)]; spush; /-> ⊢ ∑ x, ∑ i_1, 16 * (an (φ i) (fun x_1 => Ψ (zp (Fin.cons x i_1) x_1)) z * O i j * an (φ j) (fun x_1 => Ψ (zp (Fin.cons x i_1) x_1)) z) = ∑ x, ∑ i_1, O i j * (16 * (an (φ i) (fun x_1 => Ψ (zp (Fin.cons x i_1) x_1)) z * an (φ j) (fun x_1 => Ψ (zp (Fin.cons x i_1) x_1)) z)) -/ sring
lemma two_b {ρ : Space × Space → ℝ} {s : Finset (ℕ × ℕ)} {O} {φ : ℕ → Space → ℝ} (k : ∀ i, BI (φ i)) {Ψ : (Fin 16 → SX) → ℝ} (b : BI Ψ) (h : ∀ s, Sm fun x => Ψ (zp s x)) (I : Continuous ρ)
    (H : ∀ F : Space × Space → ℝ, Continuous F → HasCompactSupport F → (QF s O fun a => ∫ x : Space × Space, φ a.1 x.1*φ a.2 x.2*F x) ≤ ∫ x, F x^2*ρ x) :
    ∑ i ∈ s, ∑ j ∈ s, O i j*g2 Ψ (φ i.1) (φ i.2) (φ j.1) (φ j.2) ≤ 240*∑ s, vP (fun x => Ψ (zp s x)) fun x => ρ (x 0,x 1) := by
  have c (i : ℕ × ℕ) (t u) := (b.an ((k i.1).so t)).an ((k i.2).so u)
  --> c : ∀ (i : ℕ × ℕ) (t u : Bool), BI (an (so (φ i.2) u) (an (so (φ i.1) t) Ψ))
  refine (HI.sum _ fun i => HI.sum _ fun j => (((HI.sum _ fun t => HI.sum _ fun u => (HI.sum univ (zp_ip (c i t u) (c j t u))).cg (fun _ => rfl) (zp_int ((c i t u).ip (c j t u)).i).2)).mul 240).mul (O i j)).le
    ((HI.sum _ fun s => (((h s).v (by fun_prop)).comp (eII_mp.symm _)).fub).mul 240) fun z => ?_
  --> z : Fin 14 → Space
  --> ⊢ ∑ i ∈ s, ∑ i_1 ∈ s, O i i_1 * (240 * ∑ i_2, ∑ i_3, ∑ i_4, an (so (φ i.2) i_3) (an (so (φ i.1) i_2) Ψ) (zp i_4 z) * an (so (φ i_1.2) i_3) (an (so (φ i_1.1) i_2) Ψ) (zp i_4 z)) ≤ 240 * ∑ i, ∫ (x : Space × Space), Ψ (zp i (eII.symm (x, z))) ^ 2 * ρ (eII.symm (x, z) 0, eII.symm (x, z) 1)
  have A (ψ) (h : Sm ψ) := H (fun y => ψ (Fin.cons y.1 (Fin.cons y.2 z))) (h.s.continuous.comp (by fun_prop))
    (HasCompactSupport.intro (h.c.image ((continuous_apply 0).prodMk (continuous_apply 1))) fun y n => image_eq_zero_of_notMem_tsupport fun k => n ⟨_,k,rfl⟩)
  --> A : ∀ (ψ : Cfg → ℝ), Sm ψ → (QF s O fun a => ∫ (x : Space × Space), φ a.1 x.1 * φ a.2 x.2 * ψ (Fin.cons x.1 (Fin.cons x.2 z))) ≤ ∫ (x : Space × Space), ψ (Fin.cons x.1 (Fin.cons x.2 z)) ^ 2 * ρ x
  simp only [eII_s]
  --> ⊢ … ≤ 240 * ∑ x, ∫ (x_1 : Space × Space), Ψ (zp x (Fin.cons x_1.1 (Fin.cons x_1.2 z))) ^ 2 * ρ (Fin.cons x_1.1 (Fin.cons x_1.2 z) 0, Fin.cons x_1.1 (Fin.cons x_1.2 z) 1)
  refine le_trans (le_of_eq (Eq.symm ?_)) (mul_le_mul_of_nonneg_left (sum_le_sum fun s _ => A _ (h s)) (by norm_num))
  --> ⊢ (240 * ∑ i, QF s O fun a => ∫ (x : Space × Space), φ a.1 x.1 * φ a.2 x.2 * Ψ (zp i (Fin.cons x.1 (Fin.cons x.2 z)))) = …
  unfold QF; rw [sum_comm,mul_sum]; refine sum_congr rfl fun i _ => ?_
  --> i : ℕ × ℕ;  x✝ : i ∈ s
  --> ⊢ 240 * ∑ x, ∑ j ∈ s, (fun a => ∫ (x_1 : Space × Space), φ a.1 x_1.1 * φ a.2 x_1.2 * Ψ (zp x (Fin.cons x_1.1 (Fin.cons x_1.2 z)))) i * O i j * (fun a => ∫ (x_1 : Space × Space), φ a.1 x_1.1 * φ a.2 x_1.2 * Ψ (zp x (Fin.cons x_1.1 (Fin.cons x_1.2 z)))) j = …
  rw [sum_comm,mul_sum]; refine sum_congr rfl fun j _ => ?_
  --> j : ℕ × ℕ;  x✝ : j ∈ s
  --> ⊢ 240 * ∑ x, … = O i j * (240 * ∑ i_1, ∑ i_2, ∑ i_3, an (so (φ i.2) i_2) (an (so (φ i.1) i_1) Ψ) (zp i_3 z) * an (so (φ j.2) i_2) (an (so (φ j.1) i_1) Ψ) (zp i_3 z))
  rw [sum_cons']; simp only [zp_an (b.an ((k _).so _)) (k _),zp_an b (k _),sum_cons' (n:=14),an_an (.cs (h _).s.continuous (h _).c) (k _) (k _)]; spush; sring
lemma avg_pair (f : Fin 16 → Fin 16 → ℝ) (h : 0 ≤ ∑ σ : Pm, f (σ 0) (σ 1)) : 0 ≤ ∑ p, ∑ q, if p = q then 0 else f p q := by
  by_contra n
  --> n : ¬0 ≤ ∑ p, ∑ q, if p = q then 0 else f p q  ⊢ False
  refine (sum_neg (s:=univ) (fun (σ : Pm) _ => not_le.1 n) univ_nonempty).not_ge ?_
  --> ⊢ 0 ≤ ∑ i, ∑ p, ∑ q, if p = q then 0 else f p q
  rw [sum_congr rfl (g:=fun σ : Pm => ∑ p, ∑ q, if p = q then 0 else f (σ p) (σ q)) fun σ _ => (Fintype.sum_equiv σ _ _ fun p => Fintype.sum_equiv σ _ _ fun q => by simp).symm,sum_comm]
  --> ⊢ 0 ≤ ∑ y, ∑ x, ∑ q, if y = q then 0 else f (x y) (x q)
  refine sum_nonneg fun p _ => ?_
  --> p : Fin 16;  x✝ : p ∈ univ  ⊢ 0 ≤ ∑ x, ∑ q, if p = q then 0 else f (x p) (x q)
  rw [sum_comm]; refine sum_nonneg fun q _ => ?_
  --> q : Fin 16;  x✝ : q ∈ univ  ⊢ 0 ≤ ∑ x, if p = q then 0 else f (x p) (x q)
  split_ifs with e; /-> e : p = q  ⊢ 0 ≤ ∑ x, 0 -/ exact sum_const_zero.ge
  --> e : ¬p = q  ⊢ 0 ≤ ∑ x, f (x p) (x q)
  obtain ⟨τ,rfl,rfl⟩ := two_tr e
  --> τ : Pm;  x✝¹ : τ 0 ∈ univ;  x✝ : τ 1 ∈ univ;  e : ¬τ 0 = τ 1  ⊢ 0 ≤ ∑ x, f (x (τ 0)) (x (τ 1))
  exact h.trans_eq (Fintype.sum_equiv (Equiv.mulRight τ) _ _ fun _ => rfl).symm
lemma sum_off (f : Fin 16 → ℝ) (p) : (∑ q, if p = q then 0 else f q) = ∑ q, f q-f p := by
  rw [sum_congr rfl (g:=fun q => f q-if p=q then f q else 0) fun q _ => by split_ifs <;> simp]; /-> ⊢ ∑ q, (f q - if p = q then f q else 0) = ∑ q, f q - f p -/ simp
lemma symm_b {τ E : ℝ} {U : Space → ℝ} {ρ : Space × Space → ℝ} (h : Sm ψ) (P : Pauli 8 ψ)
    (H : ∀ Ψ : (Fin 16 → SX) → ℝ, BI Ψ → Alt Ψ → (∀ s, Sm fun x => Ψ (zp s x)) → E*ip Ψ Ψ ≤ 16*∑ s, (τ*kP (fun x => Ψ (zp s x)) 0+vP (fun x => Ψ (zp s x)) fun x => U (x 0))+120*∑ s, vP (fun x => Ψ (zp s x)) fun x => ρ (x 0,x 1)) :
    E*vP ψ 1 ≤ τ*∑ p, kP ψ p+∑ p, vP ψ (fun x => U (x p))+1/2*∑ p, ∑ q, if p = q then 0 else vP ψ fun x => ρ (x p,x q) := by
  choose c σ n e using asy_rep P
  --> c : (Fin 16 → Bool) → ℝ;  σ : (Fin 16 → Bool) → Pm;  n : ∀ (s : Fin 16 → Bool), s = sp → c s ≠ 0
  --> e : ∀ (s : Fin 16 → Bool) (x : Fin 16 → Space), asy ψ (zp s x) = c s * ψ (x ∘ ⇑(σ s))
  have S (s) : Sm fun x => asy ψ (zp s x) := by simp only [e]; /-> ⊢ Sm fun x => c s * ψ (x ∘ ⇑(σ s)) -/ exact (h.perm _).sm _
  have b : BI (asy ψ) := .sum _ fun σ => by
    --> e : ∀ (s : Fin 16 → Bool) (x : Fin 16 → Space), asy ψ (zp s x) = c s * ψ (x ∘ ⇑(σ✝ s));  σ : Pm
    --> ⊢ BI fun x => (if ∀ (i : Fin 16), (x (σ i)).2 = sp i then sg σ else 0) * ψ fun i => (x (σ i)).1
    have B := BI.cs (h.perm σ).s.continuous (h.perm σ).c
    --> B : BI fun x => ψ (x ∘ ⇑σ)
    have C : BM fun s : Fin 16 → Bool => if ∀ i, s (σ i) = sp i then sg σ else 0 := ⟨.of_discrete,Finite.exists_le _⟩
    simp only [mul_comm _ (ψ _)]
    --> ⊢ BI fun x => (ψ fun i => (x (σ i)).1) * if ∀ (i : Fin 16), (x (σ i)).2 = sp i then sg σ else 0
    exact ⟨((B.b.comp measurable_fst).mul (C.comp measurable_snd)).comp (MeasurableEquiv.arrowProdEquivProdArrow Space Bool (Fin 16)).measurable,((B.i.hi.prod C.int.hi).comp (volume_measurePreserving_arrowProdEquivProdArrow Space Bool (Fin 16))).i⟩
  have A := H _ b (.of fun i j n z => by simp [asy_perm,sg_sw n]) S
  --> A : E * ip (asy ψ) (asy ψ) ≤ 16 * ∑ s, (τ * kP (fun x => asy ψ (zp s x)) 0 + vP (fun x => asy ψ (zp s x)) fun x => U (x 0)) + 120 * ∑ s, vP (fun x => asy ψ (zp s x)) fun x => ρ (x 0, x 1)
  let Q (ψ : Cfg → ℝ) (p q : Fin 16) := 16*(τ*kP ψ p+vP ψ fun x => U (x p))+120*vP ψ (fun x => ρ (x p,x q))-E*vP ψ 1
  have Qs (c : ℝ) (ψ p q) : Q (fun x => c*ψ x) p q = c^2*Q ψ p q := by simp only [Q,kP_sm,vP_sm]; /-> ⊢ 16 * (τ * (c ^ 2 * kP ψ p) + c ^ 2 * vP ψ fun x => U (x p)) + 120 * (c ^ 2 * vP ψ fun x => ρ (x p, x q)) - E * (c ^ 2 * vP ψ 1) = c ^ 2 * ((16 * (τ * kP ψ p + vP ψ fun x => U (x p)) + 120 * vP ψ fun x => ρ (x p, x q)) - E * vP ψ 1) -/ ring
  have Qp (σ : Pm) (ψ : Cfg → ℝ) (p q) : Q (fun x => ψ (x ∘ σ)) p q = Q ψ (σ⁻¹ p) (σ⁻¹ q) := by simp only [Q,kP_perm,vP_perm]; /-> ⊢ ((16 * (τ * kP ψ (σ⁻¹ p) + vP ψ fun x => U ((x ∘ ⇑σ⁻¹) p)) + 120 * vP ψ fun x => ρ ((x ∘ ⇑σ⁻¹) p, (x ∘ ⇑σ⁻¹) q)) - E * vP ψ fun x => 1 (x ∘ ⇑σ⁻¹)) = (16 * (τ * kP ψ (σ⁻¹ p) + vP ψ fun x => U (x (σ⁻¹ p))) + 120 * vP ψ fun x => ρ (x (σ⁻¹ p), x (σ⁻¹ q))) - E * vP ψ 1 -/ rfl
  have B : 0 ≤ ∑ s, Q (fun x => asy ψ (zp s x)) 0 1 := by
    rw [ip,(zp_int (b.ip b).i).2] at A
    --> A : E * ∑ s, ∫ (x : Fin 16 → Space), asy ψ (zp s x) * asy ψ (zp s x) ≤ …
    simp only [Q,sum_sub_distrib,sum_add_distrib,← mul_sum,vP,Pi.one_apply,mul_one,sq] at A ⊢; exact sub_nonneg.2 A
  have C (t : Pm) : 0 ≤ ∑ s, Q (fun x => asy ψ (zp s x)) (t 0) (t 1) := by
    refine B.trans_eq (Fintype.sum_equiv (Equiv.arrowCongr t (.refl _)) _ _ fun s => ?_)
    --> s : Fin 16 → Bool
    --> ⊢ Q (fun x => asy ψ (zp s x)) 0 1 = Q (fun x => asy ψ (zp ((Equiv.arrowCongr t (Equiv.refl Bool)) s) x)) (t 0) (t 1)
    refine Eq.trans ?_ (Qp t⁻¹ _ 0 1)
    --> ⊢ Q (fun x => asy ψ (zp s x)) 0 1 = Q (fun x => asy ψ (zp … (x ∘ ⇑t⁻¹))) 0 1
    change _ = Q (fun x => asy ψ (zp s x ∘ ⇑t⁻¹)) 0 1
    --> ⊢ Q (fun x => asy ψ (zp s x)) 0 1 = Q (fun x => asy ψ (zp s x ∘ ⇑t⁻¹)) 0 1
    simp only [asy_perm]; /-> ⊢ Q (fun x => asy ψ (zp s x)) 0 1 = Q (fun x => sg t⁻¹ * asy ψ (zp s x)) 0 1 -/ rw [Qs,sq,sg_sq,one_mul]
  have D := sum_nonneg (s:=univ) fun t _ => C t
  --> D : 0 ≤ ∑ i, ∑ s, Q (fun x => asy ψ (zp s x)) (i 0) (i 1)
  rw [sum_comm,sum_congr rfl (g:=fun s => c s^2*∑ t : Pm, Q ψ (t 0) (t 1)) fun s _ => by
    --> D : 0 ≤ ∑ y, ∑ x, Q (fun x => asy ψ (zp y x)) (x 0) (x 1);  s : Fin 16 → Bool;  x✝ : s ∈ univ
    --> ⊢ ∑ x, Q (fun x => asy ψ (zp s x)) (x 0) (x 1) = c s ^ 2 * ∑ t, Q ψ (t 0) (t 1)
    rw [mul_sum]; exact Fintype.sum_equiv (Equiv.mulLeft (σ s)⁻¹) _ _ fun t => by simp only [e]; rw [Qs,Qp]; rfl,← sum_mul] at D
  --> D : 0 ≤ (∑ i, c i ^ 2) * ∑ t, Q ψ (t 0) (t 1)
  have := avg_pair _ (nonneg_of_mul_nonneg_right D (sum_pos' (fun _ _ => sq_nonneg _) ⟨sp,mem_univ _,sq_pos_of_ne_zero (n _ rfl)⟩))
  --> this : 0 ≤ ∑ p, ∑ q, if p = q then 0 else Q ψ p q
  simp only [sum_off,Q,sum_sub_distrib,sum_add_distrib,← mul_sum,sum_const,card_univ,Fintype.card_fin,nsmul_eq_mul] at this ⊢
  --> this : 0 ≤ (16 * (τ * (↑16 * ∑ i, kP ψ i) + ↑16 * ∑ i, vP ψ fun x => U (x i)) + 120 * ∑ i, ∑ i_1, vP ψ fun x => ρ (x i, x i_1)) - E * (↑16 * (↑16 * vP ψ 1)) - ((16 * (τ * ∑ i, kP ψ i + ∑ i, vP ψ fun x => U (x i)) + 120 * ∑ i, vP ψ fun x => ρ (x i, x i)) - E * (↑16 * vP ψ 1))
  --> ⊢ E * vP ψ 1 ≤ … + 1 / 2 * ((∑ x, ∑ q, vP ψ fun x_1 => ρ (x_1 x, x_1 q)) - ∑ x, vP ψ fun x_1 => ρ (x_1 x, x_1 x))
  push_cast at this; /-> this : 0 ≤ (16 * (τ * (16 * ∑ i, kP ψ i) + 16 * ∑ i, vP ψ fun x => U (x i)) + …) - E * (16 * (16 * vP ψ 1)) - (… - E * (16 * vP ψ 1)) -/ linarith
def Zc (a : ℕ) : ℝ := if a = 0 then 8 else if a = 2 then 1 else 4
def zc (t : ℝ) (a : ℕ) : ℝ := if a = 0 then 0 else if a = 1 then -2.811 else if a = 2 then -5.284 else t
def Rn (t : ℝ) (a : ℕ) : Space := PT 0 0 (zc t a)
def VN (t : ℝ) (x : Space) : ℝ := ∑ a ∈ range 4, Zc a*‖x-Rn t a‖⁻¹
def KT (ψ : Cfg → ℝ) : ℝ := ∑ p, kP ψ p
def Vee (ψ : Cfg → ℝ) : ℝ := 1/2*∑ p, ∑ q, vP ψ fun x => ‖x p-x q‖⁻¹
def Ven (t : ℝ) (ψ : Cfg → ℝ) : ℝ := ∑ p, ∑ a ∈ range 4, Zc a*vP ψ fun x => ‖x p-Rn t a‖⁻¹
def En (τ β ζ t : ℝ) (ψ : Cfg → ℝ) : ℝ := τ*KT ψ+β*Vee ψ-ζ*Ven t ψ
structure St (ψ : Cfg → ℝ) : Prop where
  s : Sm ψ
  p : Pauli 8 ψ
  n : HI (fun x => ψ x^2) 1
lemma Sm.vn (h : Sm ψ) (t p) : HI (fun x => ψ x^2*VN t (x p)) (∑ a ∈ range 4, Zc a*vP ψ fun x => ‖x p-Rn t a‖⁻¹) :=
  (HI.sum _ fun a => (h.en p _).mul _).cf fun x => by unfold VN; spush; /-> ⊢ ∑ i ∈ range 4, ψ x ^ 2 * (Zc i * ‖x p - Rn t i‖⁻¹) = ∑ i ∈ range 4, Zc i * (ψ x ^ 2 * ‖x p - Rn t i‖⁻¹) -/ sring
lemma Sm.vU (h : Sm ψ) {U : Space → ℝ} (c : Continuous U) (ζ t p) : HI (fun x => ψ x^2*(U (x p)-ζ*VN t (x p))) (vP ψ (fun x => U (x p))-ζ*∑ a ∈ range 4, Zc a*vP ψ fun x => ‖x p-Rn t a‖⁻¹) :=
  ((h.v (by fun_prop)).sub ((h.vn t p).mul ζ)).cf fun x => by ring
lemma many_b {τ β ζ η t E J κ : ℝ} {U : Space → ℝ} {ρ : Space × Space → ℝ} {K : ℝ → ℝ} (h : St ψ) (cU : Continuous U) (cρ : Continuous ρ)
    (H : E*vP ψ 1 ≤ τ*∑ p, kP ψ p+∑ p, vP ψ (fun x => (U (x p)+κ)-ζ*VN t (x p))+1/2*∑ p, ∑ q, if p = q then 0 else vP ψ fun x => ρ (x p,x q))
    (A : ∀ x y, x ≠ y → ρ (x,y) ≤ β*‖x-y‖⁻¹+η-K (‖x-y‖^2)) (B : ∀ x : Cfg, 2*(∑ i, U (x i))-J ≤ ∑ i, ∑ j, K (‖x i-x j‖^2)) :
    E-16*κ-J/2-8*K 0-120*η ≤ En τ β ζ t ψ := by
  have e (p) : vP ψ _ = _ := (h.s.vU (U:=fun x => U x+κ) (by fun_prop) ζ t p).e
  --> e : ∀ (p : Fin 16), (vP ψ fun x => U (x p) + κ - ζ * VN t (x p)) = (vP ψ fun x => U (x p) + κ) - ζ * ∑ a ∈ range 4, Zc a * vP ψ fun x => ‖x p - Rn t a‖⁻¹
  rw [show vP ψ 1 = 1 from h.n.eq (by simp)] at H
  --> H : E * 1 ≤ (τ * ∑ p, kP ψ p + ∑ p, vP ψ fun x => U (x p) + κ - ζ * VN t (x p)) + 1 / 2 * ∑ p, ∑ q, if p = q then 0 else vP ψ fun x => ρ (x p, x q)
  simp only [e,sum_off,sum_sub_distrib,← mul_sum] at H
  --> H : E * 1 ≤ τ * ∑ p, kP ψ p + ((∑ x, vP ψ fun x_1 => U (x_1 x) + κ) - ζ * ∑ i, ∑ a ∈ range 4, Zc a * vP ψ fun x => ‖x i - Rn t a‖⁻¹) + 1 / 2 * ((∑ x, ∑ q, vP ψ fun x_1 => ρ (x_1 x, x_1 q)) - ∑ x, vP ψ fun x_1 => ρ (x_1 x, x_1 x))
  have r (p q) := h.s.v (w:=fun x => ρ (x p,x q)) (by fun_prop)
  --> r : ∀ (p q : Fin 16), HI (fun x => ψ x ^ 2 * ρ (x p, x q)) (vP ψ fun x => ρ (x p, x q))
  have := ((HI.sum univ fun p => h.s.v (w:=fun x => U (x p)+κ) (by fun_prop)).add (((HI.sum univ fun p => HI.sum univ (r p)).sub (HI.sum univ fun p => r p p)).mul (1/2))).ae
    (((HI.sum univ fun p => HI.sum univ (h.s.ee p)).mul (β/2)).add (h.n.mul (16*κ+J/2+8*K 0+120*η))) (ae_pair.mono fun x n => by
      --> x : Cfg;  n : ∀ (p q : Fin 16), p ≠ q → x p ≠ x q
      --> ⊢ ∑ i, ψ x ^ 2 * (U (x i) + κ) + 1 / 2 * (∑ i, ∑ i_1, ψ x ^ 2 * ρ (x i, x i_1) - ∑ i, ψ x ^ 2 * ρ (x i, x i)) ≤ β / 2 * ∑ i, ∑ i_1, ψ x ^ 2 * ‖x i - x i_1‖⁻¹ + (16 * κ + J / 2 + 8 * K 0 + 120 * η) * ψ x ^ 2
      have : (∑ p, ∑ q, if p = q then 0 else ρ (x p,x q)) ≤ ∑ p, ∑ q, if p = q then 0 else β*‖x p-x q‖⁻¹+η-K (‖x p-x q‖^2) := by
        refine sum_le_sum fun p _ => sum_le_sum fun q _ => ?_; split_ifs with e; rfl; /-> p : Fin 16;  x✝¹ : p ∈ univ;  q : Fin 16;  x✝ : q ∈ univ;  e : ¬p = q  ⊢ ρ (x p, x q) ≤ β * ‖x p - x q‖⁻¹ + η - K (‖x p - x q‖ ^ 2) -/ exact A _ _ (n p q e)
      simp only [sum_off] at this; simp [sum_add_distrib,← mul_sum] at this ⊢
      --> this : ∑ x_1, ∑ q, ρ (x x_1, x q) ≤ β * ∑ i, ∑ i_1, ‖x i - x i_1‖⁻¹ + 16 * (16 * η) - ∑ x_1, ∑ x_2, K (‖x x_1 - x x_2‖ ^ 2) - (16 * η - 16 * K 0) + ∑ x_1, ρ (x x_1, x x_1)
      --> ⊢ ψ x ^ 2 * (∑ x_1, U (x x_1) + 16 * κ) + 2⁻¹ * (ψ x ^ 2 * ∑ i, ∑ i_1, ρ (x i, x i_1) - ψ x ^ 2 * ∑ i, ρ (x i, x i)) ≤ β / 2 * (ψ x ^ 2 * ∑ i, ∑ i_1, ‖x i - x i_1‖⁻¹) + …
      linear_combination ψ x^2/2*this+ψ x^2/2*B x)
  --> this : (∑ i, vP ψ fun x => U (x i) + κ) + 1 / 2 * ((∑ i, ∑ i_1, vP ψ fun x => ρ (x i, x i_1)) - ∑ i, vP ψ fun x => ρ (x i, x i)) ≤ (β / 2 * ∑ i, ∑ i_1, vP ψ fun x => ‖x i - x i_1‖⁻¹) + (16 * κ + J / 2 + 8 * K 0 + 120 * η) * 1
  unfold En KT Vee Ven; /-> ⊢ … ≤ τ * ∑ p, kP ψ p + β * (1 / 2 * ∑ p, ∑ q, vP ψ fun x => ‖x p - x q‖⁻¹) - ζ * ∑ p, ∑ a ∈ range 4, Zc a * vP ψ fun x => ‖x p - Rn t a‖⁻¹ -/ linarith
end
end
section
def f0 (z : ℝ) : ℝ := z*expNegInvGlue (2.5*z)
def f1 (z : ℝ) : ℝ := (1+(2.5*z)⁻¹)*expNegInvGlue (2.5*z)
def f2 (z : ℝ) : ℝ := 2.5*((2.5*z)⁻¹^3*expNegInvGlue (2.5*z))
lemma df0 (z) : HasDerivAt f0 (f1 z) z := by
  have := (expNegInvGlue.hasDerivAt_polynomial_eval_inv_mul 1 _).comp z ((hasDerivAt_id' z).const_mul 2.5)
  --> this : HasDerivAt ((fun x => Polynomial.eval x⁻¹ 1 * expNegInvGlue x) ∘ fun y => 2.5 * y) (Polynomial.eval (2.5 * z)⁻¹ (Polynomial.X ^ 2 * (1 - Polynomial.derivative 1)) * expNegInvGlue (2.5 * z) * (2.5 * 1)) z
  simp [Function.comp_def] at this
  --> this : HasDerivAt (fun x => expNegInvGlue (2.5 * x)) ((z⁻¹ * 2.5⁻¹) ^ 2 * expNegInvGlue (2.5 * z) * 2.5) z
  refine ((hasDerivAt_id' z).fun_mul this).congr_deriv ?_
  --> ⊢ 1 * expNegInvGlue (2.5 * z) + z * ((z⁻¹ * 2.5⁻¹) ^ 2 * expNegInvGlue (2.5 * z) * 2.5) = f1 z
  by_cases h : z=0; simp [h,f1]; unfold f1; /-> h : ¬z = 0  ⊢ … = (1 + (2.5 * z)⁻¹) * expNegInvGlue (2.5 * z) -/ field_simp
lemma df1 (z) : HasDerivAt f1 (f2 z) z := by
  have := (expNegInvGlue.hasDerivAt_polynomial_eval_inv_mul (1+.X) _).comp z ((hasDerivAt_id' z).const_mul 2.5)
  --> this : HasDerivAt ((fun x => Polynomial.eval x⁻¹ (1 + Polynomial.X) * expNegInvGlue x) ∘ fun y => 2.5 * y) (Polynomial.eval (2.5 * z)⁻¹ (Polynomial.X ^ 2 * (1 + Polynomial.X - Polynomial.derivative (1 + Polynomial.X))) * expNegInvGlue (2.5 * z) * (2.5 * 1)) z
  simp only [Function.comp_def,Polynomial.eval_add,Polynomial.eval_one,Polynomial.eval_X] at this
  --> this : HasDerivAt (fun x => (1 + (2.5 * x)⁻¹) * expNegInvGlue (2.5 * x)) … z
  exact this.congr_deriv (by simp [f2]; /-> ⊢ (z⁻¹ * 2.5⁻¹) ^ 2 * (z⁻¹ * 2.5⁻¹) * expNegInvGlue (2.5 * z) * 2.5 = 2.5 * ((z⁻¹ * 2.5⁻¹) ^ 3 * expNegInvGlue (2.5 * z)) -/ ring)
lemma f0s : ContDiff ℝ (⊤:ℕ∞) f0 := contDiff_id.mul (expNegInvGlue.contDiff.comp (by fun_prop))
lemma f1s : ContDiff ℝ (⊤:ℕ∞) f1 := by rw [← funext fun z => (df0 z).deriv]; /-> ⊢ ContDiff ℝ (↑⊤) (deriv f0) -/ exact f0s.iterate_deriv 1
lemma fb (z) : 0 ≤ f1 z ∧ f1 z ≤ 1 ∧ f2 z^2 ≤ 11.5 ∧ (f1 z*f2 z)^2 ≤ 1.35 := by
  unfold f1 f2 expNegInvGlue; split_ifs with h; /-> h : 2.5 * z ≤ 0  ⊢ 0 ≤ (1 + (2.5 * z)⁻¹) * 0 ∧ (1 + (2.5 * z)⁻¹) * 0 ≤ 1 ∧ (2.5 * ((2.5 * z)⁻¹ ^ 3 * 0)) ^ 2 ≤ 11.5 ∧ ((1 + (2.5 * z)⁻¹) * 0 * (2.5 * ((2.5 * z)⁻¹ ^ 3 * 0))) ^ 2 ≤ 1.35 -/ norm_num
  --> h : ¬2.5 * z ≤ 0
  --> ⊢ 0 ≤ (1 + (2.5 * z)⁻¹) * rexp (-(2.5 * z)⁻¹) ∧ (1 + (2.5 * z)⁻¹) * rexp (-(2.5 * z)⁻¹) ≤ 1 ∧ (2.5 * ((2.5 * z)⁻¹ ^ 3 * rexp (-(2.5 * z)⁻¹))) ^ 2 ≤ 11.5 ∧ ((1 + (2.5 * z)⁻¹) * rexp (-(2.5 * z)⁻¹) * (2.5 * ((2.5 * z)⁻¹ ^ 3 * rexp (-(2.5 * z)⁻¹)))) ^ 2 ≤ 1.35
  have p := inv_pos.2 (not_le.1 h); generalize (2.5*z)⁻¹ = w at *
  --> w : ℝ;  p : 0 < w
  --> ⊢ 0 ≤ (1 + w) * rexp (-w) ∧ (1 + w) * rexp (-w) ≤ 1 ∧ (2.5 * (w ^ 3 * rexp (-w))) ^ 2 ≤ 11.5 ∧ ((1 + w) * rexp (-w) * (2.5 * (w ^ 3 * rexp (-w)))) ^ 2 ≤ 1.35
  have A (n : ℕ) (x : ℝ) (p : 0 ≤ x) : x^n*exp (-(n*x)) ≤ 0.368^n := by
    rw [← mul_neg,exp_nat_mul,← mul_pow]; gcongr; /-> ⊢ x * rexp (-x) ≤ 0.368 -/ linarith [mul_exp_neg_le_exp_neg_one x,exp_neg_one_lt_d9]
  have a := A 3 (w/3) (by positivity); have b := A 3 (2*w/3) (by positivity); have c := A 4 (w/2) (by positivity)
  --> a : (w / 3) ^ 3 * rexp (-(↑3 * (w / 3))) ≤ 0.368 ^ 3
  --> b : (2 * w / 3) ^ 3 * rexp (-(↑3 * (2 * w / 3))) ≤ 0.368 ^ 3
  --> c : (w / 2) ^ 4 * rexp (-(↑4 * (w / 2))) ≤ 0.368 ^ 4
  rw [show ((3:ℕ):ℝ)*(w/3)=w by push_cast; ring] at a
  --> a : (w / 3) ^ 3 * rexp (-w) ≤ 0.368 ^ 3
  rw [show -(((3:ℕ):ℝ)*(2*w/3))= -w+ -w by push_cast; ring,exp_add] at b
  --> b : (2 * w / 3) ^ 3 * (rexp (-w) * rexp (-w)) ≤ 0.368 ^ 3
  rw [show -(((4:ℕ):ℝ)*(w/2))= -w+ -w by push_cast; ring,exp_add] at c
  --> c : (w / 2) ^ 4 * (rexp (-w) * rexp (-w)) ≤ 0.368 ^ 4
  refine ⟨by positivity,by rw [exp_neg,mul_inv_le_iff₀ (exp_pos _)]; linarith [add_one_le_exp w],?_,?_⟩
  --> ⊢ (2.5 * (w ^ 3 * rexp (-w))) ^ 2 ≤ 11.5
  · exact (pow_le_pow_left₀ (b:=3.39) (by positivity) (by linarith) 2).trans (by norm_num)
  --> ⊢ ((1 + w) * rexp (-w) * (2.5 * (w ^ 3 * rexp (-w)))) ^ 2 ≤ 1.35
  · exact (pow_le_pow_left₀ (b:=1.16) (by positivity) (by linarith) 2).trans (by norm_num)
lemma f0l (a b) : |f0 a-f0 b| ≤ |a-b| := by
  simpa using convex_univ.norm_image_sub_le_of_norm_hasDerivWithin_le (C:=1) (fun z _ => (df0 z).hasDerivWithinAt) (fun z _ => (abs_of_nonneg (fb z).1).trans_le (fb z).2.1) (x:=b) (y:=a) trivial trivial
lemma f0n {z} (h : z ≤ 0) : f0 z = 0 := by rw [f0,expNegInvGlue.zero_of_nonpos (by linarith),mul_zero]
lemma f0p {z} (h : 0<z) : f0 z = z*exp (-(0.4/z)) := by rw [f0,expNegInvGlue,if_neg (by linarith)]; /-> ⊢ z * rexp (-(2.5 * z)⁻¹) = z * rexp (-(0.4 / z)) -/ ring_nf
def mv (g : ℝ → ℝ) (x : Space) : Space := x+(g (x 2)-x 2) • ev 2
lemma mv_a (g x k) : mv g x k = if k = 2 then g (x 2) else x k := by split_ifs with h <;> simp [mv,ev,h]
def MV (g : ℝ → ℝ) (x : Cfg) : Cfg := fun i => mv g (x i)
def zL (i : Fin 16) : Cfg →L[ℝ] ℝ := (EuclideanSpace.proj 2).comp (ContinuousLinearMap.proj i : Cfg →L[ℝ] Space)
@[simp] lemma zL_a (i x) : zL i x = x i 2 := rfl
lemma MVs {g} (h : ContDiff ℝ (⊤:ℕ∞) g) : ContDiff ℝ (⊤:ℕ∞) (MV g) := contDiff_pi.2 fun i => (contDiff_apply ℝ Space i).add (((h.comp (zL i).contDiff).sub (zL i).contDiff).smul contDiff_const)
lemma MVi {g h : ℝ → ℝ} (e : ∀ z, g (h z) = z) (x) : MV g (MV h x) = x := by ext i k; /-> i : Fin 16;  k : Fin 3  ⊢ (MV g (MV h x) i).ofLp k = (x i).ofLp k -/ by_cases n : k=2 <;> simp [MV,mv_a,e,n]
def ph (σ z : ℝ) : ℝ := z+σ*f0 z
def kd (σ a b c : ℝ) : ℝ := ((a-σ*b/(1+σ*c))/(1+σ*c))^2
lemma small {σ c : ℝ} (h : |σ| ≤ 0.03) (k : |c| ≤ 1) : -0.03 ≤ σ*c ∧ σ*c ≤ 0.03 := abs_le.1 (by rw [abs_mul]; /-> ⊢ |σ| * |c| ≤ 3e-2 -/ nlinarith [abs_nonneg σ])
lemma f1a (z) : |f1 z| ≤ 1 := (abs_of_nonneg (fb z).1).trans_le (fb z).2.1
lemma deform {ψ σ} (h : St ψ) (b : |σ| ≤ 0.03) : ∃ χ, St χ ∧ (∀ (w : Cfg → ℝ) v, HI (fun x => χ x^2*w x) v → HI (fun x => ψ x^2*w (MV (ph σ) x)) v) ∧
    ∀ p k, HI (fun x => if k = 2 then kd σ (dP p k ψ x) (ψ x*f2 (x p 2)/2) (f1 (x p 2)) else dP p k ψ x^2) (∫ x, dP p k χ x^2) := by
  have Jb (z) := (small b (f1a z)).1
  --> Jb : ∀ (z : ℝ), -3e-2 ≤ σ * f1 z
  have Jp (z) : 0<1+σ*f1 z := by linarith [Jb z]
  have d (z) : HasDerivAt (ph σ) (1+σ*f1 z) z := (hasDerivAt_id z).add ((df0 z).const_mul σ)
  have s : ContDiff ℝ (⊤:ℕ∞) (ph σ) := contDiff_id.add (contDiff_const.mul f0s)
  have su : Function.Surjective (ph σ) := fun y => by
    --> y : ℝ  ⊢ ∃ a, ph σ a = y
    have := f0l (2*|y|) 0; rw [f0n le_rfl] at this; simp at this
    --> this : |f0 (2 * |y|)| ≤ 2 * |y|
    refine intermediate_value_univ (-|y|) (2*|y|) s.continuous ⟨by simp [ph,f0n,neg_abs_le],?_⟩
    --> ⊢ y ≤ ph σ (2 * |y|)
    have := neg_abs_le (σ*f0 (2*|y|)); rw [abs_mul] at this; unfold ph; /-> this : -(|σ| * |f0 (2 * |y|)|) ≤ σ * f0 (2 * |y|)  ⊢ y ≤ 2 * |y| + σ * f0 (2 * |y|) -/ nlinarith [le_abs_self y,abs_nonneg σ,abs_nonneg y]
  let e := ((strictMono_of_hasDerivAt_pos d Jp).orderIsoOfSurjective _ su).toHomeomorph
  have s' := e.contDiff_symm_deriv (fun z => (Jp z).ne') d s
  --> s' : ContDiff ℝ ↑⊤ ⇑e.symm
  obtain ⟨g,s',g1,g2⟩ : ∃ g : ℝ → ℝ, ContDiff ℝ (⊤:ℕ∞) g ∧ (∀ x, MV g (MV (ph σ) x) = x) ∧ ∀ x, MV (ph σ) (MV g x) = x := ⟨_,s',MVi e.left_inv,MVi e.right_inv⟩
  let H : Cfg ≃ₜ Cfg := ⟨⟨MV (ph σ),MV g,g1,g2⟩,(MVs s).continuous,(MVs s').continuous⟩
  let L (x : Cfg) : Cfg →L[ℝ] Cfg := .pi fun i => .proj i+((1+σ*f1 (x i 2)) • zL i-zL i).smulRight (ev 2)
  have dL (x) : HasFDerivAt (MV (ph σ)) (L x) x := hasFDerivAt_pi.2 fun i => (hasFDerivAt_apply i x).add ((((d _).comp_hasFDerivAt x (zL i).hasFDerivAt).sub (zL i).hasFDerivAt).smul_const (ev 2))
  have Le (x p k) : L x (Pi.single p (ev k)) = (if k=2 then 1+σ*f1 (x p 2) else 1) • (Pi.single p (ev k) : Cfg) := by
    funext i; rw [Pi.smul_apply]; by_cases n : i=p
    --> i : Fin 16;  n : i = p
    --> ⊢ (L x) (Pi.single p (ev k)) i = (if k = 2 then 1 + σ * f1 ((x p).ofLp 2) else 1) • Pi.single p (ev k) i
    · subst n; ext j; /-> j : Fin 3  ⊢ ((L x) (Pi.single i (ev k)) i).ofLp j = ((if k = 2 then 1 + σ * f1 ((x i).ofLp 2) else 1) • Pi.single i (ev k) i).ofLp j -/ fin_cases k <;> fin_cases j <;> simp [L,ev]
    --> i : Fin 16;  n : ¬i = p
    --> ⊢ (L x) (Pi.single p (ev k)) i = (if k = 2 then 1 + σ * f1 ((x p).ofLp 2) else 1) • Pi.single p (ev k) i
    · simp [L,n]
  have det (x) : (L x).det = ∏ i, (1+σ*f1 (x i 2)) := by
    let B := Pi.basis fun _ : Fin 16 => (EuclideanSpace.basisFun (Fin 3) ℝ).toBasis
    have e (j) : B j = Pi.single j.1 (ev j.2) := by simp [B,ev]
    rw [ContinuousLinearMap.det,← LinearMap.det_toMatrix B,show LinearMap.toMatrix B B (L x) = .diagonal fun j => if j.2=2 then 1+σ*f1 (x j.1 2) else 1 from ?_,Matrix.det_diagonal,Fintype.prod_sigma]
    --> ⊢ (∏ x_1, ∏ y, if ⟨x_1, y⟩.snd = 2 then 1 + σ * f1 ((x ⟨x_1, y⟩.fst).ofLp 2) else 1) = ∏ i, (1 + σ * f1 ((x i).ofLp 2))
    · simp
    --> ⊢ (LinearMap.toMatrix B B) ↑(L x) = Matrix.diagonal fun j => if j.snd = 2 then 1 + σ * f1 ((x j.fst).ofLp 2) else 1
    ext i j; rw [LinearMap.toMatrix_apply,ContinuousLinearMap.coe_coe,e,Le,← e,map_smul,B.repr_self,Finsupp.smul_apply]
    --> i j : (_ : Fin 16) × Fin 3
    --> ⊢ (if j.snd = 2 then 1 + σ * f1 ((x j.fst).ofLp 2) else 1) • (fun₀ | j => 1) i = Matrix.diagonal (fun j => …) i j
    by_cases n : i=j <;> simp [n]
  let R (x : Cfg) := exp (-1/2*∑ i, log (1+σ*f1 (x i 2)))
  have Rs : ContDiff ℝ (⊤:ℕ∞) R := (contDiff_const.mul (ContDiff.sum fun i _ => (contDiff_const.add (contDiff_const.mul (f1s.comp (zL i).contDiff))).log fun _ => (Jp _).ne')).exp
  have Rd (x) : HasFDerivAt R _ x := ((HasFDerivAt.fun_sum (u:=univ) fun i _ => ((((df1 _).const_mul σ).const_add 1).log (Jp _).ne').comp_hasFDerivAt x (zL i).hasFDerivAt).const_mul (-1/2)).exp
  --> Rd : ∀ (x : Cfg), HasFDerivAt R (rexp (-1 / 2 * ∑ i, ((fun y => log (1 + σ * f1 y)) ∘ ⇑(zL i)) x) • (-1 / 2) • ∑ i, (σ * f2 ((zL i) x) / (1 + σ * f1 ((zL i) x))) • zL i) x
  have R2 (x) : |(L x).det| * R x^2 = 1 := by
    rw [det,← exp_log (prod_pos fun _ _ => Jp _),log_prod fun _ _ => (Jp _).ne',abs_exp,sq,← exp_add,← exp_add,exp_eq_one_iff]; /-> ⊢ ∑ i, log (1 + σ * f1 ((x i).ofLp 2)) + (-1 / 2 * ∑ i, log (1 + σ * f1 ((x i).ofLp 2)) + -1 / 2 * ∑ i, log (1 + σ * f1 ((x i).ofLp 2))) = 0 -/ ring
  have CV {F G : Cfg → ℝ} {v} (i : HI F v) (e : ∀ x, F (MV (ph σ) x) = R x^2*G x) : HI G v := by
    have a := integral_image_eq_integral_abs_det_fderiv_smul volume .univ (fun x _ => (dL x).hasFDerivWithinAt) H.injective.injOn F
    --> a : ∫ (x : Cfg) in MV (ph σ) '' Set.univ, F x = ∫ (x : Cfg) in Set.univ, |(L x).det| • F (MV (ph σ) x)
    have b := integrableOn_image_iff_integrableOn_abs_det_fderiv_smul volume .univ (fun x _ => (dL x).hasFDerivWithinAt) H.injective.injOn F
    --> b : IntegrableOn F (MV (ph σ) '' Set.univ) volume ↔ IntegrableOn (fun x => |(L x).det| • F (MV (ph σ) x)) Set.univ volume
    simp only [Set.image_univ_of_surjective (f:=MV (ph σ)) H.surjective,e,smul_eq_mul,← mul_assoc,R2,one_mul,IntegrableOn,Measure.restrict_univ] at a b
    --> a : ∫ (x : Cfg), F x = ∫ (x : Cfg), G x;  b : Integrable F volume ↔ Integrable (fun x => G x) volume
    exact ⟨b.1 i.i,a ▸ i.e⟩
  let χ (y) := R (MV g y)*ψ (MV g y)
  have S : Sm χ := ⟨(Rs.mul h.s.s).comp (MVs s'),(h.s.c.comp_homeomorph H.symm).mul_left⟩
  have χe (x) : χ (MV (ph σ) x) = R x*ψ x := by simp only [χ,g1]
  have N := (bi_sq (.cs S.s.continuous S.c))
  --> N : HI (fun x => χ x ^ 2) (ip χ χ)
  refine ⟨χ,⟨S,fun i j n e x => ?_,N.cg (fun _ => rfl) (h.n.e.symm.trans (CV N fun x => by rw [χe,mul_pow]).e)⟩,fun w v i => CV i fun x => by rw [χe]; ring,fun p k => CV (bi_sq (S.dp p k)).i.hi fun x => ?_⟩
  --> s'✝ : ContDiff ℝ ↑⊤ ⇑e✝.symm;  i j : Fin 16;  n : i ≠ j;  e : ↑i < 8 ↔ ↑j < 8;  x : Fin 16 → Space
  --> ⊢ χ (x ∘ ⇑(Equiv.swap i j)) = -χ x
  · refine (congrArg₂ (·*·) (?_ : _ = R (MV g x)) (h.p i j n e (MV g x))).trans (mul_neg _ _)
    --> ⊢ R (MV g (x ∘ ⇑(Equiv.swap i j))) = R (MV g x)
    exact congrArg (fun r => exp (-1/2*r)) (Equiv.sum_comp (Equiv.swap i j) fun i => log (1+σ*f1 (MV g x i 2)))
  --> p : Fin 16;  k : Fin 3;  x : Cfg  ⊢ dP p k χ (MV (ph σ) x) ^ 2 = R x ^ 2 * …
  · have a := (S.df _).hasFDerivAt.comp x (dL x); simp only [Function.comp_def,χe] at a
    --> a : HasFDerivAt (fun x => R x * ψ x) (fderiv ℝ χ (MV (ph σ) x) ∘SL L x) x
    have r : dP p k R x = if k=2 then -R x*σ*f2 (x p 2)/2/(1+σ*f1 (x p 2)) else 0 := by
      rw [dP,(Rd x).fderiv]; simp only [ContinuousLinearMap.smul_apply,ContinuousLinearMap.sum_apply]; conv_lhs => rhs; rhs; rw [Fintype.sum_eq_single p fun i n => by simp [n]]
      --> ⊢ rexp (-1 / 2 * ∑ i, ((fun y => log (1 + σ * f1 y)) ∘ ⇑(zL i)) x) • (-1 / 2) • (σ * f2 ((zL p) x) / (1 + σ * f1 ((zL p) x))) • (zL p) (Pi.single p (ev k)) = …
      fin_cases k <;> simp [ev,R]; /-> ⊢ rexp (-1 / 2 * ∑ i, log (1 + σ * f1 ((x i).ofLp 2))) * (-1 / 2 * (σ * f2 ((x p).ofLp 2) / (1 + σ * f1 ((x p).ofLp 2)))) = -(rexp (-1 / 2 * ∑ x_1, log (1 + σ * f1 ((x x_1).ofLp 2))) * σ * f2 ((x p).ofLp 2)) / 2 / (1 + σ * f1 ((x p).ofLp 2)) -/ ring
    have := DFunLike.congr_fun (a.unique ((Rd x).differentiableAt.hasFDerivAt.fun_mul (h.s.df x).hasFDerivAt)) (Pi.single p (ev k))
    --> this : (fderiv ℝ χ (MV (ph σ) x) ∘SL L x) (Pi.single p (ev k)) = (R x • fderiv ℝ ψ x + ψ x • fderiv ℝ R x) (Pi.single p (ev k))
    rw [ContinuousLinearMap.comp_apply,Le,map_smul] at this
    --> this : (if k = 2 then 1 + σ * f1 ((x p).ofLp 2) else 1) • (fderiv ℝ χ (MV (ph σ) x)) (Pi.single p (ev k)) = …
    change _*dP p k χ _ = R x*dP p k ψ x+ψ x*dP p k R x at this
    --> this : … * dP p k χ (MV (ph σ) x) = R x * dP p k ψ x + ψ x * dP p k R x
    rw [r] at this; split_ifs at this ⊢
    --> h✝ : k = 2
    --> this : (1 + σ * f1 ((x p).ofLp 2)) * dP p k χ (MV (ph σ) x) = R x * dP p k ψ x + ψ x * (-R x * σ * f2 ((x p).ofLp 2) / 2 / (1 + σ * f1 ((x p).ofLp 2)))
    --> ⊢ dP p k χ (MV (ph σ) x) ^ 2 = R x ^ 2 * kd σ (dP p k ψ x) (ψ x * f2 ((x p).ofLp 2) / 2) (f1 ((x p).ofLp 2))
    · rw [← mul_div_cancel_left₀ (dP p k χ _) (Jp (x p 2)).ne',this,kd]; /-> ⊢ ((R x * dP p k ψ x + ψ x * (-R x * σ * f2 ((x p).ofLp 2) / 2 / (1 + σ * f1 ((x p).ofLp 2)))) / (1 + σ * f1 ((x p).ofLp 2))) ^ 2 = R x ^ 2 * ((dP p k ψ x - σ * (ψ x * f2 ((x p).ofLp 2) / 2) / (1 + σ * f1 ((x p).ofLp 2))) / (1 + σ * f1 ((x p).ofLp 2))) ^ 2 -/ ring
    --> h✝ : ¬k = 2;  this : 1 * dP p k χ (MV (ph σ) x) = R x * dP p k ψ x + ψ x * 0
    --> ⊢ dP p k χ (MV (ph σ) x) ^ 2 = R x ^ 2 * dP p k ψ x ^ 2
    · rw [one_mul] at this; rw [this]; /-> this : dP p k χ (MV (ph σ) x) = R x * dP p k ψ x + ψ x * 0  ⊢ (R x * dP p k ψ x + ψ x * 0) ^ 2 = R x ^ 2 * dP p k ψ x ^ 2 -/ ring
lemma kd_le {σ c : ℝ} (h : |σ| ≤ 0.03) (k : |c| ≤ 1) (a b) : kd σ a b c ≤ a^2-2*σ*(c*a^2+a*b)+σ^2*(3.85*a^2+1.14*b^2+14.7*(c*b)^2) := by
  obtain ⟨l,u⟩ := small h k
  --> l : -3e-2 ≤ σ * c;  u : σ * c ≤ 3e-2
  have p : 0<1+σ*c := by linarith
  have e := inv_mul_cancel₀ p.ne'; have q0 := inv_pos.2 p
  --> e : (1 + σ * c)⁻¹ * (1 + σ * c) = 1;  q0 : 0 < (1 + σ * c)⁻¹
  simp only [kd,div_eq_mul_inv]; generalize (1+σ*c)⁻¹ = q at *
  --> q : ℝ;  e : q * (1 + σ * c) = 1;  q0 : 0 < q  ⊢ ((a - σ * b * q) * q) ^ 2 ≤ …
  have q1 : q ≤ 1.031 := by nlinarith
  have c2 : c^2 ≤ 1 := by simpa
  have A : c^2*(2*q+q^2) ≤ 1*(2*1.031+1.031^2) := by gcongr
  have B : (q+q^2+q^3)^2 ≤ (1.031+1.031^2+1.031^3)^2 := by gcongr
  have C : q^4 ≤ 1.031^4 := by gcongr
  linear_combination (σ*a)^2*A+(σ*c*b)^2*(10/7)*B+(σ*b)^2*C+10/7*sq_nonneg (σ*(0.7*a-(q+q^2+q^3)*c*b))+(a^2*(q+1-σ*c*(2+q))-2*σ*a*b*(1+q+q^2))*e+(3.15-(2*1.031+1.031^2))*sq_nonneg (σ*a)+(1.14-1.031^4)*sq_nonneg (σ*b)+(14.7-10/7*(1.031+1.031^2+1.031^3)^2)*sq_nonneg (σ*c*b)
lemma cd_le (x y : Space) : ∃ L, ∀ σ, |σ| ≤ 0.03 → ‖x-y‖⁻¹*(1-σ*L-σ^2/2) ≤ ‖mv (ph σ) x-mv (ph σ) y‖⁻¹ ∧ ‖mv (ph σ) x-mv (ph σ) y‖⁻¹ ≤ ‖x-y‖⁻¹*(1-σ*L+1.04*σ^2) := by
  by_cases n : x=y; /-> n : x = y -/ simp [n]
  --> n : ¬x = y
  have p : 0<‖x-y‖ := norm_pos_iff.2 (sub_ne_zero.2 n)
  have a : |x 2-y 2| ≤ ‖x-y‖ := PiLp.norm_apply_le (x-y) 2
  have e (σ) : ‖mv (ph σ) x-mv (ph σ) y‖^2 = ‖x-y‖^2+2*σ*(x 2-y 2)*(f0 (x 2)-f0 (y 2))+σ^2*(f0 (x 2)-f0 (y 2))^2 := by simp [nsq,mv_a,ph]; /-> ⊢ (x.ofLp 0 - y.ofLp 0) ^ 2 + (x.ofLp 1 - y.ofLp 1) ^ 2 + (x.ofLp 2 + σ * f0 (x.ofLp 2) - (y.ofLp 2 + σ * f0 (y.ofLp 2))) ^ 2 = (x.ofLp 0 - y.ofLp 0) ^ 2 + (x.ofLp 1 - y.ofLp 1) ^ 2 + (x.ofLp 2 - y.ofLp 2) ^ 2 + … + … -/ ring
  generalize ‖x-y‖ = r at *
  --> r : ℝ;  p : 0 < r;  a : |x.ofLp 2 - y.ofLp 2| ≤ r
  --> e : ∀ (σ : ℝ), ‖mv (ph σ) x - mv (ph σ) y‖ ^ 2 = r ^ 2 + … + …
  --> ⊢ ∃ L, ∀ (σ : ℝ), |σ| ≤ 3e-2 → r⁻¹ * (1 - σ * L - σ ^ 2 / 2) ≤ ‖mv (ph σ) x - mv (ph σ) y‖⁻¹ ∧ ‖mv (ph σ) x - mv (ph σ) y‖⁻¹ ≤ r⁻¹ * (1 - σ * L + 1.04 * σ ^ 2)
  have E {z : ℝ} (h : |z| ≤ r) : ∃ c, |c| ≤ 1 ∧ z=c*r := ⟨z/r,by rwa [abs_div,abs_of_pos p,div_le_one p],by field_simp⟩
  obtain ⟨c,c1,ec⟩ := E a; obtain ⟨g,g1,eg⟩ := E ((f0l _ _).trans a)
  --> c : ℝ;  c1 : |c| ≤ 1;  ec : x.ofLp 2 - y.ofLp 2 = c * r;  g : ℝ;  g1 : |g| ≤ 1
  --> eg : f0 (x.ofLp 2) - f0 (y.ofLp 2) = g * r
  refine ⟨c*g,fun σ h => ?_⟩
  --> σ : ℝ;  h : |σ| ≤ 3e-2
  --> ⊢ r⁻¹ * (1 - σ * (c * g) - σ ^ 2 / 2) ≤ ‖mv (ph σ) x - mv (ph σ) y‖⁻¹ ∧ ‖mv (ph σ) x - mv (ph σ) y‖⁻¹ ≤ r⁻¹ * (1 - σ * (c * g) + 1.04 * σ ^ 2)
  have cg : |c*g| ≤ 1 := by rw [abs_mul]; /-> ⊢ |c| * |g| ≤ 1 -/ exact mul_le_one₀ c1 (abs_nonneg _) g1
  obtain ⟨l,u⟩ := small h cg
  --> l : -3e-2 ≤ σ * (c * g);  u : σ * (c * g) ≤ 3e-2
  obtain ⟨q,q0,eq⟩ : ∃ q ≥ 0, ‖mv (ph σ) x-mv (ph σ) y‖=r*q := ⟨_,div_nonneg (norm_nonneg _) p.le,(mul_div_cancel₀ _ p.ne').symm⟩
  have e : q^2=1+2*σ*(c*g)+σ^2*g^2 := mul_left_cancel₀ (pow_pos p 2).ne' (by rw [← mul_pow,← eq,e,ec,eg]; /-> ⊢ r ^ 2 + 2 * σ * (c * r) * (g * r) + σ ^ 2 * (g * r) ^ 2 = r ^ 2 * (1 + 2 * σ * (c * g) + σ ^ 2 * g ^ 2) -/ ring)
  rw [← sq_le_one_iff_abs_le_one] at c1 g1 cg
  --> c1 : c ^ 2 ≤ 1;  g1 : g ^ 2 ≤ 1;  cg : (c * g) ^ 2 ≤ 1
  have k : 1+σ*(c*g) ≤ q := le_of_sq_le_sq (by linear_combination (σ*g)^2*c1-e) q0
  have qp : 0<q := by linarith
  rw [eq,mul_inv]; constructor <;> refine mul_le_mul_of_nonneg_left ?_ (by positivity)
  --> ⊢ 1 - σ * (c * g) - σ ^ 2 / 2 ≤ q⁻¹
  · rw [← one_div,le_div_iff₀ qp]; /-> ⊢ (1 - σ * (c * g) - σ ^ 2 / 2) * q ≤ 1 -/ linear_combination q/2*e+q*σ^2/2*g1+(q+2)/2*sq_nonneg (q-1)
  --> ⊢ q⁻¹ ≤ 1 - σ * (c * g) + 1.04 * σ ^ 2
  · refine (inv_anti₀ (by linarith) k).trans ?_
    --> ⊢ (1 + σ * (c * g))⁻¹ ≤ 1 - σ * (c * g) + 1.04 * σ ^ 2
    rw [inv_le_iff_one_le_mul₀ (by linarith)]; /-> ⊢ 1 ≤ (1 - σ * (c * g) + 1.04 * σ ^ 2) * (1 + σ * (c * g)) -/ nlinarith only [mul_le_mul_of_nonneg_left cg (sq_nonneg σ),mul_le_mul_of_nonneg_left l (sq_nonneg σ),sq_nonneg σ]
lemma Zc_nn (a) : 0 ≤ Zc a := by unfold Zc; /-> ⊢ 0 ≤ if a = 0 then 8 else if a = 2 then 1 else 4 -/ positivity
lemma semi {ψ} {σ ρ l m τ β ζ t v : ℝ} (h : St ψ) (hσ : |σ| ≤ 0.03) (hρ : |ρ| ≤ 0.03) (hl : 0 ≤ l) (hm : 0 ≤ m) (e : l+m=1) (z : l*σ+m*ρ=0) (hv : l*σ^2+m*ρ^2 ≤ v) (hτ : 0 ≤ τ) (hβ : 0 ≤ β) (hζ : 0 ≤ ζ) :
    ∃ χ ξ, St χ ∧ St ξ ∧ l*En τ β ζ (ph σ t) χ+m*En τ β ζ (ph ρ t) ξ ≤ En (τ*(1+3.85*v)) (β*(1+1.04*v)) (ζ*(1-v/2)) t ψ+67*τ*v := by
  obtain ⟨χ,a,a1,a2⟩ := deform h hσ; obtain ⟨ξ,b,b1,b2⟩ := deform h hρ
  --> χ : Cfg → ℝ;  a : St χ
  --> a1 : ∀ (w : Cfg → ℝ) (v : ℝ), HI (fun x => χ x ^ 2 * w x) v → HI (fun x => ψ x ^ 2 * w (MV (ph σ) x)) v
  --> a2 : ∀ (p : Fin 16) (k : Fin 3), HI (fun x => if k = 2 then kd σ (dP p k ψ x) (ψ x * f2 ((x p).ofLp 2) / 2) (f1 ((x p).ofLp 2)) else dP p k ψ x ^ 2) (∫ (x : Cfg), dP p k χ x ^ 2)
  --> ξ : Cfg → ℝ;  b : St ξ
  --> b1 : ∀ (w : Cfg → ℝ) (v : ℝ), HI (fun x => ξ x ^ 2 * w x) v → HI (fun x => ψ x ^ 2 * w (MV (ph ρ) x)) v
  --> b2 : ∀ (p : Fin 16) (k : Fin 3), HI (fun x => if k = 2 then kd ρ (dP p k ψ x) (ψ x * f2 ((x p).ofLp 2) / 2) (f1 ((x p).ofLp 2)) else dP p k ψ x ^ 2) (∫ (x : Cfg), dP p k ξ x ^ 2)
  refine ⟨χ,ξ,a,b,?_⟩
  --> ⊢ l * En τ β ζ (ph σ t) χ + m * En τ β ζ (ph ρ t) ξ ≤ En (τ * (1 + 3.85 * v)) (β * (1 + 1.04 * v)) (ζ * (1 - v / 2)) t ψ + 67 * τ * v
  have v0 : 0 ≤ v := le_trans (by positivity) hv
  have A (p k) := (((a2 p k).mul l).add ((b2 p k).mul m)).le (((bi_sq (h.s.dp p k)).i.hi.mul (1+3.85*v)).add (h.n.mul (if k=2 then 67/8*v else 0))) fun x => by
    --> p : Fin 16;  k : Fin 3;  x : Cfg
    --> ⊢ ((l * if k = 2 then kd σ (dP p k ψ x) (ψ x * f2 ((x p).ofLp 2) / 2) (f1 ((x p).ofLp 2)) else dP p k ψ x ^ 2) + m * if k = 2 then kd ρ (dP p k ψ x) (ψ x * f2 ((x p).ofLp 2) / 2) (f1 ((x p).ofLp 2)) else dP p k ψ x ^ 2) ≤ (1 + 3.85 * v) * dP p k ψ x ^ 2 + (if k = 2 then 67 / 8 * v else 0) * ψ x ^ 2
    generalize dP p k ψ x = d; split_ifs
    --> d : ℝ;  h✝ : k = 2
    --> ⊢ l * kd σ d (ψ x * f2 ((x p).ofLp 2) / 2) (f1 ((x p).ofLp 2)) + m * kd ρ d (ψ x * f2 ((x p).ofLp 2) / 2) (f1 ((x p).ofLp 2)) ≤ (1 + 3.85 * v) * d ^ 2 + 67 / 8 * v * ψ x ^ 2
    · have K {σ} (s) : kd σ d (ψ x*f2 (x p 2)/2) (f1 (x p 2)) ≤ d^2-2*σ*(f1 (x p 2)*d^2+d*(ψ x*f2 (x p 2)/2))+σ^2*(3.85*d^2+67/8*ψ x^2) :=
        (kd_le s (f1a _) _ _).trans (add_le_add le_rfl (mul_le_mul_of_nonneg_left (by nlinarith only [(fb (x p 2)).2.2.1,(fb (x p 2)).2.2.2,sq_nonneg (ψ x)]) (sq_nonneg _)))
      linear_combination l*K hσ+m*K hρ+d^2*e-2*(f1 (x p 2)*d^2+d*(ψ x*f2 (x p 2)/2))*z+(3.85*d^2+67/8*ψ x^2)*hv
    --> d : ℝ;  h✝ : ¬k = 2  ⊢ l * d ^ 2 + m * d ^ 2 ≤ (1 + 3.85 * v) * d ^ 2 + 0 * ψ x ^ 2
    · linear_combination d^2*e+3.85*d^2*v0
  --> A : ∀ (p : Fin 16) (k : Fin 3), (l * ∫ (x : Cfg), dP p k χ x ^ 2) + m * ∫ (x : Cfg), dP p k ξ x ^ 2 ≤ ((1 + 3.85 * v) * ∫ (x : Cfg), dP p k ψ x ^ 2) + (if k = 2 then 67 / 8 * v else 0) * 1
  have B (p q) := (((a1 _ _ (a.s.ee p q)).mul l).add ((b1 _ _ (b.s.ee p q)).mul m)).le ((h.s.ee p q).mul (1+1.04*v)) fun x => by
    --> p q : Fin 16;  x : Cfg
    --> ⊢ l * (ψ x ^ 2 * ‖MV (ph σ) x p - MV (ph σ) x q‖⁻¹) + m * (ψ x ^ 2 * ‖MV (ph ρ) x p - MV (ph ρ) x q‖⁻¹) ≤ (1 + 1.04 * v) * (ψ x ^ 2 * ‖x p - x q‖⁻¹)
    obtain ⟨L,k⟩ := cd_le (x p) (x q); unfold MV
    --> L : ℝ
    --> k : ∀ (σ : ℝ), |σ| ≤ 3e-2 → ‖x p - x q‖⁻¹ * (1 - σ * L - σ ^ 2 / 2) ≤ ‖mv (ph σ) (x p) - mv (ph σ) (x q)‖⁻¹ ∧ ‖mv (ph σ) (x p) - mv (ph σ) (x q)‖⁻¹ ≤ ‖x p - x q‖⁻¹ * (1 - σ * L + 1.04 * σ ^ 2)
    --> ⊢ l * (ψ x ^ 2 * ‖mv (ph σ) (x p) - mv (ph σ) (x q)‖⁻¹) + m * (ψ x ^ 2 * ‖mv (ph ρ) (x p) - mv (ph ρ) (x q)‖⁻¹) ≤ …
    linear_combination l*ψ x^2*(k σ hσ).2+m*ψ x^2*(k ρ hρ).2+ψ x^2*‖x p-x q‖⁻¹*(e-L*z+1.04*hv)
  --> B : ∀ (p q : Fin 16), ((l * vP χ fun x => ‖x p - x q‖⁻¹) + m * vP ξ fun x => ‖x p - x q‖⁻¹) ≤ (1 + 1.04 * v) * vP ψ fun x => ‖x p - x q‖⁻¹
  have R (σ n) : Rn (ph σ t) n = mv (ph σ) (Rn t n) := by
    ext k; fin_cases k <;> simp [Rn,mv_a]; unfold zc; /-> ⊢ (if n = 0 then 0 else if n = 1 then -2.811 else if n = 2 then -5.284 else ph σ t) = ph σ (if n = 0 then 0 else if n = 1 then -2.811 else if n = 2 then -5.284 else t) -/ split_ifs <;> first | rfl | (rw [ph,f0n] <;> norm_num)
  have C (p n) := ((h.s.en p (Rn t n)).mul (1-v/2)).le (((a1 _ _ (a.s.en p (Rn (ph σ t) n))).mul l).add ((b1 _ _ (b.s.en p (Rn (ph ρ t) n))).mul m)) fun x => by
    --> p : Fin 16;  n : ℕ;  x : Cfg
    --> ⊢ (1 - v / 2) * (ψ x ^ 2 * ‖x p - Rn t n‖⁻¹) ≤ l * (ψ x ^ 2 * ‖MV (ph σ) x p - Rn (ph σ t) n‖⁻¹) + m * (ψ x ^ 2 * ‖MV (ph ρ) x p - Rn (ph ρ t) n‖⁻¹)
    obtain ⟨L,k⟩ := cd_le (x p) (Rn t n); simp only [MV,R]
    --> L : ℝ
    --> k : ∀ (σ : ℝ), |σ| ≤ 3e-2 → ‖x p - Rn t n‖⁻¹ * (1 - σ * L - σ ^ 2 / 2) ≤ ‖mv (ph σ) (x p) - mv (ph σ) (Rn t n)‖⁻¹ ∧ ‖mv (ph σ) (x p) - mv (ph σ) (Rn t n)‖⁻¹ ≤ ‖x p - Rn t n‖⁻¹ * (1 - σ * L + 1.04 * σ ^ 2)
    --> ⊢ … ≤ l * (ψ x ^ 2 * ‖mv (ph σ) (x p) - mv (ph σ) (Rn t n)‖⁻¹) + m * (ψ x ^ 2 * ‖mv (ph ρ) (x p) - mv (ph ρ) (Rn t n)‖⁻¹)
    linear_combination l*ψ x^2*(k σ hσ).1+m*ψ x^2*(k ρ hρ).1+ψ x^2*‖x p-Rn t n‖⁻¹*(-e+L*z+hv/2)
  --> C : ∀ (p : Fin 16) (n : ℕ), ((1 - v / 2) * vP ψ fun x => ‖x p - Rn t n‖⁻¹) ≤ (l * vP χ fun x => ‖x p - Rn (ph σ t) n‖⁻¹) + m * vP ξ fun x => ‖x p - Rn (ph ρ t) n‖⁻¹
  have A := sum_le_sum (s:=univ) fun p _ => sum_le_sum (s:=univ) fun k _ => A p k
  --> A : ∑ i, ∑ i_1, ((l * ∫ (x : Cfg), dP i i_1 χ x ^ 2) + m * ∫ (x : Cfg), dP i i_1 ξ x ^ 2) ≤ ∑ i, ∑ i_1, (((1 + 3.85 * v) * ∫ (x : Cfg), dP i i_1 ψ x ^ 2) + (if i_1 = 2 then 67 / 8 * v else 0) * 1)
  have B := sum_le_sum (s:=univ) fun p _ => sum_le_sum (s:=univ) fun k _ => B p k
  --> B : ∑ i, ∑ i_1, ((l * vP χ fun x => ‖x i - x i_1‖⁻¹) + m * vP ξ fun x => ‖x i - x i_1‖⁻¹) ≤ ∑ i, ∑ i_1, (1 + 1.04 * v) * vP ψ fun x => ‖x i - x i_1‖⁻¹
  have C := sum_le_sum (s:=univ) fun p _ => sum_le_sum (s:=range 4) fun k _ => mul_le_mul_of_nonneg_left (C p k) (Zc_nn k)
  --> C : ∑ i, ∑ i_1 ∈ range 4, Zc i_1 * ((1 - v / 2) * vP ψ fun x => ‖x i - Rn t i_1‖⁻¹) ≤ ∑ i, ∑ i_1 ∈ range 4, Zc i_1 * ((l * vP χ fun x => ‖x i - Rn (ph σ t) i_1‖⁻¹) + m * vP ξ fun x => ‖x i - Rn (ph ρ t) i_1‖⁻¹)
  simp [sum_add_distrib,← mul_sum,mul_add (Zc _),mul_left_comm (Zc _)] at A B C
  --> A : (l * ∑ i, ∑ i_1, ∫ (x : Cfg), dP i i_1 χ x ^ 2) + m * ∑ i, ∑ i_1, ∫ (x : Cfg), dP i i_1 ξ x ^ 2 ≤ ((1 + 3.85 * v) * ∑ i, ∑ i_1, ∫ (x : Cfg), dP i i_1 ψ x ^ 2) + 16 * (67 / 8 * v)
  --> B : ((l * ∑ i, ∑ i_1, vP χ fun x => ‖x i - x i_1‖⁻¹) + m * ∑ i, ∑ i_1, vP ξ fun x => ‖x i - x i_1‖⁻¹) ≤ (1 + 1.04 * v) * ∑ i, ∑ i_1, vP ψ fun x => ‖x i - x i_1‖⁻¹
  --> C : ((1 - v / 2) * ∑ i, ∑ i_1 ∈ range 4, Zc i_1 * vP ψ fun x => ‖x i - Rn t i_1‖⁻¹) ≤ (l * ∑ i, ∑ i_1 ∈ range 4, Zc i_1 * …) + m * ∑ i, ∑ i_1 ∈ range 4, Zc i_1 * …
  simp only [En,KT,kP,Vee,Ven,← mul_sum]; linear_combination τ/2*A+β/2*B+ζ*C
def nucl (t : ℝ) : ℝ := nuclearRepulsion (still ++ shifted t moving)
def Eel (t : ℝ) : ℝ := ⨅ ψ : {ψ // St ψ}, En 1 1 1 t ψ.1
lemma nlist (t) : still ++ shifted t moving = [(8,Rn t 0),(4,Rn t 1),(1,Rn t 2),(4,Rn t 3)] := by
  simp [still,shifted,moving,Rn,zc,PT]
lemma en_eq {ψ} (h : St ψ) (t) : (molecule 16 8 (still ++ shifted t moving)).energy ψ = En 1 1 1 t ψ+nucl t := by
  rw [← mul_one (nucl t)]
  --> ⊢ (molecule 16 8 (still ++ shifted t moving)).energy ψ = En 1 1 1 t ψ + nucl t * 1
  refine (((((HI.sum _ fun p => (HI.sum _ fun k => (bi_sq (h.s.dp p k)).i.hi).mul _).mul 1).add (((HI.sum _ fun p => HI.sum _ (h.s.ee p)).mul _).mul 1)).sub ((HI.sum _ (h.s.vn t)).mul 1)).add (h.n.mul _)).eq fun x => ?_
  --> x : Cfg
  --> ⊢ kinetic ….mass ψ x + (molecule 16 8 (still ++ shifted t moving)).potential x * ψ x ^ 2 = 1 * ∑ i, 1 / 2 * ∑ i_1, dP i i_1 ψ x ^ 2 + 1 * (1 / 2 * ∑ i, ∑ i_1, ψ x ^ 2 * ‖x i - x i_1‖⁻¹) - 1 * ∑ i, ψ x ^ 2 * VN t (x i) + nucl t * ψ x ^ 2
  have a : ∑ i, ∑ j ∈ Iio i, 1/‖x i-x j‖ = 1/2*∑ i, ∑ j, ‖x i-x j‖⁻¹ := by
    have (i j : Fin 16) : ‖x i-x j‖⁻¹ = (if j < i then 1/‖x i-x j‖ else 0)+if i<j then 1/‖x j-x i‖ else 0 := by
      rcases lt_trichotomy i j with h|h|h; simp [h,h.not_gt,norm_sub_rev]; simp [h]; /-> h : j < i -/ simp [h,h.not_gt]
    simp only [this,sum_add_distrib]; rw [sum_comm (f:=fun i j => if i<j then _ else _)]; simp only [← sum_filter,filter_gt_eq_Iio]; /-> ⊢ ∑ i, ∑ j < i, 1 / ‖x i - x j‖ = 1 / 2 * (∑ i, ∑ j < i, 1 / ‖x i - x j‖ + ∑ i, ∑ j < i, 1 / ‖x i - x j‖) -/ ring
  have b (y : Space) : ((still ++ shifted t moving).map fun n => n.1/‖y-n.2‖).sum = VN t y := by simp [nlist,VN,sum_range_succ,Zc]; /-> ⊢ 8 / ‖y - Rn t 0‖ + (4 / ‖y - Rn t 1‖ + (‖y - Rn t 2‖⁻¹ + 4 / ‖y - Rn t 3‖)) = 8 * ‖y - Rn t 0‖⁻¹ + 4 * ‖y - Rn t 1‖⁻¹ + ‖y - Rn t 2‖⁻¹ + 4 * ‖y - Rn t 3‖⁻¹ -/ ring
  simp only [molecule,kinetic,coulomb,sum_sub_distrib,a,b,← mul_sum,← sum_div,dP,ev,nucl]; ring
lemma st_iff (l ψ) : (molecule 16 8 l).IsState ψ ↔ St ψ := ⟨fun h => ⟨⟨h.1,h.2.1⟩,h.2.2.1,integrable_of_integral_eq_one h.2.2.2,h.2.2.2⟩,fun h => ⟨h.s.s,h.s.c,h.p,h.n.e⟩⟩
def LB (t e : ℝ) : Prop := ∀ ψ, St ψ → e ≤ En 1 1 1 t ψ
lemma LB.b {t e} (h : LB t e) : BddBelow (Set.range fun ψ : {ψ // St ψ} => En 1 1 1 t ψ.1) := ⟨e,by rintro _ ⟨ψ,rfl⟩; /-> ψ : { ψ // St ψ }  ⊢ e ≤ (fun ψ => En 1 1 1 t ↑ψ) ψ -/ exact h _ ψ.2⟩
lemma LB.E {t e} (h : LB t e) : LB t (Eel t) := fun ψ k => ciInf_le h.b ⟨ψ,k⟩
lemma LB.le [Nonempty {ψ // St ψ}] {t e} (h : LB t e) : e ≤ Eel t := le_ciInf fun ψ => h _ ψ.2
lemma curve_eq [Nonempty {ψ // St ψ}] {t e} (h : LB t e) : curve t = Eel t+nucl t := by
  rw [Eel,ciInf_add h.b,curve,Particles.groundEnergy]; simp only [st_iff]; rw [sInf_image']; /-> ⊢ ⨅ a, (molecule 16 8 (still ++ shifted t moving)).energy ↑a = ⨅ i, En 1 1 1 t ↑i + nucl t -/ exact iInf_congr fun ψ => en_eq ψ.2 t
lemma En_c {ψ} (h : Sm ψ) : Continuous fun t => En 1 1 1 t ψ := by
  have : (volume : Measure Cfg).IsNegInvariant := ⟨(volume_preserving_pi fun _ => Measure.measurePreserving_neg (volume : Measure Space)).map_eq⟩
  have this (p) : Continuous fun c => vP ψ fun x => ‖x p-c‖⁻¹ := by
    have i : LocallyIntegrable fun x : Cfg => ‖x p‖⁻¹ := fun x => by
      --> x : Cfg  ⊢ IntegrableAtFilter (fun x => ‖x p‖⁻¹) (nhds x) volume
      let B : ContDiffBump x := default
      refine ⟨_,B.eventuallyEq_one,((Sm.en ⟨B.contDiff,B.hasCompactSupport⟩ p 0).i.integrableOn).congr_fun (fun y (k : B y = 1) => by simp [k]) (measurableSet_eq_fun B.continuous.measurable measurable_const)⟩
    refine (((h.c.comp_left (g:=(·^2)) (by simp)).continuous_convolution_left (.mul ℝ ℝ) (by exact h.s.continuous.pow 2) i).comp (f:=fun (c : Space) _ => c) (by fun_prop)).congr fun c => ?_
    --> c : Space
    --> ⊢ (MeasureTheory.convolution ((fun x => x ^ 2) ∘ ψ) (fun x => ‖x p‖⁻¹) (ContinuousLinearMap.mul ℝ ℝ) volume ∘ fun c x => c) c = vP ψ fun x => ‖x p - c‖⁻¹
    simp [MeasureTheory.convolution,vP,norm_sub_rev]
  refine continuous_const.sub (continuous_const.mul (continuous_finset_sum _ fun p _ => continuous_finset_sum _ fun a _ => continuous_const.mul ((this p).comp ?_)))
  --> p : Fin 16;  x✝¹ : p ∈ univ;  a : ℕ;  x✝ : a ∈ range 4  ⊢ Continuous fun t => Rn t a
  unfold Rn PT zc; /-> ⊢ Continuous fun t => !₂[0, 0, if a = 0 then 0 else if a = 1 then -2.811 else if a = 2 then -5.284 else t] -/ split_ifs <;> fun_prop
lemma Eel_i [n : Nonempty {ψ // St ψ}] {e} (h : ∀ t ∈ Set.Icc 2.1 3, LB t e) : IntegrableOn Eel (Set.Icc 2.1 3) := by
  have m : Measurable fun t : Set.Icc (2.1:ℝ) 3 => Eel t := (upperSemicontinuous_ciInf (fun t => (h _ t.2).b) fun ψ : {ψ // St ψ} => ((En_c ψ.2.s).comp continuous_subtype_val).upperSemicontinuous).measurable
  have a := ae_restrict_mem (μ:=volume) (measurableSet_Icc (a:=(2.1:ℝ)) (b:=3))
  --> a : ∀ᵐ (x : ℝ) ∂volume.restrict (Set.Icc 2.1 3), x ∈ Set.Icc 2.1 3
  exact integrable_of_le_of_le (aemeasurable_restrict_of_measurable_subtype measurableSet_Icc m).aestronglyMeasurable (a.mono fun t k => (h t k).le) (a.mono fun t k => (h t k).E _ n.some.2) (integrable_const e) (En_c n.some.2.s).integrableOn_Icc
lemma vP_nn (ψ) (f : Cfg → Space) : 0 ≤ vP ψ fun x => ‖f x‖⁻¹ := integral_nonneg fun _ => by positivity
/-- The slightly weakened Hamiltonian that is bounded at the nodes. -/
def NB (t e : ℝ) : Prop := ∀ ψ, St ψ → e ≤ En 0.9997 1.000138 1.00038 t ψ
lemma interp {a b x y l m : ℝ} (p : 0<a) (o : a ≤ b) (w : b-a ≤ 0.025*(a*exp (-(0.4/a)))) (A : NB a x) (B : NB b y) (hl : 0 ≤ l) (hm : 0 ≤ m) (e : l+m=1) : LB (l*a+m*b) ((l*x+m*y-0.0105)/1.0003015) := by
  intro ψ h
  --> ψ : Cfg → ℝ;  h : St ψ  ⊢ (l * x + m * y - 105e-4) / 1.0003015 ≤ En 1 1 1 (l * a + m * b) ψ
  obtain rfl : l=1-m := by linarith
  --> ⊢ ((1 - m) * x + m * y - 105e-4) / 1.0003015 ≤ En 1 1 1 ((1 - m) * a + m * b) ψ
  have fm := monotone_of_hasDerivAt_nonneg df0 (fun z => (fb z).1) (show a ≤ (1-m)*a+m*b by nlinarith)
  --> fm : f0 a ≤ f0 ((1 - m) * a + m * b)
  rw [f0p p] at fm
  --> fm : a * rexp (-(0.4 / a)) ≤ f0 ((1 - m) * a + m * b)
  have fp : 0<f0 ((1-m)*a+m*b) := lt_of_lt_of_le (by positivity) fm
  obtain ⟨d,d0,d1,de⟩ : ∃ d, 0 ≤ d ∧ d ≤ 0.025 ∧ d*f0 ((1-m)*a+m*b)=b-a := ⟨_,div_nonneg (sub_nonneg.2 o) fp.le,by rw [div_le_iff₀ fp]; linarith,div_mul_cancel₀ _ fp.ne'⟩
  obtain ⟨χ,ξ,u,v,k⟩ := semi (σ:=-(m*d)) (ρ:=(1-m)*d) (τ:=0.9997) (β:=1.000138) (ζ:=1.00038) (t:=(1-m)*a+m*b) (v:=0.025^2/4) h (by rw [abs_le]; constructor <;> nlinarith) (by rw [abs_le]; constructor <;> nlinarith) hl hm e (by ring)
    (by linear_combination pow_le_pow_left₀ d0 d1 2/4+sq_nonneg (d*(m-1/2))) (by norm_num) (by norm_num) (by norm_num)
  --> χ ξ : Cfg → ℝ;  u : St χ;  v : St ξ
  --> k : (1 - m) * En 0.9997 1.000138 1.00038 (ph (-(m * d)) ((1 - m) * a + m * b)) χ + m * En 0.9997 1.000138 1.00038 (ph ((1 - m) * d) ((1 - m) * a + m * b)) ξ ≤ En (0.9997 * (1 + 3.85 * (25e-3 ^ 2 / 4))) (1.000138 * (1 + 1.04 * (25e-3 ^ 2 / 4))) (1.00038 * (1 - 25e-3 ^ 2 / 4 / 2)) ((1 - m) * a + m * b) ψ + 67 * 0.9997 * (25e-3 ^ 2 / 4)
  rw [show ph (-(m*d)) _ = a by unfold ph; linear_combination -m*de,show ph ((1-m)*d) _ = b by unfold ph; linear_combination (1-m)*de] at k
  --> k : (1 - m) * En 0.9997 1.000138 1.00038 a χ + m * En 0.9997 1.000138 1.00038 b ξ ≤ …
  have k := (add_le_add (mul_le_mul_of_nonneg_left (A _ u) hl) (mul_le_mul_of_nonneg_left (B _ v) hm)).trans k
  --> k : (1 - m) * x + m * y ≤ …
  have : 0 ≤ KT ψ := by unfold KT kP; /-> ⊢ 0 ≤ ∑ p, 1 / 2 * ∑ k, ∫ (x : Cfg), dP p k ψ x ^ 2 -/ positivity
  have : 0 ≤ Vee ψ := by unfold Vee vP; /-> ⊢ 0 ≤ 1 / 2 * ∑ p, ∑ q, ∫ (x : Cfg), ψ x ^ 2 * (fun x => ‖x p - x q‖⁻¹) x -/ positivity
  have : 0 ≤ Ven ((1-m)*a+m*b) ψ := by unfold Ven vP Zc; /-> ⊢ 0 ≤ ∑ p, ∑ a_1 ∈ range 4, (if a_1 = 0 then 8 else if a_1 = 2 then 1 else 4) * ∫ (x : Cfg), ψ x ^ 2 * (fun x => ‖x p - Rn ((1 - m) * a + m * b) a_1‖⁻¹) x -/ positivity
  unfold En at k ⊢; rw [div_le_iff₀ (by norm_num)]; /-> k : (1 - m) * x + m * y ≤ 0.9997 * (1 + 3.85 * (25e-3 ^ 2 / 4)) * KT ψ + 1.000138 * (1 + 1.04 * (25e-3 ^ 2 / 4)) * Vee ψ - 1.00038 * (1 - 25e-3 ^ 2 / 4 / 2) * Ven ((1 - m) * a + m * b) ψ + 67 * 0.9997 * (25e-3 ^ 2 / 4)  ⊢ (1 - m) * x + m * y - 105e-4 ≤ (1 * KT ψ + 1 * Vee ψ - 1 * Ven ((1 - m) * a + m * b) ψ) * 1.0003015 -/ linarith
/-- The triple `(T, V, W)` is a limit of expectation values. -/
def UB (t T V W : ℝ) : Prop := ∀ τ β ζ e, (∀ ψ, St ψ → e ≤ En τ β ζ t ψ) → e ≤ τ*T+β*V-ζ*W
lemma UB.ne {t T V W} (h : UB t T V W) : Nonempty {ψ // St ψ} := by
  by_contra n; have := h 0 0 0 1 fun ψ k => (n ⟨ψ,k⟩).elim; /-> n : ¬Nonempty { ψ // St ψ };  this : 1 ≤ 0 * T + 0 * V - 0 * W  ⊢ False -/ linarith
lemma UB.two {t T V W d x y} (h : UB t T V W) (p : 0<f0 t) (w : |d| ≤ 0.03*f0 t) (A : LB (t+d) x) (B : LB (t-d) y) : x+y ≤ 2*(T+V-W)+2*(3.85*T+1.04*V+W/2+67)/f0 t^2*d^2 := by
  have s : |d/f0 t| ≤ 0.03 := by rwa [abs_div,abs_of_pos p,div_le_iff₀ p]
  have := h (1+3.85*(d/f0 t)^2) (1+1.04*(d/f0 t)^2) (1-(d/f0 t)^2/2) ((x+y)/2-67*(d/f0 t)^2) fun ψ h => by
    --> ψ : Cfg → ℝ;  h : St ψ
    --> ⊢ (x + y) / 2 - 67 * (d / f0 t) ^ 2 ≤ En (1 + 3.85 * (d / f0 t) ^ 2) (1 + 1.04 * (d / f0 t) ^ 2) (1 - (d / f0 t) ^ 2 / 2) t ψ
    obtain ⟨χ,ξ,u,v,k⟩ := semi (l:=1/2) (m:=1/2) (t:=t) (v:=(d/f0 t)^2) h s (by rwa [abs_neg] : |-(d/f0 t)| ≤ _) (by norm_num) (by norm_num) (by norm_num) (by ring) (by linarith) zero_le_one zero_le_one zero_le_one
    --> χ ξ : Cfg → ℝ;  u : St χ;  v : St ξ
    --> k : 1 / 2 * En 1 1 1 (ph (d / f0 t) t) χ + 1 / 2 * En 1 1 1 (ph (-(d / f0 t)) t) ξ ≤ En (1 * (1 + 3.85 * (d / f0 t) ^ 2)) (1 * (1 + 1.04 * (d / f0 t) ^ 2)) (1 * (1 - (d / f0 t) ^ 2 / 2)) t ψ + 67 * 1 * (d / f0 t) ^ 2
    simp only [ph,neg_mul,div_mul_cancel₀ _ p.ne',← sub_eq_add_neg,one_mul] at k; /-> k : 1 / 2 * En 1 1 1 (t + d) χ + 1 / 2 * En 1 1 1 (t - d) ξ ≤ En (1 + 3.85 * (d / f0 t) ^ 2) (1 + 1.04 * (d / f0 t) ^ 2) (1 - (d / f0 t) ^ 2 / 2) t ψ + 67 * 1 * (d / f0 t) ^ 2 -/ linarith [A _ u,B _ v]
  --> this : (x + y) / 2 - 67 * (d / f0 t) ^ 2 ≤ (1 + 3.85 * (d / f0 t) ^ 2) * T + (1 + 1.04 * (d / f0 t) ^ 2) * V - (1 - (d / f0 t) ^ 2 / 2) * W
  linear_combination 2*this
lemma UB.cell {t T V W d e} (h : UB t T V W) (p : 0 ≤ d) (w : d ≤ 0.03*f0 t) (a : 2.1 ≤ t-d) (b : t+d ≤ 3) (L : ∀ t ∈ Set.Icc 2.1 3, LB t e) :
    ∫ s in t-d..t+d, Eel s ≤ 2*d*(T+V-W+(3.85*T+1.04*V+W/2+67)*(d/f0 t)^2/3) := by
  have := h.ne
  --> this : Nonempty { ψ // St ψ }
  have t0 : 0<t := by linarith
  have I : IntervalIntegrable Eel volume (t-d) (t+d) := (intervalIntegrable_iff_integrableOn_Icc_of_le (by linarith)).2 ((Eel_i L).mono_set (Set.Icc_subset_Icc a b))
  have i : IntervalIntegrable (fun x => Eel (t+x)) volume (-d) d := by simpa using I.comp_add_left t
  have j : IntervalIntegrable (fun x => Eel (t-x)) volume (-d) d := by simpa using (I.comp_sub_left t).symm
  have := intervalIntegral.integral_mono_on (by linarith) (i.add j) (Continuous.intervalIntegrable (by fun_prop) _ _) fun x k => h.two (d:=x) (by rw [f0p t0]; positivity) ((abs_le.2 k).trans w)
    (L _ ⟨by linarith [k.1],by linarith [k.2]⟩).E (L _ ⟨by linarith [k.2],by linarith [k.1]⟩).E
  --> this : ∫ (u : ℝ) in -d..d, Eel (t + u) + Eel (t - u) ≤ ∫ (u : ℝ) in -d..d, 2 * (T + V - W) + 2 * (3.85 * T + 1.04 * V + W / 2 + 67) / f0 t ^ 2 * u ^ 2
  rw [intervalIntegral.integral_add i j,intervalIntegral.integral_add (by simp) (Continuous.intervalIntegrable (by fun_prop) _ _)] at this
  --> this : (∫ (x : ℝ) in -d..d, Eel (t + x)) + ∫ (x : ℝ) in -d..d, Eel (t - x) ≤ (∫ (x : ℝ) in -d..d, 2 * (T + V - W)) + ∫ (x : ℝ) in -d..d, … * x ^ 2
  simp [← sub_eq_add_neg] at this; /-> this : (∫ (x : ℝ) in t - d..t + d, Eel x) + ∫ (x : ℝ) in t - d..t + d, Eel x ≤ 2 * ((d + d) * T + (d + d) * V - (d + d) * W) + … * ((d ^ 3 - (-d) ^ 3) / (2 + 1)) -/ linear_combination this/2
def nucI : ℝ := 0.9*(32/2.811+8/5.284+4/2.473)+32*log (3/2.1)+16*log (5.811/4.911)+4*log (8.284/7.384)
lemma quant [Nonempty {ψ // St ψ}] {e} (L : ∀ t ∈ Set.Icc 2.1 3, LB t e) : quantity = ((∫ t in (2.1:ℝ)..3, Eel t)+nucI)/0.9 := by
  have o : (2.1:ℝ) ≤ 3 := by norm_num
  have I := (intervalIntegrable_iff_integrableOn_Icc_of_le o).2 (Eel_i L)
  --> I : IntervalIntegrable Eel volume 2.1 3
  have i (c d : ℝ) (p : 0 ≤ d) : IntervalIntegrable (fun t => c*(t+d)⁻¹) volume 2.1 3 := ContinuousOn.intervalIntegrable_of_Icc o (continuousOn_const.mul (.inv₀ (by fun_prop) fun t k => by linarith [k.1]))
  have j (d : ℝ) (p : 0 ≤ d) : ∫ t in (2.1:ℝ)..3, (t+d)⁻¹ = log ((3+d)/(2.1+d)) := by rw [intervalIntegral.integral_comp_add_right (·⁻¹),integral_inv_of_pos] <;> positivity
  have n (a b : ℝ) : ‖PT 0 0 a-PT 0 0 b‖ = |a-b| := by rw [← sqrt_sq (norm_nonneg _),PT_d]; /-> ⊢ √((0 - 0) ^ 2 + (0 - 0) ^ 2 + (a - b) ^ 2) = |a - b| -/ simp [sqrt_sq_eq_abs]
  have a := i 32 0 le_rfl; have b := i 16 2.811 (by norm_num); have c := i 4 5.284 (by norm_num)
  --> a : IntervalIntegrable (fun t => 32 * (t + 0)⁻¹) volume 2.1 3
  --> b : IntervalIntegrable (fun t => 16 * (t + 2.811)⁻¹) volume 2.1 3
  --> c : IntervalIntegrable (fun t => 4 * (t + 5.284)⁻¹) volume 2.1 3
  rw [quantity,intervalIntegral.integral_congr (g:=fun t => Eel t+32*(t+0)⁻¹+16*(t+2.811)⁻¹+4*(t+5.284)⁻¹+(32/2.811+8/5.284+4/2.473)),intervalIntegral.integral_add (((I.add a).add b).add c) (by simp),intervalIntegral.integral_add ((I.add a).add b) c,intervalIntegral.integral_add (I.add a) b,intervalIntegral.integral_add I a]
  --> ⊢ (((((∫ (x : ℝ) in 2.1..3, Eel x) + ∫ (x : ℝ) in 2.1..3, 32 * (x + 0)⁻¹) + ∫ (x : ℝ) in 2.1..3, 16 * (x + 2.811)⁻¹) + ∫ (x : ℝ) in 2.1..3, 4 * (x + 5.284)⁻¹) + ∫ (x : ℝ) in 2.1..3, 32 / 2.811 + 8 / 5.284 + 4 / 2.473) / (3 - 2.1) = …
  · simp (disch := norm_num) only [intervalIntegral.integral_const_mul,j]; norm_num [nucI]; /-> ⊢ (∫ (x : ℝ) in 21 / 10..3, Eel x) + 32 * log (10 / 7) + 16 * log (1937 / 1637) + 4 * log (2071 / 1846) + 39988555800 / 3061022521 = (∫ (x : ℝ) in 21 / 10..3, Eel x) + (39988555800 / 3061022521 + 32 * log (10 / 7) + 16 * log (1937 / 1637) + 4 * log (2071 / 1846)) -/ ring
  --> ⊢ Set.EqOn curve (fun t => Eel t + 32 * (t + 0)⁻¹ + 16 * (t + 2.811)⁻¹ + 4 * (t + 5.284)⁻¹ + (32 / 2.811 + 8 / 5.284 + 4 / 2.473)) (Set.uIcc 2.1 3)
  · intro t k; rw [Set.uIcc_of_le o] at k; have p : 0<t := by linarith [k.1]
    --> t : ℝ;  k : t ∈ Set.Icc 2.1 3  ⊢ curve t = … t
    have r (d : ℝ) (q : 0 ≤ d) : |-d-t| = t+d := by rw [abs_of_neg (by linarith)]; /-> ⊢ -(-d - t) = t + d -/ ring
    rw [curve_eq (L t k),nucl,nlist]; simp only [nuclearRepulsion,List.map,Rn,n]; norm_num [zc,r,abs_of_pos p]; /-> ⊢ Eel t + (32000 / 2811 + (2000 / 1321 + 32 / t) + (4000 / 2473 + 16 / (t + 2811 / 1000) + 4 / (t + 1321 / 250))) = Eel t + 32 * t⁻¹ + 16 * (t + 2811 / 1000)⁻¹ + 4 * (t + 1321 / 250)⁻¹ + 133295186000 / 9183067563 -/ ring
lemma finish {N} {t e : ℕ → ℝ} {T V W : ℕ → ℝ} (t0 : t 0 = 2.1) (tN : t (N+1) = 3) (H : ∀ k<N+2, NB (t k) (e k) ∧ -1000 ≤ e k ∧ 2.1 ≤ t k ∧ t k ≤ 3)
    (w : ∀ k<N+1, t k<t (k+1) ∧ t (k+1)-t k ≤ 0.025*(t k*exp (-(0.4/t k))))
    (U : ∀ k<15, UB (2.13+0.06*(k:ℕ)) (T k) (V k) (W k) ∧ 1 ≤ f0 (2.13+0.06*(k:ℕ))) :
    ((∑ k ∈ range (N+1), (t (k+1)-t k)*(((e k+e (k+1))/2-0.0105)/1.0003015))+nucI)/0.9 ≤ quantity ∧
    quantity ≤ ((∑ k ∈ range 15, 2*0.03*(T k+V k-W k+(3.85*T k+1.04*V k+W k/2+67)*(0.03/f0 (2.13+0.06*k))^2/3))+nucI)/0.9 := by
  have := (U 0 (by simp)).1.ne
  --> this : Nonempty { ψ // St ψ }
  have A (k) (p : k<N+1) (l m) := interp (l:=l) (m:=m) (by linarith [(H k (by omega)).2.2.1]) (w k p).1.le (w k p).2 (H k (by omega)).1 (H (k+1) (by omega)).1
  --> A : ∀ k < N + 1, ∀ (l m : ℝ), 0 ≤ l → 0 ≤ m → l + m = 1 → LB (l * t k + m * t (k + 1)) ((l * e k + m * e (k + 1) - 105e-4) / 1.0003015)
  have B (k p l m a b c) : LB (l*t k+m*t (k+1)) (-1000) := fun ψ h => le_trans (by rw [le_div_iff₀ (by norm_num)]; nlinarith only [(H k (by omega)).2.1,(H (k+1) (by omega)).2.1,a,b,c]) (A k p l m a b c ψ h)
  have L (s) (k : s ∈ Set.Icc 2.1 3) : LB s (-1000) := grid_ind (P:=fun s => s ≤ 3 → LB s (-1000)) t (N+1) (fun x a b => by
    --> s : ℝ;  k : s ∈ Set.Icc 2.1 3;  x : ℝ;  a : t (N + 1) ≤ x;  b : x ≤ 3  ⊢ LB x (-1000)
    convert B N (by simp) 0 1 le_rfl zero_le_one (by simp) using 1; linarith) (fun k p l m a b c _ => B k p l m a b c) s (t0 ▸ k.1) k.2
  have I {a b} (p : 2.1 ≤ a ∧ a ≤ 3) (q : 2.1 ≤ b ∧ b ≤ 3) : IntervalIntegrable Eel volume a b := ((Eel_i L).mono_set (Set.uIcc_subset_Icc p q)).intervalIntegrable
  have J (k) (p : k<N+1) := I (H k (by omega)).2.2 (H (k+1) (by omega)).2.2
  --> J : ∀ k < N + 1, IntervalIntegrable Eel volume (t k) (t (k + 1))
  rw [quant L]; constructor <;> gcongr (?_+_)/_
  --> ⊢ … ≤ ∫ (t : ℝ) in 2.1..3, Eel t
  · rw [← t0,← tN,← intervalIntegral.sum_integral_adjacent_intervals J]; refine sum_le_sum fun k p => ?_
    --> k : ℕ;  p : k ∈ range (N + 1)
    --> ⊢ (t (k + 1) - t k) * (((e k + e (k + 1)) / 2 - 105e-4) / 1.0003015) ≤ ∫ (x : ℝ) in t k..t (k + 1), Eel x
    rw [mem_range] at p; have d := sub_pos.2 (w k p).1
    --> p : k < N + 1;  d : 0 < t (k + 1) - t k
    refine le_trans ?_ (intervalIntegral.integral_mono_on (f:=fun s => (e (k+1)-e k)/(t (k+1)-t k)/1.0003015*s+((e k*t (k+1)-e (k+1)*t k)/(t (k+1)-t k)-0.0105)/1.0003015) (w k p).1.le (Continuous.intervalIntegrable (by fun_prop) _ _) (J k p) fun s ms => ?_)
    --> ⊢ … ≤ ∫ (u : ℝ) in t k..t (k + 1), (e (k + 1) - e k) / (t (k + 1) - t k) / 1.0003015 * u + ((e k * t (k + 1) - e (k + 1) * t k) / (t (k + 1) - t k) - 105e-4) / 1.0003015
    · rw [intervalIntegral.integral_add (Continuous.intervalIntegrable (by fun_prop) _ _) (by simp),intervalIntegral.integral_const_mul,integral_id,intervalIntegral.integral_const,smul_eq_mul]; apply le_of_eq; field_simp; /-> ⊢ (t (k + 1) - t k) ^ 2 * (e k + e (k + 1) - 2 * 105e-4) = (e (k + 1) - e k) * (t (k + 1) ^ 2 - t k ^ 2) + (t (k + 1) - t k) * 2 * (t (k + 1) * e k - t k * e (k + 1) - (t (k + 1) - t k) * 105e-4) -/ ring
    --> s : ℝ;  ms : s ∈ Set.Icc (t k) (t (k + 1))
    --> ⊢ (e (k + 1) - e k) / (t (k + 1) - t k) / 1.0003015 * s + ((e k * t (k + 1) - e (k + 1) * t k) / (t (k + 1) - t k) - 105e-4) / 1.0003015 ≤ Eel s
    · obtain ⟨l,m,a,b,c,rfl⟩ := Icc_subset_segment (𝕜:=ℝ) ms
      --> l m : ℝ;  a : 0 ≤ l;  b : 0 ≤ m;  c : l + m = 1
      --> ms : l • t k + m • t (k + 1) ∈ Set.Icc (t k) (t (k + 1))
      --> ⊢ … * (l • t k + m • t (k + 1)) + … ≤ Eel (l • t k + m • t (k + 1))
      refine le_trans (le_of_eq ?_) (A k p l m a b c).le
      --> ⊢ … = (l * e k + m * e (k + 1) - 105e-4) / 1.0003015
      obtain rfl : l=1-m := by linarith
      --> ⊢ … * ((1 - m) • t k + m • t (k + 1)) + … = ((1 - m) * e k + m * e (k + 1) - 105e-4) / 1.0003015
      simp only [smul_eq_mul]; field_simp; /-> ⊢ (e (k + 1) - e k) * (t k * (1 - m) + t (k + 1) * m) + (e k * t (k + 1) - e (k + 1) * t k - (t (k + 1) - t k) * 105e-4) = (t (k + 1) - t k) * (e k * (1 - m) + e (k + 1) * m - 105e-4) -/ ring
  --> ⊢ ∫ (t : ℝ) in 2.1..3, Eel t ≤ …
  · have r (k : ℕ) (p : k ≤ 15) : (2.1:ℝ) ≤ 2.1+0.06*k ∧ (2.1:ℝ)+0.06*k ≤ 3 := by
      have : (k:ℝ) ≤ 15 := by exact_mod_cast p
      constructor <;> linarith [k.cast_nonneg (α:=ℝ)]
    have := intervalIntegral.sum_integral_adjacent_intervals (a:=fun k : ℕ => 2.1+0.06*k) (n:=15) fun k p => I (r k p.le) (r (k+1) p)
    --> this : ∑ k ∈ range 15, ∫ (x : ℝ) in 2.1 + 6e-2 * ↑k..2.1 + 6e-2 * ↑(k + 1), Eel x = ∫ (x : ℝ) in 2.1 + 6e-2 * ↑0..2.1 + 6e-2 * ↑15, Eel x
    refine le_trans (le_of_eq (Eq.trans (by norm_num) this.symm)) (sum_le_sum fun k p => ?_)
    --> k : ℕ;  p : k ∈ range 15  ⊢ ∫ (x : ℝ) in 2.1 + 6e-2 * ↑k..2.1 + 6e-2 * ↑(k + 1), Eel x ≤ …
    rw [mem_range] at p; have q := (r (k+1) p).2; push_cast at q ⊢
    --> p : k < 15;  q : 2.1 + 6e-2 * (↑k + 1) ≤ 3
    --> ⊢ ∫ (x : ℝ) in 2.1 + 6e-2 * ↑k..2.1 + 6e-2 * (↑k + 1), Eel x ≤ …
    refine le_trans (le_of_eq ?_) <| (U k p).1.cell (d:=0.03) (by norm_num) (by linarith [(U k p).2]) (by linarith [(r k p.le).1]) (by linarith) L
    --> ⊢ … = ∫ (s : ℝ) in 2.13 + 6e-2 * ↑k - 3e-2..2.13 + 6e-2 * ↑k + 3e-2, Eel s
    congr 1 <;> ring
end
section
open Filter Topology in
lemma cutoff {ψ : Cfg → ℝ} {N t T V W} (s : ContDiff ℝ (⊤:ℕ∞) ψ) (P : Pauli 8 ψ) (n : HI (fun x => ψ x^2) N) (p : 0<N) (ik : ∀ p k, Integrable fun x => dP p k ψ x^2)
    (ie : ∀ p q, Integrable fun x => ψ x^2*‖x p-x q‖⁻¹) (ic : ∀ p c, Integrable fun x => ψ x^2*‖x p-c‖⁻¹) (eT : KT ψ = N*T) (eV : Vee ψ = N*V) (eW : Ven t ψ = N*W) : UB t T V W := by
  intro τ β ζ e H
  --> τ β ζ e : ℝ;  H : ∀ (ψ : Cfg → ℝ), St ψ → e ≤ En τ β ζ t ψ  ⊢ e ≤ τ * T + β * V - ζ * W
  let b : ContDiffBump (0:Space) := default
  let B (x : Cfg) := ∏ i, b (x i)
  have S : Sm B := ⟨contDiff_prod fun i _ => b.contDiff.comp (contDiff_apply ℝ Space i),.intro (isCompact_univ_pi fun _ => b.hasCompactSupport) fun x k => by
    --> x : Cfg;  k : x ∉ Set.univ.pi fun x => tsupport ↑b  ⊢ B x = 0
    obtain ⟨i,k⟩ := not_forall.1 (mt Set.mem_univ_pi.2 k); /-> i : Fin 16;  k : x i ∉ tsupport ↑b -/ exact prod_eq_zero (mem_univ i) (image_eq_zero_of_notMem_tsupport k)⟩
  have B0 : B 0 = 1 := prod_eq_one fun _ _ => b.one_of_mem_closedBall (by simp [b.rIn_pos.le])
  have B1 (x) : B x^2 ≤ 1 := pow_le_one₀ (prod_nonneg fun _ _ => b.nonneg) (prod_le_one (fun _ _ => b.nonneg) fun _ _ => b.le_one)
  have Bp (σ : Pm) (x : Cfg) : B (x ∘ σ) = B x := Equiv.prod_comp σ fun i => b (x i)
  clear_value B
  have Bc := S.s.continuous; have ψc := s.continuous
  --> Bc : Continuous B;  ψc : Continuous ψ
  let F (r : ℝ) (x : Cfg) := B (r • x)*ψ x
  have cv {w : Cfg → ℝ} (i : Integrable fun x => ψ x^2*w x) : Tendsto (fun r => vP (F r) w) (𝓝 0) (𝓝 (vP ψ w)) := by
    refine Continuous.tendsto' ?_ _ _ (by simp [F,B0])
    --> ⊢ Continuous fun r => vP (F r) w
    simp only [vP,F,mul_pow,mul_assoc]
    --> ⊢ Continuous fun r => ∫ (x : Cfg), B (r • x) ^ 2 * (ψ x ^ 2 * w x)
    exact continuous_of_dominated (fun r => (Continuous.aestronglyMeasurable (by fun_prop)).mul i.1) (fun r => ae_of_all _ fun x => by rw [norm_mul]; exact mul_le_of_le_one_left (norm_nonneg _) ((abs_sq _).trans_le (B1 _))) i.norm (ae_of_all _ fun x => by fun_prop)
  have ck (p k) : Tendsto (fun r => ∫ x, dP p k (F r) x^2) (𝓝 0) (𝓝 (∫ x, dP p k ψ x^2)) := by
    have e (r x) : dP p k (F r) x = B (r • x)*dP p k ψ x+ψ x*(r*dP p k B (r • x)) := by
      have : HasFDerivAt (F r) _ x := ((S.df _).hasFDerivAt.comp x ((hasFDerivAt_id x).const_smul r)).mul (s.differentiable (by simp) x).hasFDerivAt
      --> this : HasFDerivAt (F r) ((B ∘ (r • id)) x • fderiv ℝ ψ x + ψ x • fderiv ℝ B ((r • id) x) ∘SL (r • ContinuousLinearMap.id ℝ Cfg)) x
      rw [dP,this.fderiv]; /-> ⊢ ((B ∘ (r • id)) x • fderiv ℝ ψ x + ψ x • fderiv ℝ B ((r • id) x) ∘SL (r • ContinuousLinearMap.id ℝ Cfg)) (Pi.single p (ev k)) = … -/ simp [dP]
    have c {f} (s : ContDiff ℝ (⊤:ℕ∞) f) : Continuous (dP p k f) := (s.continuous_fderiv (by simp)).clm_apply continuous_const
    have c1 := c s; have c2 := c S.s
    --> c1 : Continuous (dP p k ψ);  c2 : Continuous (dP p k B)
    obtain ⟨C,l⟩ := (S.dp p k).b.sq.b
    --> C : ℝ;  l : ∀ (x : Cfg), |dP p k B x ^ 2| ≤ C
    simp only [e]
    --> ⊢ Tendsto (fun r => ∫ (x : Cfg), (B (r • x) * dP p k ψ x + ψ x * (r * dP p k B (r • x))) ^ 2) (𝓝 0) (𝓝 (∫ (x : Cfg), dP p k ψ x ^ 2))
    refine tendsto_integral_filter_of_dominated_convergence _ (.of_forall fun r => Continuous.aestronglyMeasurable (by fun_prop)) ?_ (((ik p k).const_mul 2).fun_add (n.i.const_mul (2*C))) (ae_of_all _ fun x => Continuous.tendsto' (by fun_prop) _ _ (by simp [B0]))
    --> ⊢ ∀ᶠ (n : ℝ) in 𝓝 0, ∀ᵐ (a : Cfg), ‖(B (n • a) * dP p k ψ a + ψ a * (n * dP p k B (n • a))) ^ 2‖ ≤ 2 * dP p k ψ a ^ 2 + 2 * C * ψ a ^ 2
    filter_upwards [eventually_abs_sub_lt (0:ℝ) one_pos] with r h
    --> r : ℝ;  h : |r - 0| < 1
    --> ⊢ ∀ᵐ (a : Cfg), ‖(B (r • a) * dP p k ψ a + ψ a * (r * dP p k B (r • a))) ^ 2‖ ≤ …
    refine ae_of_all _ fun x => (abs_sq _).trans_le ?_
    --> x : Cfg
    --> ⊢ (B (r • x) * dP p k ψ x + ψ x * (r * dP p k B (r • x))) ^ 2 ≤ 2 * dP p k ψ x ^ 2 + 2 * C * ψ x ^ 2
    have h : r^2 ≤ 1 := by simpa using h.le
    linear_combination sq_nonneg (B (r • x)*dP p k ψ x-ψ x*(r*dP p k B (r • x)))+2*dP p k ψ x^2*B1 (r • x)+2*(ψ x*dP p k B (r • x))^2*h+2*ψ x^2*(le_of_abs_le (l (r • x)))
  have cn := cv (w:=1) (by simpa using n.i)
  --> cn : Tendsto (fun r => vP (F r) 1) (𝓝 0) (𝓝 (vP ψ 1))
  rw [show vP ψ 1 = N from n.eq (by simp)] at cn
  --> cn : Tendsto (fun r => vP (F r) 1) (𝓝 0) (𝓝 N)
  have cE : Tendsto (fun r => En τ β ζ t (F r)) (𝓝 0) (𝓝 (En τ β ζ t ψ)) :=
    (((tendsto_finset_sum _ fun p _ => (tendsto_finset_sum _ fun k _ => ck p k).const_mul _).const_mul _).add (((tendsto_finset_sum _ fun p _ => tendsto_finset_sum _ fun q _ => cv (ie p q)).const_mul _).const_mul _)).sub
      ((tendsto_finset_sum _ fun p _ => tendsto_finset_sum _ fun a _ => (cv (ic p _)).const_mul _).const_mul _)
  refine (ge_of_tendsto (x:=𝓝[≠] 0) (((cn.inv₀ p.ne').mul cE).mono_left nhdsWithin_le_nhds) ?_).trans_eq (by rw [En,eT,eV,eW]; /-> ⊢ N⁻¹ * (τ * (N * T) + β * (N * V) - ζ * (N * W)) = τ * T + β * V - ζ * W -/ field_simp)
  --> ⊢ ∀ᶠ (c : ℝ) in 𝓝[≠] 0, e ≤ (vP (F c) 1)⁻¹ * En τ β ζ t (F c)
  filter_upwards [self_mem_nhdsWithin,nhdsWithin_le_nhds (cn.eventually_const_lt p)] with r (r0 : r ≠ 0) (q : 0<vP (F r) 1)
  --> r : ℝ;  r0 : r ≠ 0;  q : 0 < vP (F r) 1  ⊢ e ≤ (vP (F r) 1)⁻¹ * En τ β ζ t (F r)
  have Z : Sm (F r) := ⟨(S.s.comp (contDiff_const_smul r)).mul s,(S.c.comp_smul r0).mul_right⟩
  obtain ⟨c,ec⟩ : ∃ c, c^2=(vP (F r) 1)⁻¹ := ⟨_,sq_sqrt (by positivity)⟩
  refine (H _ ⟨Z.sm c,fun i j a b x => ?_,((Z.v (w:=1) continuous_const).mul (c^2)).cg (by simp [mul_pow]) (by rw [ec,inv_mul_cancel₀ q.ne'])⟩).trans_eq ?_
  --> i j : Fin 16;  a : i ≠ j;  b : ↑i < 8 ↔ ↑j < 8;  x : Fin 16 → Space
  --> ⊢ c * F r (x ∘ ⇑(Equiv.swap i j)) = -(c * F r x)
  · simp only [F,P i j a b]; erw [Bp (.swap i j) (r • x)]; /-> ⊢ c * (B (r • x) * -ψ x) = -(c * (B (r • x) * ψ x)) -/ ring
  --> ⊢ (En τ β ζ t fun x => c * F r x) = (vP (F r) 1)⁻¹ * En τ β ζ t (F r)
  · simp only [En,KT,Vee,Ven,kP_sm (ψ:=F r),vP_sm (ψ:=F r),mul_left_comm (Zc _),← mul_sum,ec]; /-> ⊢ τ * ((vP (F r) 1)⁻¹ * ∑ i, kP (F r) i) + β * (1 / 2 * ((vP (F r) 1)⁻¹ * ∑ i, ∑ i_1, vP (F r) fun x => ‖x i - x i_1‖⁻¹)) - ζ * ((vP (F r) 1)⁻¹ * ∑ i, ∑ i_1 ∈ range 4, Zc i_1 * vP (F r) fun x => ‖x i - Rn t i_1‖⁻¹) = (vP (F r) 1)⁻¹ * (τ * ∑ i, kP (F r) i + β * (1 / 2 * ∑ p, ∑ q, vP (F r) fun x => ‖x p - x q‖⁻¹) - ζ * ∑ p, ∑ a ∈ range 4, Zc a * vP (F r) fun x => ‖x p - Rn t a‖⁻¹) -/ ring
opaque pmFin : Fintype Pm := Fintype.ofFinite _
attribute [local instance 10000] pmFin
def cf (σ : Pm) : ℝ := if ∀ i, sp (σ i) = sp i then sg σ else 0
lemma cf_sp {σ} (h : cf σ ≠ 0) : ∀ i, sp (σ i) = sp i := by by_contra n; /-> n : ¬∀ (i : Fin 16), sp (σ i) = sp i  ⊢ False -/ exact h (if_neg n)
lemma cf_sw (σ) {p q} (n : p ≠ q) (e : sp p = sp q) : cf (σ*.swap p q) = -cf σ := by
  have a (i) : sp (Equiv.swap p q i) = sp i := by rw [Equiv.swap_apply_def]; /-> ⊢ sp (if i = p then q else if i = q then p else i) = sp i -/ grind
  have : (∀ i, sp ((σ*Equiv.swap p q) i) = sp i) ↔ ∀ i, sp (σ i) = sp i := (Equiv.swap p q).forall_congr (by simp [a])
  simp only [cf,this,sg_mul,sg_sw n]; /-> ⊢ (if ∀ (i : Fin 16), sp (σ i) = sp i then sg σ * -1 else 0) = -if ∀ (i : Fin 16), sp (σ i) = sp i then sg σ else 0 -/ split_ifs <;> simp
def ob (i : Fin 16) : ℕ := i.val%8
lemma cf_ag {σ τ : Pm} {s : Finset (Fin 16)} {A : ℝ} (h : ¬ ∀ i ∈ s, τ i = σ i) : cf σ*(A*∏ i ∈ s, dl (ob (σ i)) (ob (τ i)))*cf τ = 0 := by
  by_contra n; simp only [mul_eq_zero,not_or,prod_eq_zero_iff] at n
  --> n : (¬cf σ = 0 ∧ ¬A = 0 ∧ ¬∃ a ∈ s, dl (ob (σ a)) (ob (τ a)) = 0) ∧ ¬cf τ = 0  ⊢ False
  refine h fun i m => ?_
  --> i : Fin 16;  m : i ∈ s  ⊢ τ i = σ i
  have a := (cf_sp n.1.1 i).trans (cf_sp n.2 i).symm
  --> a : sp (σ i) = sp (τ i)
  have b : ob (σ i) = ob (τ i) := by by_contra k; /-> k : ¬ob (σ i) = ob (τ i)  ⊢ False -/ exact n.1.2.2 ⟨i,m,if_neg k⟩
  simp [sp,ob] at a b; /-> b : ↑(σ i) % 8 = ↑(τ i) % 8;  a : ↑(σ i) < 8 ↔ ↑(τ i) < 8 -/ omega
def NS : ℝ := ∑ σ : Pm, cf σ^2
lemma NS_pos : 0<NS := sum_pos' (fun _ _ => sq_nonneg _) ⟨1,mem_univ _,by simp [cf,sg]⟩
def av1 (A : ℕ → ℝ) (p : Fin 16) : ℝ := ∑ σ : Pm, cf σ^2*A (ob (σ p))
lemma av1_sum (A) : ∑ p, av1 A p = NS*(2*∑ k ∈ range 8, A k) := by
  unfold av1 NS; rw [sum_comm,sum_mul]; refine sum_congr rfl fun σ _ => ?_
  --> σ : Pm;  x✝ : σ ∈ univ  ⊢ ∑ x, cf σ ^ 2 * A (ob (σ x)) = cf σ ^ 2 * (2 * ∑ k ∈ range 8, A k)
  rw [← mul_sum,Equiv.sum_comp σ fun p => A (ob p)]; congr 1; simp [Fin.sum_univ_succ,sum_range_succ,ob]; /-> ⊢ A 0 + (A 1 + (A 2 + (A 3 + (A 4 + (A 5 + (A 6 + (A 7 + (A 0 + (A 1 + (A 2 + (A 3 + (A 4 + (A 5 + (A 6 + A 7)))))))))))))) = 2 * (A 0 + A 1 + A 2 + A 3 + A 4 + A 5 + A 6 + A 7) -/ ring
def ER (f g h k : Space → ℝ) (x : Space × Space) : ℝ := f x.1*g x.1*(h x.2*k x.2)*‖x.1-x.2‖⁻¹
lemma slater {χ : ℕ → Space → ℝ} (n : ∀ i, Nice (χ i)) (o : ∀ i<8, ∀ j<8, ip (χ i) (χ j) = dl i j) {A : Space → ℕ → ℕ → ℝ} (hA : ∀ c i j, HI (fun x => χ i x*χ j x*‖x-c‖⁻¹) (A c i j))
    {G : ℕ → ℕ → ℕ → ℕ → ℝ} (hG : ∀ i j k l, HI (ER (χ i) (χ j) (χ k) (χ l)) (G i j k l)) (t) :
    UB t (2*∑ k ∈ range 8, TT (χ k) (χ k)) (∑ i ∈ range 8, ∑ j ∈ range 8, (2*G i i j j-G i j j i)) (∑ a ∈ range 4, Zc a*(2*∑ k ∈ range 8, A (Rn t a) k k)) := by
  have o8 (i) : ob i<8 := Nat.mod_lt _ (by simp)
  have O (σ τ : Pm) (i) : HI (fun x => χ (ob (σ i)) x*χ (ob (τ i)) x) (dl (ob (σ i)) (ob (τ i))) := o _ (o8 _) _ (o8 _) ▸ (n _).b.ip (n _).b
  obtain ⟨ψ,eψ⟩ : ∃ ψ : Cfg → ℝ, ψ = fun x => ∑ σ : Pm, cf σ*∏ i, χ (ob (σ i)) (x i) := ⟨_,rfl⟩
  have one (p) {f : ℕ → Space → ℝ} {w : Space → ℝ} {A : ℕ → ℕ → ℝ} (h : ∀ i j, HI (fun x => f i x*f j x*w x) (A i j)) :
      HI (fun x : Cfg => (∑ σ : Pm, cf σ*(f (ob (σ p)) (x p)*∏ i ∈ univ.erase p, χ (ob (σ i)) (x i)))^2*w (x p)) (av1 (fun k => A k k) p) := by
    refine (HI.bil (fun σ τ : Pm => (HI.pi1 (O σ τ) (h (ob (σ p)) (ob (τ p))) p).cf fun x => ?_) univ univ cf cf).cg (fun x => by rw [sq]) (sum_congr rfl fun σ _ => ?_)
    --> σ τ : Pm;  x : Cfg
    --> ⊢ … * (f (ob (τ p)) (x p) * ∏ i ∈ univ.erase p, χ (ob (τ i)) (x i)) * w (x p) = f (ob (σ p)) (x p) * f (ob (τ p)) (x p) * w (x p) * ∏ i ∈ univ.erase p, χ (ob (σ i)) (x i) * χ (ob (τ i)) (x i)
    · rw [prod_mul_distrib]; /-> ⊢ … = … * ((∏ x_1 ∈ univ.erase p, χ (ob (σ x_1)) (x x_1)) * ∏ x_1 ∈ univ.erase p, χ (ob (τ x_1)) (x x_1)) -/ ring
    --> σ : Pm;  x✝ : σ ∈ univ
    --> ⊢ cf σ ^ 2 * (fun k => A k k) (ob (σ p)) = ∑ j, cf σ * (A (ob (σ p)) (ob (j p)) * ∏ i ∈ univ.erase p, dl (ob (σ i)) (ob (j i))) * cf j
    rw [Fintype.sum_eq_single σ fun τ k => cf_ag fun e => k ?_]
    --> ⊢ … = cf σ * (A (ob (σ p)) (ob (σ p)) * ∏ i ∈ univ.erase p, dl (ob (σ i)) (ob (σ i))) * cf σ
    · simp [dl]; /-> ⊢ cf σ ^ 2 * A (ob (σ p)) (ob (σ p)) = cf σ * A (ob (σ p)) (ob (σ p)) * cf σ -/ ring
    --> τ : Pm;  k : τ ≠ σ;  e : ∀ i ∈ univ.erase p, τ i = σ i  ⊢ τ = σ
    simp at e; ext1 i; obtain ⟨j,h⟩ := σ.surjective (τ i); have := e i; have := e j; have := τ.injective (a₁:=j) (a₂:=i); clear e O hG hA o eψ; /-> i j : Fin 16;  h : σ j = τ i;  this✝¹ : ¬i = p → τ i = σ i;  this✝ : ¬j = p → τ j = σ j;  this : τ j = τ i → j = i  ⊢ τ i = σ i -/ grind
  have e1 (p x) : ψ x = ∑ σ : Pm, cf σ*(χ (ob (σ p)) (x p)*∏ i ∈ univ.erase p, χ (ob (σ i)) (x i)) := by
    rw [eψ]; /-> ⊢ (fun x => ∑ σ, cf σ * ∏ i, χ (ob (σ i)) (x i)) x = … -/ exact sum_congr rfl fun σ _ => by rw [← mul_prod_erase univ _ (mem_univ p)]
  have N : HI (fun x => ψ x^2) NS := (one 0 (w:=fun _ => 1) fun i j => ((n i).b.ip (n j).b).cf fun _ => mul_one _).cg (fun x => by rw [e1 0,mul_one]) (sum_congr rfl fun σ _ => by simp [o _ (o8 _) _ (o8 _),dl])
  have C (p c) : HI (fun x => ψ x^2*‖x p-c‖⁻¹) _ := (one p (hA c)).cf fun x => by rw [e1 p]
  --> C : ∀ (p : Fin 16) (c : Space), HI (fun x => ψ x ^ 2 * ‖x p - c‖⁻¹) (av1 (fun k => A c k k) p)
  have K (p k) : HI (fun x => dP p k ψ x^2) _ := (one p (w:=fun _ => 1) fun i j => (((n i).d k).ip ((n j).d k)).cf fun _ => mul_one _).cf fun x => by
    --> p : Fin 16;  k : Fin 3;  x : Cfg
    --> ⊢ dP p k ψ x ^ 2 = (∑ σ, cf σ * (pd k (χ (ob (σ p))) (x p) * ∏ i ∈ univ.erase p, χ (ob (σ i)) (x i))) ^ 2 * 1
    have := HasFDerivAt.fun_sum (u:=univ) fun (σ : Pm) _ => (HasFDerivAt.finset_prod (u:=univ) fun i _ => ((n (ob (σ i))).df (x i)).hasFDerivAt.comp x (hasFDerivAt_apply (𝕜:=ℝ) i x)).const_mul (cf σ)
    --> this : HasFDerivAt (fun y => ∑ i, cf i * ∏ i_1, (χ (ob (i i_1)) ∘ fun f => f i_1) y) (∑ i, cf i • ∑ i_1, (∏ j ∈ univ.erase i_1, (χ (ob (i j)) ∘ fun f => f j) x) • fderiv ℝ (χ (ob (i i_1))) (x i_1) ∘SL ContinuousLinearMap.proj i_1) x
    simp only [Function.comp_def] at this
    --> this : HasFDerivAt (fun y => ∑ x, cf x * ∏ x_1, χ (ob (x x_1)) (y x_1)) (∑ x_1, cf x_1 • ∑ x_2, (∏ x_3 ∈ univ.erase x_2, χ (ob (x_1 x_3)) (x x_3)) • fderiv ℝ (χ (ob (x_1 x_2))) (x x_2) ∘SL ContinuousLinearMap.proj x_2) x
    rw [mul_one,dP,eψ,this.fderiv,ContinuousLinearMap.sum_apply]; refine congrArg (·^2) (sum_congr rfl fun σ _ => ?_)
    --> σ : Pm;  x✝ : σ ∈ univ
    --> ⊢ (cf σ • ∑ x_1, (∏ x_2 ∈ univ.erase x_1, χ (ob (σ x_2)) (x x_2)) • fderiv ℝ (χ (ob (σ x_1))) (x x_1) ∘SL ContinuousLinearMap.proj x_1) (Pi.single p (ev k)) = …
    rw [ContinuousLinearMap.smul_apply,ContinuousLinearMap.sum_apply,Fintype.sum_eq_single p fun i k => by simp [k]]; /-> ⊢ cf σ • ((∏ x_1 ∈ univ.erase p, χ (ob (σ x_1)) (x x_1)) • fderiv ℝ (χ (ob (σ p))) (x p) ∘SL ContinuousLinearMap.proj p) (Pi.single p (ev k)) = … -/ simp [pd,mul_comm]
  --> K : ∀ (p : Fin 16) (k : Fin 3), HI (fun x => dP p k ψ x ^ 2) (av1 (fun k_1 => ip (pd k (χ k_1)) (pd k (χ k_1))) p)
  let g (a b : Fin 16) := G (ob a) (ob a) (ob b) (ob b)-if sp a = sp b then G (ob a) (ob b) (ob b) (ob a) else 0
  have E (p q) : HI (fun x => ψ x^2*‖x p-x q‖⁻¹) (∑ σ : Pm, cf σ^2*g (σ p) (σ q)) := by
    by_cases d : p=q
    --> d : p = q
    · rw [sum_eq_zero fun _ _ => by simp [g,d]]; /-> ⊢ HI (fun x => ψ x ^ 2 * ‖x p - x q‖⁻¹) 0 -/ constructor <;> simp [d]
    --> d : ¬p = q
    simp only [eψ,sq]
    --> ⊢ HI (fun x => ((∑ σ, cf σ * ∏ i, χ (ob (σ i)) (x i)) * ∑ σ, cf σ * ∏ i, χ (ob (σ i)) (x i)) * ‖x p - x q‖⁻¹) (∑ x, cf x * cf x * g (x p) (x q))
    refine (HI.bil (fun σ τ : Pm => (HI.pi2 (O σ τ) (hG (ob (σ p)) (ob (τ p)) (ob (σ q)) (ob (τ q))) d).cf fun x => ?_) univ univ cf cf).cg (fun x => rfl) (sum_congr rfl fun σ _ => ?_)
    --> σ τ : Pm;  x : Cfg
    --> ⊢ ((∏ i, χ (ob (σ i)) (x i)) * ∏ i, χ (ob (τ i)) (x i)) * ‖x p - x q‖⁻¹ = ER (χ (ob (σ p))) (χ (ob (τ p))) (χ (ob (σ q))) (χ (ob (τ q))) (x p, x q) * ∏ i ∈ (univ.erase p).erase q, χ (ob (σ i)) (x i) * χ (ob (τ i)) (x i)
    · rw [prod_mul_distrib,prod2 _ d,prod2 _ d,ER]; ring
    --> σ : Pm;  x✝ : σ ∈ univ
    --> ⊢ cf σ * cf σ * g (σ p) (σ q) = ∑ j, cf σ * (G (ob (σ p)) (ob (j p)) (ob (σ q)) (ob (j q)) * ∏ i ∈ (univ.erase p).erase q, dl (ob (σ i)) (ob (j i))) * cf j
    rw [Fintype.sum_eq_add σ (σ*.swap p q) (by simpa) fun τ k => cf_ag fun e => ?_]
    --> ⊢ cf σ * cf σ * g (σ p) (σ q) = cf σ * (G (ob (σ p)) (ob (σ p)) (ob (σ q)) (ob (σ q)) * ∏ i ∈ (univ.erase p).erase q, dl (ob (σ i)) (ob (σ i))) * cf σ + cf σ * (G (ob (σ p)) (ob ((σ * Equiv.swap p q) p)) (ob (σ q)) (ob ((σ * Equiv.swap p q) q)) * ∏ i ∈ (univ.erase p).erase q, dl (ob (σ i)) (ob ((σ * Equiv.swap p q) i))) * cf (σ * Equiv.swap p q)
    · rw [prod_eq_one fun _ _ => by simp [dl],prod_eq_one fun i m => by simp at m; /-> i : Fin 16;  m : ¬i = q ∧ ¬i = p  ⊢ dl (ob (σ i)) (ob ((σ * Equiv.swap p q) i)) = 1 -/ simp [dl,Equiv.swap_apply_of_ne_of_ne m.2 m.1]]
      --> ⊢ cf σ * cf σ * g (σ p) (σ q) = cf σ * (… * 1) * cf σ + cf σ * (… * 1) * cf (σ * Equiv.swap p q)
      by_cases z : cf σ=0; /-> z : cf σ = 0 -/ simp [z]
      --> z : ¬cf σ = 0
      by_cases e : sp p=sp q
      --> e : sp p = sp q
      · simp [g,cf_sp z,e,cf_sw σ d e]; /-> ⊢ cf σ * cf σ * (… - G (ob (σ p)) (ob (σ q)) (ob (σ q)) (ob (σ p))) = cf σ * G (ob (σ p)) (ob (σ p)) (ob (σ q)) (ob (σ q)) * cf σ + -(cf σ * G (ob (σ p)) (ob (σ q)) (ob (σ q)) (ob (σ p)) * cf σ) -/ ring
      --> e : ¬sp p = sp q
      · rw [show cf (σ*.swap p q)=0 from if_neg fun h => e (by simpa [cf_sp z] using h q)]; simp [g,cf_sp z,e]; /-> ⊢ cf σ * cf σ * … = cf σ * G (ob (σ p)) (ob (σ p)) (ob (σ q)) (ob (σ q)) * cf σ -/ ring
    --> τ : Pm;  k : τ ≠ σ ∧ τ ≠ σ * Equiv.swap p q;  e : ∀ i ∈ (univ.erase p).erase q, τ i = σ i  ⊢ False
    · clear * - e k d; simp at e
      --> e : ∀ (i : Fin 16), ¬i = q → ¬i = p → τ i = σ i
      have a (i) (h : i=p ∨ i=q) : τ i=σ p ∨ τ i=σ q := by obtain ⟨j,h⟩ := σ.surjective (τ i); have := e j; have := τ.injective (a₁:=j) (a₂:=i); clear e k; /-> j : Fin 16;  h : σ j = τ i;  this✝ : ¬j = q → ¬j = p → τ j = σ j;  this : τ j = τ i → j = i -/ grind
      have b := a q (.inr rfl); have c := τ.injective.ne d
      --> b : τ q = σ p ∨ τ q = σ q;  c : τ p ≠ τ q
      rcases a p (.inl rfl) with h|h
      --> h : τ p = σ p
      · refine k.1 (Equiv.ext fun i => ?_); have := e i; clear e k a; /-> i : Fin 16;  this : ¬i = q → ¬i = p → τ i = σ i  ⊢ τ i = σ i -/ grind
      --> h : τ p = σ q
      · refine k.2 (Equiv.ext fun i => ?_); have := e i; clear e k a; rw [Equiv.Perm.mul_apply,Equiv.swap_apply_def]; /-> i : Fin 16;  this : ¬i = q → ¬i = p → τ i = σ i  ⊢ τ i = σ (if i = p then q else if i = q then p else i) -/ grind
  refine cutoff ?_ (fun i j d e x => ?_) N NS_pos (fun p k => (K p k).i) (fun p q => (E p q).i) (fun p c => (C p c).i) ?_ ?_ ?_
  --> ⊢ ContDiff ℝ (↑⊤) ψ
  · rw [eψ]; /-> ⊢ ContDiff ℝ ↑⊤ fun x => ∑ σ, cf σ * ∏ i, χ (ob (σ i)) (x i) -/ exact .sum fun σ _ => contDiff_const.mul (contDiff_prod fun i _ => (n _).s.comp (contDiff_apply ℝ Space i))
  --> i j : Fin 16;  d : i ≠ j;  e : ↑i < 8 ↔ ↑j < 8;  x : Fin 16 → Space
  --> ⊢ ψ (x ∘ ⇑(Equiv.swap i j)) = -ψ x
  · simp only [eψ]; rw [← sum_neg_distrib]; refine Fintype.sum_equiv (Equiv.mulRight (.swap i j)) _ _ fun σ => ?_
    --> σ : Pm
    --> ⊢ cf σ * ∏ i_1, χ (ob (σ i_1)) ((x ∘ ⇑(Equiv.swap i j)) i_1) = -(cf ((Equiv.mulRight (Equiv.swap i j)) σ) * ∏ i_1, χ (ob (((Equiv.mulRight (Equiv.swap i j)) σ) i_1)) (x i_1))
    rw [Equiv.coe_mulRight,cf_sw σ d (by simpa [sp] using e),neg_mul,neg_neg]; congr 1; /-> ⊢ … = ∏ i_1, χ (ob (((fun x => x * Equiv.swap i j) σ) i_1)) (x i_1) -/ exact Fintype.prod_equiv (.swap i j) _ _ (by simp)
  --> ⊢ KT ψ = NS * (2 * ∑ k ∈ range 8, TT (χ k) (χ k))
  · simp only [KT,kP,(K _ _).e,← mul_sum,Fin.sum_univ_three,sum_add_distrib,av1_sum,TT,← sum_div]; /-> ⊢ 1 / 2 * (NS * (2 * ∑ k ∈ range 8, ip (pd 0 (χ k)) (pd 0 (χ k))) + NS * (2 * ∑ k ∈ range 8, ip (pd 1 (χ k)) (pd 1 (χ k))) + NS * (2 * ∑ k ∈ range 8, ip (pd 2 (χ k)) (pd 2 (χ k)))) = NS * (2 * ((∑ x ∈ range 8, ip (pd 0 (χ x)) (pd 0 (χ x)) + ∑ x ∈ range 8, ip (pd 1 (χ x)) (pd 1 (χ x)) + ∑ x ∈ range 8, ip (pd 2 (χ x)) (pd 2 (χ x))) / 2)) -/ ring
  --> ⊢ Vee ψ = NS * ∑ i ∈ range 8, ∑ j ∈ range 8, (2 * G i i j j - G i j j i)
  · simp only [Vee,vP,(E _ _).e]; rw [sum_comm_cycle,mul_sum,NS,sum_mul]; refine sum_congr rfl fun σ _ => ?_
    --> σ : Pm;  x✝ : σ ∈ univ  ⊢ 1 / 2 * ∑ x, ∑ y, cf σ ^ 2 * g (σ x) (σ y) = cf σ ^ 2 * …
    simp only [← mul_sum,Equiv.sum_comp σ (g _),Equiv.sum_comp σ fun a => ∑ b, g a b]; rw [mul_left_comm]; congr 1
    --> ⊢ 1 / 2 * ∑ i, ∑ b, g i b = ∑ i ∈ range 8, ∑ j ∈ range 8, (2 * G i i j j - G i j j i)
    have s (f : Bool → ℕ → ℝ) : ∑ i, f (sp i) (ob i) = ∑ k ∈ range 8, (f true k+f false k) := by simp [Fin.sum_univ_succ,sum_range_succ,ob,sp]; /-> ⊢ f true 0 + (f true 1 + (f true 2 + (f true 3 + (f true 4 + (f true 5 + (f true 6 + (f true 7 + (f false 0 + (f false 1 + (f false 2 + (f false 3 + (f false 4 + (f false 5 + (f false 6 + f false 7)))))))))))))) = f true 0 + f false 0 + (f true 1 + f false 1) + (f true 2 + f false 2) + (f true 3 + f false 3) + (f true 4 + f false 4) + (f true 5 + f false 5) + (f true 6 + f false 6) + (f true 7 + f false 7) -/ ring
    refine (congrArg _ (s fun u i => ∑ b, (G i i (ob b) (ob b)-if u = sp b then G i (ob b) (ob b) i else 0))).trans ?_
    --> ⊢ 1 / 2 * ∑ k ∈ range 8, (∑ b, (G k k (ob b) (ob b) - if true = sp b then G k (ob b) (ob b) k else 0) + ∑ b, (G k k (ob b) (ob b) - if false = sp b then G k (ob b) (ob b) k else 0)) = …
    have r (u i) := s fun v j => G i i j j-if u = v then G i j j i else 0
    --> r : ∀ (u : Bool) (i : ℕ), ∑ i_1, (G i i (ob i_1) (ob i_1) - if u = sp i_1 then G i (ob i_1) (ob i_1) i else 0) = ∑ k ∈ range 8, ((G i i k k - if u = true then G i k k i else 0) + (G i i k k - if u = false then G i k k i else 0))
    simp only [r]; spush; simp only [reduceCtorEq,if_true,if_false]; /-> ⊢ ∑ x ∈ range 8, ∑ x_1 ∈ range 8, 1 / 2 * (G x x x_1 x_1 - G x x_1 x_1 x + (G x x x_1 x_1 - 0) + (G x x x_1 x_1 - 0 + (G x x x_1 x_1 - G x x_1 x_1 x))) = … -/ sring
  --> ⊢ Ven t ψ = NS * ∑ a ∈ range 4, Zc a * (2 * ∑ k ∈ range 8, A (Rn t a) k k)
  · simp only [Ven,vP,(C _ _).e]; rw [sum_comm]; simp only [← mul_sum,av1_sum]; rw [mul_sum]; /-> ⊢ ∑ x ∈ range 4, Zc x * (NS * (2 * ∑ k ∈ range 8, A (Rn t x) k k)) = ∑ i ∈ range 4, NS * (Zc i * (2 * ∑ k ∈ range 8, A (Rn t i) k k)) -/ exact sum_congr rfl fun _ _ => by ring
def ps (s : ℕ → ℝ) (a b : ℕ) : ℝ := s a*s b/(s a+s b)
def pc (s : ℕ → ℝ) (c : ℕ → Space) (a b : ℕ) : Space := mid (s a) (s b) (c a) (c b)
def pK (s : ℕ → ℝ) (c : ℕ → Space) (a b : ℕ) : ℝ := hk (s a+s b) (‖c a-c b‖^2)
lemma ps_pos {s : ℕ → ℝ} (h : ∀ i, 0<s i) (a b) : 0<ps s a b := div_pos (mul_pos (h a) (h b)) (add_pos (h a) (h b))
def tw (a b : ℕ) : ℕ := if a = b then 1 else 2
lemma sym_sum (n) (f : ℕ → ℕ → ℝ) (h : ∀ a b, f a b = f b a) : ∑ a ∈ range n, ∑ b ∈ range n, f a b = ∑ a ∈ range n, ∑ b ∈ range (a+1), tw a b*f a b := by
  induction n with
  | zero => simp
  | succ n ih =>
    have : ∑ b ∈ range n, tw n b*f n b = 2*∑ b ∈ range n, f n b := by rw [mul_sum]; exact sum_congr rfl fun b m => by simp [tw,(mem_range.1 m).ne']
    rw [sum_range_succ,sum_range_succ _ n,sum_range_succ _ n,← ih,sum_range_succ,this]; simp [sum_range_succ,sum_add_distrib,h _ n,tw]; ring
lemma sym8 (n) (f : ℕ → ℕ → ℕ → ℕ → ℝ) (h : ∀ a b c d, f a b c d = f b a c d) (k : ∀ a b c d, f a b c d = f c d a b) :
    ∑ a ∈ range n, ∑ b ∈ range n, ∑ c ∈ range n, ∑ d ∈ range n, f a b c d = ∑ a ∈ range n, ∑ c ∈ range (a+1), tw a c*∑ b ∈ range (a+1), tw a b*∑ d ∈ range (c+1), tw c d*f a b c d := by
  rw [sym_sum n _ fun a b => by simp only [h a b],← sym_sum n fun a c => ∑ b ∈ range (a+1), _]
  --> ⊢ ∑ a ∈ range n, ∑ b ∈ range (a + 1), ↑(tw a b) * … = ∑ a ∈ range n, ∑ b ∈ range n, ∑ b_1 ∈ range (a + 1), ↑(tw a b_1) * ∑ d ∈ range (b + 1), ↑(tw b d) * f a b_1 b d
  · refine sum_congr rfl fun a _ => ?_; rw [sum_comm]; refine sum_congr rfl fun b _ => ?_
    --> a : ℕ;  x✝¹ : a ∈ range n;  b : ℕ;  x✝ : b ∈ range (a + 1)
    --> ⊢ … = ∑ x ∈ range n, ↑(tw a b) * ∑ d ∈ range (x + 1), ↑(tw x d) * f a b x d
    rw [sym_sum n _ fun c d => by rw [k,h,k],mul_sum]
  --> ⊢ ∀ (a b : ℕ), ∑ b_1 ∈ range (a + 1), ↑(tw a b_1) * ∑ d ∈ range (b + 1), ↑(tw b d) * f a b_1 b d = ∑ b_1 ∈ range (b + 1), ↑(tw b b_1) * ∑ d ∈ range (a + 1), ↑(tw a d) * f b b_1 a d
  · intro a c; spush; rw [sum_comm]; simp only [k a]; /-> a c : ℕ  ⊢ ∑ x ∈ range (c + 1), ∑ x_1 ∈ range (a + 1), ↑(tw a x_1) * (↑(tw c x) * f c x a x_1) = ∑ x ∈ range (c + 1), ∑ i ∈ range (a + 1), ↑(tw c x) * (↑(tw a i) * f c x a i) -/ sring
def eri4 (s : ℕ → ℝ) (c : ℕ → Space) (a b d e : ℕ) : ℝ := pK s c a b*pK s c d e*cl (ps s a b+ps s d e) (‖pc s c a b-pc s c d e‖^2)
lemma hf_ub {s : ℕ → ℝ} {c : ℕ → Space} (h : ∀ i, 0<s i) (n) (C P : ℕ → ℕ → ℝ) (eP : ∀ a b, P a b = ∑ k ∈ range 8, C k a*C k b)
    (o : ∀ i<8, ∀ j<8, ∑ a ∈ range n, ∑ b ∈ range n, C i a*pK s c a b*C j b = dl i j) (t) :
    UB t (2*∑ a ∈ range n, ∑ b ∈ range n, P a b*TT (gs (s a) (c a)) (gs (s b) (c b)))
      (∑ a ∈ range n, ∑ d ∈ range (a+1), tw a d*∑ b ∈ range (a+1), tw a b*∑ e ∈ range (d+1), tw d e*(eri4 s c a b d e*(2*(P a b*P d e)-(P a d*P b e+P a e*P b d)/2)))
      (∑ m ∈ range 4, Zc m*(2*∑ a ∈ range n, ∑ b ∈ range n, P a b*(pK s c a b*cl (ps s a b) (‖pc s c a b-Rn t m‖^2)))) := by
  let φ a := gs (s a) (c a)
  have N (a) : Nice (φ a) := gs_nice (h a) _
  have M (a b x) : φ a x*φ b x = pK s c a b*gs (ps s a b) (pc s c a b) x := gs_mul (h a) (h b) _ _ x
  let χ k := lc (range n) (C k) φ
  have A (z i j) := HI.bil (f:=φ) (g:=φ) (w:=fun x => ‖x-z‖⁻¹) (fun a b => ((gs_cl1 (ps_pos h a b) (pc s c a b) z).mul (pK s c a b)).cf fun x => by rw [M,mul_assoc]) (range n) (range n) (C i) (C j)
  --> A : ∀ (z : Space) (i j : ℕ), HI (fun x => ((∑ i_1 ∈ range n, C i i_1 * φ i_1 x) * ∑ j_1 ∈ range n, C j j_1 * φ j_1 x) * ‖x - z‖⁻¹) (∑ i_1 ∈ range n, ∑ j_1 ∈ range n, C i i_1 * (pK s c i_1 j_1 * cl (ps s i_1 j_1) (‖pc s c i_1 j_1 - z‖ ^ 2)) * C j j_1)
  have E (a b d e) : HI (ER (φ a) (φ b) (φ d) (φ e)) (eri4 s c a b d e) := ((gs_cl2 (ps_pos h a b) (ps_pos h d e) _ _).mul _).cf fun x => by rw [ER,M,M]; /-> a b d e : ℕ;  x : Space × Space  ⊢ pK s c a b * gs (ps s a b) (pc s c a b) x.1 * (pK s c d e * gs (ps s d e) (pc s c d e) x.2) * ‖x.1 - x.2‖⁻¹ = pK s c a b * pK s c d e * (gs (ps s a b) (pc s c a b) x.1 * gs (ps s d e) (pc s c d e) x.2 * ‖x.1 - x.2‖⁻¹) -/ ring
  have G (i j k l) : HI (ER (χ i) (χ j) (χ k) (χ l)) (∑ a ∈ range n, ∑ b ∈ range n, C i a*(∑ d ∈ range n, ∑ e ∈ range n, C k d*eri4 s c a b d e*C l e)*C j b) :=
    (HI.bil (f:=fun a (x : Space × Space) => φ a x.1) (g:=fun a x => φ a x.1) (w:=fun x => χ k x.2*χ l x.2*‖x.1-x.2‖⁻¹) (fun a b =>
      (HI.bil (f:=fun a (x : Space × Space) => φ a x.2) (g:=fun a x => φ a x.2) (w:=fun x => φ a x.1*φ b x.1*‖x.1-x.2‖⁻¹) (fun d e => (E a b d e).cf fun x => by unfold ER; ring) _ _ _ _).cf fun x => by simp only [χ,lc]; ring) _ _ _ _).cf fun x => by simp only [ER,χ,lc]; /-> i j k l : ℕ;  x : Space × Space  ⊢ ((∑ i_1 ∈ range n, C i i_1 * φ i_1 x.1) * ∑ i ∈ range n, C j i * φ i x.1) * ((∑ i ∈ range n, C k i * φ i x.2) * ∑ i ∈ range n, C l i * φ i x.2) * ‖x.1 - x.2‖⁻¹ = ((∑ i_1 ∈ range n, C i i_1 * φ i_1 x.1) * ∑ i ∈ range n, C j i * φ i x.1) * (((∑ i ∈ range n, C k i * φ i x.2) * ∑ i ∈ range n, C l i * φ i x.2) * ‖x.1 - x.2‖⁻¹) -/ ring
  have Q (K : ℕ → ℕ → ℝ) : ∑ k ∈ range 8, ∑ a ∈ range n, ∑ b ∈ range n, C k a*K a b*C k b = ∑ a ∈ range n, ∑ b ∈ range n, P a b*K a b := by
    simp only [eP,sum_mul,sum_comm (s:=range 8) (t:=range n)]; /-> ⊢ ∑ x ∈ range n, ∑ y ∈ range n, ∑ x_1 ∈ range 8, C x_1 x * K x y * C x_1 y = ∑ x ∈ range n, ∑ x_1 ∈ range n, ∑ i ∈ range 8, C i x * C i x_1 * K x x_1 -/ sring
  have := slater (χ:=χ) (fun k => .lc N _ _) (fun i p j q => by rw [← o i p j q,ip_lc2 fun a => (N a).b]; congr! 4; exact (gs_ov (h _) (h _) _ _).e) A G t
  simp only [Q] at this
  convert this using 1
  --> ⊢ 2 * … = 2 * ∑ k ∈ range 8, TT (χ k) (χ k)
  · simp only [← Q,TT,χ,pd_lc N,ip_lc2 fun a => (N a).d _,Fin.sum_univ_three,φ]; spush; sring
  --> ⊢ ∑ a ∈ range n, … = ∑ i ∈ range 8, ∑ j ∈ range 8, (2 * ∑ a ∈ range n, ∑ b ∈ range n, (C i a * ∑ d ∈ range n, ∑ e ∈ range n, C j d * eri4 s c a b d e * C j e) * C i b - ∑ a ∈ range n, ∑ b ∈ range n, (C i a * ∑ d ∈ range n, ∑ e ∈ range n, C j d * eri4 s c a b d e * C i e) * C j b)
  have Ps (a b) : P a b = P b a := by simp only [eP,mul_comm]
  have e1 (a b d e) : eri4 s c a b d e = eri4 s c b a d e := by rw [← (E a b d e).e]; /-> ⊢ ∫ (x : Space × Space), ER (φ a) (φ b) (φ d) (φ e) x = eri4 s c b a d e -/ exact (E b a d e).eq fun x => by unfold ER; /-> x : Space × Space  ⊢ φ a x.1 * φ b x.1 * (φ d x.2 * φ e x.2) * ‖x.1 - x.2‖⁻¹ = φ b x.1 * φ a x.1 * (φ d x.2 * φ e x.2) * ‖x.1 - x.2‖⁻¹ -/ ring
  rw [← sym8 n _ (fun a b d e => by rw [e1,Ps a b]; ring) fun a b d e => by rw [eri4,eri4,add_comm (ps s a b),norm_sub_rev,Ps d a,Ps e b,Ps d b,Ps e a]; /-> a b d e : ℕ  ⊢ pK s c a b * pK s c d e * cl (ps s d e + ps s a b) (‖pc s c d e - pc s c a b‖ ^ 2) * … = pK s c d e * pK s c a b * cl (ps s d e + ps s a b) (‖pc s c d e - pc s c a b‖ ^ 2) * (2 * (P d e * P a b) - (P a d * P b e + P b d * P a e) / 2) -/ ring]
  --> ⊢ ∑ a ∈ range n, ∑ b ∈ range n, ∑ c_1 ∈ range n, ∑ d ∈ range n, eri4 s c a b c_1 d * (2 * (P a b * P c_1 d) - (P a c_1 * P b d + P a d * P b c_1) / 2) = …
  trans ∑ a ∈ range n, ∑ b ∈ range n, ∑ d ∈ range n, ∑ e ∈ range n, eri4 s c a b d e*(2*(P a b*P d e)-P a e*P b d)
  --> ⊢ … = ∑ a ∈ range n, ∑ b ∈ range n, ∑ d ∈ range n, ∑ e ∈ range n, eri4 s c a b d e * (2 * (P a b * P d e) - P a e * P b d)
  · have : ∑ a ∈ range n, ∑ b ∈ range n, ∑ d ∈ range n, ∑ e ∈ range n, eri4 s c a b d e*(P a d*P b e) = ∑ a ∈ range n, ∑ b ∈ range n, ∑ d ∈ range n, ∑ e ∈ range n, eri4 s c a b d e*(P a e*P b d) := by
      rw [sum_comm]; refine sum_congr rfl fun a _ => ?_; simp only [e1 _ a]; /-> a : ℕ;  x✝ : a ∈ range n  ⊢ ∑ x ∈ range n, ∑ x_1 ∈ range n, ∑ x_2 ∈ range n, eri4 s c a x x_1 x_2 * (P x x_1 * P a x_2) = … -/ sring
    simp only [mul_sub,← mul_div_assoc,mul_add,sum_sub_distrib,← sum_div,sum_add_distrib,this]; ring
  --> ⊢ ∑ a ∈ range n, ∑ b ∈ range n, ∑ d ∈ range n, ∑ e ∈ range n, eri4 s c a b d e * (2 * (P a b * P d e) - P a e * P b d) = …
  · simp only [eP,sum_mul_sum]; spush; simp only [sum_comm (s:=range 8) (t:=range n)]; sring
lemma gram_schmidt {n} {S c w : ℕ → ℕ → ℝ} {B : (ℕ → ℝ) → (ℕ → ℝ) → ℝ} (eB : ∀ x y, B x y = ∑ a ∈ range n, x a*∑ b ∈ range n, S a b*y b) (sy : ∀ a b, S a b = S b a)
    (e : ∀ k a, w k a = c k a-∑ j ∈ range k, B (w j) (c k)/B (w j) (c j)*w j a) (p : ∀ k<8, 0<B (w k) (c k)) :
    ∀ i<8, ∀ j<8, ∑ a ∈ range n, ∑ b ∈ range n, w i a/√(B (w i) (c i))*S a b*(w j b/√(B (w j) (c j))) = dl i j := by
  have s (x y) : B x y = B y x := by simp only [eB,mul_sum]; rw [sum_comm]; refine sum_congr rfl fun a _ => ?_; simp only [sy a]; /-> a : ℕ;  x✝ : a ∈ range n  ⊢ ∑ x_1 ∈ range n, x x_1 * (S x_1 a * y a) = ∑ x_1 ∈ range n, y a * (S x_1 a * x x_1) -/ sring
  have l (x k) : B x (w k) = B x (c k)-∑ j ∈ range k, B (w j) (c k)/B (w j) (c j)*B x (w j) := by
    simp only [s x,eB _ x,e k,sub_mul,sum_sub_distrib,sum_mul]; rw [sum_comm]; /-> ⊢ ∑ x_1 ∈ range n, c k x_1 * ∑ b ∈ range n, S x_1 b * x b - ∑ y ∈ range k, ∑ x_1 ∈ range n, B (w y) (c k) / B (w y) (c y) * w y x_1 * ∑ b ∈ range n, S x_1 b * x b = ∑ a ∈ range n, c k a * ∑ b ∈ range n, S a b * x b - ∑ x_1 ∈ range k, B (w x_1) (c k) / B (w x_1) (c x_1) * ∑ a ∈ range n, w x_1 a * ∑ b ∈ range n, S a b * x b -/ simp only [mul_assoc,← mul_sum]
  have o (k) : k ≤ 8 → ∀ i<k, ∀ j<k, B (w i) (w j) = if i=j then B (w i) (c i) else 0 := by
    induction k with
    --> ⊢ 0 ≤ 8 → ∀ i < 0, ∀ j < 0, B (w i) (w j) = if i = j then B (w i) (c i) else 0
    | zero => simp
    | succ k ih =>
      --> ih : k ≤ 8 → ∀ i < k, ∀ j < k, B (w i) (w j) = if i = j then B (w i) (c i) else 0
      --> ⊢ k + 1 ≤ 8 → ∀ i < k + 1, ∀ j < k + 1, B (w i) (w j) = if i = j then B (w i) (c i) else 0
      intro q; have ih := ih (by omega)
      --> q : k + 1 ≤ 8;  ih : ∀ i < k, ∀ j < k, B (w i) (w j) = if i = j then B (w i) (c i) else 0
      have a (i) (m : i<k) : B (w i) (w k) = 0 := by
        rw [l,sum_congr rfl fun j u => by rw [ih i m j (mem_range.1 u)]]; /-> ⊢ (B (w i) (c k) - ∑ j ∈ range k, B (w j) (c k) / B (w j) (c j) * if i = j then B (w i) (c i) else 0) = 0 -/ simp [m,(p i (by omega)).ne']
      intro i u j v; rcases Nat.lt_succ_iff_lt_or_eq.1 u with u|u <;> rcases Nat.lt_succ_iff_lt_or_eq.1 v with v|v
      --> i : ℕ;  u✝ : i < k + 1;  j : ℕ;  v✝ : j < k + 1;  u : i < k;  v : j < k
      · exact ih i u j v
      --> i : ℕ;  u✝ : i < k + 1;  j : ℕ;  v✝ : j < k + 1;  u : i < k;  v : j = k
      · simp [v,a i u,u.ne]
      --> i : ℕ;  u✝ : i < k + 1;  j : ℕ;  v✝ : j < k + 1;  u : i = k;  v : j < k
      · rw [s]; /-> ⊢ B (w j) (w i) = if i = j then B (w i) (c i) else 0 -/ simp [u,a j v,v.ne']
      --> i : ℕ;  u✝ : i < k + 1;  j : ℕ;  v✝ : j < k + 1;  u : i = k;  v : j = k
      · rw [u,v,l,sum_eq_zero fun j m => by rw [s (w k) (w j),a j (mem_range.1 m),mul_zero]]; /-> ⊢ B (w k) (c k) - 0 = if k = k then B (w k) (c k) else 0 -/ simp
  intro i u j v
  --> i : ℕ;  u : i < 8;  j : ℕ;  v : j < 8
  trans B (w i) (w j)/(√(B (w i) (c i))*√(B (w j) (c j)))
  --> ⊢ … = B (w i) (w j) / (√(B (w i) (c i)) * √(B (w j) (c j)))
  · rw [eB (w i) (w j)]; spush; /-> ⊢ … = ∑ x ∈ range n, ∑ i_1 ∈ range n, w i x * (S x i_1 * w j i_1) / … -/ sring
  --> ⊢ B (w i) (w j) / (√(B (w i) (c i)) * √(B (w j) (c j))) = dl i j
  rw [o 8 le_rfl i u j v,dl]; split_ifs with h
  --> h : i = j  ⊢ B (w i) (c i) / (√(B (w i) (c i)) * √(B (w j) (c j))) = 1
  · rw [h,mul_self_sqrt (p j v).le,div_self (p j v).ne']
  --> h : ¬i = j  ⊢ 0 / (√(B (w i) (c i)) * √(B (w j) (c j))) = 0
  · simp

-- Left out here: 24 repetitive declarations (ortho, refl, off, …, nhk_eq).
open Numerics
lemma ncl_eq {s} (h : 0<s) (D) : ncl s D = cl s D := by
  unfold ncl; dsimp only; split_ifs with k; /-> k : D / s < 1e-12  ⊢ 2 / √(PI * s) * boys 0 (D / s) = cl s D -/ rfl
  --> k : ¬D / s < 1e-12  ⊢ erf √(D / s) / √D = cl s D
  exact cl_erf h ((div_pos_iff_of_pos_right h).1 (by linarith))
lemma ndl_eq : ndl = dl := rfl
lemma ntw_eq : ntw = tw := rfl
lemma mid_PT (s t x y z a b c) : mid s t (PT x y z) (PT a b c) = PT (t/(s+t)*x+s/(s+t)*a) (t/(s+t)*y+s/(s+t)*b) (t/(s+t)*z+s/(s+t)*c) := by
  ext k; /-> k : Fin 3  ⊢ (mid s t (PT x y z) (PT a b c)).ofLp k = (PT (t / (s + t) * x + s / (s + t) * a) (t / (s + t) * y + s / (s + t) * b) (t / (s + t) * z + s / (s + t) * c)).ofLp k -/ fin_cases k <;> simp [mid]
lemma upper_c (F : Facts) (c) (h : c<15) : UB (Numerics.ht c) (HT c) (HV c) (HW c) := by
  have p (a) : 0<HS c a := lt_max_of_lt_left (by norm_num)
  let z a := PT (dHX c a) (dHY c a) (dHZ c a)
  have K (a b) : pK (HS c) z a b = HO c a b := by rw [pK,PT_d]; /-> ⊢ hk (HS c a + HS c b) ((dHX c a - dHX c b) ^ 2 + (dHY c a - dHY c b) ^ 2 + (dHZ c a - dHZ c b) ^ 2) = HO c a b -/ rfl
  have e (a b) : Hs c a b = ps (HS c) a b := rfl
  have Z (a b) : pc (HS c) z a b = PT (HX c a b) (HY c a b) (HZ c a b) := mid_PT ..
  have o := gram_schmidt (n:=nH) (S:=HO c) (c:=dHc c) (w:=Hw c) (fun _ _ => rfl) (fun a b => by rw [← K,← K,pK,pK,add_comm,norm_sub_rev]) (fun k a => by rw [Hw]; rfl) (F.upper.1 c h).2
  --> o : ∀ i < 8, ∀ j < 8, ∑ a ∈ range nH, ∑ b ∈ range nH, Hw c i a / √(∑ a ∈ range nH, Hw c i a * ∑ b ∈ range nH, HO c a b * dHc c i b) * HO c a b * (Hw c j b / √(∑ a ∈ range nH, Hw c j a * ∑ b ∈ range nH, HO c a b * dHc c j b)) = dl i j
  have := hf_ub (c:=z) p nH (fun k a => Hw c k a/√(Hn c k)) (HP c) (fun _ _ => rfl) (by simp only [K]; exact o) (Numerics.ht c)
  simp only [eri4,K,Z,gs_TT (p _) (p _),Rn,PT_d,sub_zero] at this; simp only [z,PT_d] at this
  simp only [HV,HR,HW,e,ncl_eq (ps_pos p _ _),ncl_eq (add_pos (ps_pos p _ _) (ps_pos p _ _))]; exact this
lemma PS_pos (l g) : 0<PS l g := lt_max_of_lt_left (by norm_num)
def ce (l g : ℕ) : Space := PT (dX l g) (dY l g) (dZ l g)
def pm (l g : ℕ) : Space → ℝ := gs (PS l g) (ce l g)
lemma pm_n (l g) : Nice (pm l g) := gs_nice (PS_pos l g) _
lemma DD_eq (l a b) : ‖ce l a-ce l b‖^2 = DD l a b := PT_d ..
lemma pm_ip (l a b) : ip (pm l a) (pm l b) = OV l a b := (gs_ov (PS_pos l a) (PS_pos l b) _ _).e.trans (by rw [DD_eq]; /-> ⊢ hk (PS l a + PS l b) (DD l a b) = OV l a b -/ rfl)
def ff (l i : ℕ) : Space → ℝ := lc (range (86+nB)) (FC l i) (pm l)
lemma ff_b (l i) : BI (ff l i) := .lc _ _ fun g => (pm_n l g).b
lemma ff_pm (l i g) : ip (ff l i) (pm l g) = FO l i g := by rw [ff,ip_lc (fun g => (pm_n l g).b) (pm_n l g).b.b]; /-> ⊢ ∑ i_1 ∈ range (86 + nB), FC l i i_1 * ip (pm l i_1) (pm l g) = FO l i g -/ simp only [pm_ip,FO]
lemma ff_ff (l i j) : ip (ff l i) (ff l j) = FS l i j := by rw [ip_comm,ff,ip_lc (fun g => (pm_n l g).b) (ff_b l i).b]; /-> ⊢ ∑ i_1 ∈ range (86 + nB), FC l j i_1 * ip (pm l i_1) (ff l i) = FS l i j -/ simp only [ip_comm (pm _ _),ff_pm,FS]
def mvv (n : ℕ) (Y : ℕ → ℕ → ℝ) (w : ℕ → ℝ) (a : ℕ) : ℝ := ∑ x ∈ range n, Y a x*w x
section
variable {ι : Type} {s : Finset ι} {K L : ι → ι → ℝ} {y z : ι → ℝ}
lemma QF_add : QF s (fun i j => K i j+L i j) y = QF s K y+QF s L y := by unfold QF; spush; sring
lemma QF_sub : QF s (fun i j => K i j-L i j) y = QF s K y-QF s L y := by unfold QF; spush; sring
lemma QF_mul (c : ℝ) : QF s (fun i j => c*K i j) y = c*QF s K y := by unfold QF; spush; sring
lemma QF_sc (c : ℝ) : QF s K (fun i => c*y i) = c^2*QF s K y := by unfold QF; spush; /-> ⊢ ∑ x ∈ s, ∑ x_1 ∈ s, c * y x * K x x_1 * (c * y x_1) = ∑ x ∈ s, ∑ i ∈ s, c ^ 2 * (y x * K x i * y i) -/ sring
lemma QF_cg (h : ∀ i ∈ s, ∀ j ∈ s, K i j = L i j) (e : ∀ i ∈ s, y i = z i) : QF s K y = QF s L z := sum_congr rfl fun i a => sum_congr rfl fun j b => by rw [h i a j b,e i a,e j b]
lemma QF_dg [DecidableEq ι] (d : ι → ℝ) : QF s (fun i j => if i = j then d i else 0) y = ∑ i ∈ s, d i*y i^2 := sum_congr rfl fun i a => by simp [a]; /-> ⊢ y i * d i * y i = d i * y i ^ 2 -/ ring
lemma QF_dl [DecidableEq ι] : QF s (fun i j => dl i j) y = ∑ i ∈ s, y i^2 := (QF_dg fun _ => 1).trans (by simp)
end
lemma QF_mv (m n K Y w) : QF (range m) K (mvv n Y w) = QF (range n) (fun x y => ∑ a ∈ range m, (∑ b ∈ range m, K a b*Y b y)*Y a x) w := by
  unfold QF mvv; spush; simp only [sum_range,sum_comm (γ:=Fin m) (α:=Fin n)]; rw [sum_comm]; /-> ⊢ ∑ y, ∑ x, ∑ x_1, ∑ x_2, Y ↑x_1 ↑y * w ↑y * K ↑x_1 ↑x_2 * (Y ↑x_2 ↑x * w ↑x) = ∑ i, ∑ i_1, ∑ i_2, ∑ i_3, w ↑i * (K ↑i_2 ↑i_3 * Y ↑i_3 ↑i_1 * Y ↑i_2 ↑i) * w ↑i_1 -/ sring
lemma QF_lo {n} {K : ℕ → ℕ → ℝ} (h : ∀ a<n, ∀ b<n, K a b = K b a) (y) : QF (range n) (fun a b => if b ≤ a then tw a b*K a b else 0) y = QF (range n) K y := by
  apply mul_left_cancel₀ two_ne_zero; rw [two_mul]; unfold QF; nth_rw 1 [sum_comm]; spush
  --> ⊢ ∑ x ∈ range n, ∑ x_1 ∈ range n, ((y x_1 * if x ≤ x_1 then ↑(tw x_1 x) * K x_1 x else 0) * y x + (y x * if x_1 ≤ x then ↑(tw x x_1) * K x x_1 else 0) * y x_1) = ∑ x ∈ range n, ∑ i ∈ range n, 2 * (y x * K x i * y i)
  refine sum_congr rfl fun a p => sum_congr rfl fun b q => ?_
  --> a : ℕ;  p : a ∈ range n;  b : ℕ;  q : b ∈ range n
  --> ⊢ (y b * if a ≤ b then ↑(tw b a) * K b a else 0) * y a + (y a * if b ≤ a then ↑(tw a b) * K a b else 0) * y b = 2 * (y a * K a b * y b)
  rw [h a (mem_range.1 p) b (mem_range.1 q)]; unfold tw; /-> ⊢ (y b * if a ≤ b then ↑(if b = a then 1 else 2) * K b a else 0) * y a + (y a * if b ≤ a then ↑(if a = b then 1 else 2) * K b a else 0) * y b = 2 * (y a * K b a * y b) -/ split_ifs <;> first | omega | (push_cast; ring)
lemma Numerics.psd.q {n K} (h : psd n K) (y) : 0 ≤ QF (range n) K y := h y
def fx {n} (y : Fin n → ℝ) (i : ℕ) : ℝ := if h : i<n then y ⟨i,h⟩ else 0
@[simp] lemma fx_a {n} (y : Fin n → ℝ) (i : Fin n) : fx y i = y i := dif_pos i.2
lemma surj {n B} (h : ∀ y, (∀ a<n, mvv n B y a = 0) → ∑ i ∈ range n, y i^2 ≤ 0) (b : ℕ → ℝ) : ∃ y, ∀ a<n, mvv n B y a = b a := by
  let M := (Matrix.of fun i j : Fin n => B i j).mulVecLin
  have e (y a p) : mvv n B (fx y) a = M y ⟨a,p⟩ := by simp [mvv,sum_range,M,Matrix.mulVec,dotProduct,mul_comm]
  obtain ⟨y,k⟩ := LinearMap.surjective_of_injective ((injective_iff_map_eq_zero M).2 fun y k => funext fun i => by
    --> y : Fin n → ℝ;  k : M y = 0;  i : Fin n  ⊢ y i = 0 i
    simpa using (single_le_sum (fun i _ => sq_nonneg (fx y i)) (mem_range.2 i.2)).trans (h (fx y) fun a p => by rw [e y a p,k]; rfl)) (b ·)
  --> y : Fin n → ℝ;  k : M y = fun x => b ↑x
  exact ⟨fx y,fun a p => by rw [e y a p,k]⟩
lemma ZZ_sd (n) (A B : ℕ → ℕ) : (((∑ x ∈ range n, A x*B x)+n*1125899906842624 : ℕ):ℝ)-((33554432*((∑ x ∈ range n, A x)+∑ x ∈ range n, B x) : ℕ):ℝ) = ∑ x ∈ range n, ((A x:ℝ)-33554432)*(B x-33554432) := by
  simp [sub_mul,mul_sub,← mul_sum,← sum_mul]; /-> ⊢ ∑ x ∈ range n, ↑(A x) * ↑(B x) + ↑n * 1125899906842624 - 33554432 * (∑ x ∈ range n, ↑(A x) + ∑ x ∈ range n, ↑(B x)) = ∑ x ∈ range n, ↑(A x) * ↑(B x) - 33554432 * ∑ i ∈ range n, ↑(B i) - ((∑ i ∈ range n, ↑(A i)) * 33554432 - ↑n * (33554432 * 33554432)) -/ ring
lemma PP4 (i j) : PP i j<4 := by unfold PP; /-> ⊢ (dPar i + dPar j) % 2 + 2 * ((dPar i / 2 + dPar j / 2) % 2) < 4 -/ omega
def om (l : ℕ) (x : Space × Space) : ℝ := ES 13 (dOc l) (fun i => OB l i-0.0) (‖x.1-x.2‖^2)
lemma KS_pos (k) : 0<KS k := lt_max_of_lt_left (by norm_num)
lemma om_f (F : Facts) {l} (h : l<3) (x y) : 0<om l (x,y) ∧ (x ≠ y → (om l (x,y))⁻¹ ≤ 1.000138*‖x-y‖⁻¹+0.0005-KK 24 (dKw l) KS 0 (‖x-y‖^2)) := by
  obtain ⟨a,b,c⟩ := F.split l h
  --> a : 0 < kotail l (G 1 (dGn 1))
  --> b : 1 / (rexp (0.0 * G 1 (dGn 1)) * kotail l (G 1 (dGn 1))) ≤ 5e-4 + kktail l (G 1 (dGn 1))
  --> c : ∀ k < dGn 1, ∀ j < 2, 0 < kglow l (G 1 k) (G 1 (k + j)) ∧ 1 / kglow l (G 1 k) (G 1 (k + j)) ≤ 1.000138 * ((3 - G 1 (k + j) / G 1 (k + 1)) / (2 * √(G 1 (k + 1)))) + 5e-4 + kklow l (G 1 k) (G 1 (k + j))
  have := ES_W (n:=13) (c:=dOc l) (b:=OB l) (m:=24) (w:=KW l) (s:=KE) (N:=dGn 1) (β:=1.000138) (η:=0.0005) (F.grid 1 (by simp)) (by norm_num) (fun _ _ => abs_nonneg _) (fun i _ => (one_div_pos.2 (KS_pos i)).le) a b c (‖x-y‖^2) (sq_nonneg _)
  --> this : 0 < ES 13 (dOc l) (fun i => OB l i - 0.0) (‖x - y‖ ^ 2) ∧ (0 < ‖x - y‖ ^ 2 → (ES 13 (dOc l) (fun i => OB l i - 0.0) (‖x - y‖ ^ 2))⁻¹ ≤ 1.000138 / √(‖x - y‖ ^ 2) + 5e-4 + ES 24 (KW l) KE (‖x - y‖ ^ 2))
  refine ⟨this.1,fun n => (this.2 (pow_pos (norm_pos_iff.2 (sub_ne_zero.2 n)) 2)).trans_eq ?_⟩
  --> n : x ≠ y  ⊢ 1.000138 / √(‖x - y‖ ^ 2) + 5e-4 + ES 24 (KW l) KE (‖x - y‖ ^ 2) = …
  rw [sqrt_sq (norm_nonneg _),sub_eq_add_neg _ (KK ..),KK,← sum_neg_distrib,div_eq_mul_inv]; congr 1
  --> ⊢ ES 24 (KW l) KE (‖x - y‖ ^ 2) = ∑ x_1 ∈ range 24, -(dKw l x_1 * hk (KS x_1 + 0) (‖x - y‖ ^ 2))
  exact sum_congr rfl fun k _ => by rw [hk_exp,add_zero,KW,KE,nhk_eq]; /-> k : ℕ;  x✝ : k ∈ range 24  ⊢ -(dKw l k * hk (KS k) 0) * rexp (-(1 / KS k * ‖x - y‖ ^ 2)) = -(dKw l k * (hk (KS k) 0 * rexp (-(1 / KS k * ‖x - y‖ ^ 2)))) -/ ring
lemma om_c (F : Facts) {l} (h : l<3) : Continuous fun x => (om l x)⁻¹ := .inv₀ (by unfold om ES; fun_prop) fun x => (om_f F h x.1 x.2).1.ne'
end
section
open Numerics
def EW (l : ℕ) (f g h k : Space → ℝ) (v : ℝ) : Prop := HI (fun x : Space × Space => f x.1*g x.1*(h x.2*k x.2)*om l x) v
section
variable {l : ℕ} {f g h k : Space → ℝ} {v w : ℝ}
lemma EW.a (H : EW l f g h k v) : EW l g f h k v := HI.cf H fun _ => by ring
lemma EW.b (H : EW l f g h k v) : EW l f g k h v := HI.cf H fun _ => by ring
lemma EW.s (H : EW l f g h k v) : EW l h k f g v := (HI.comp H (e:=.prodComm) Measure.measurePreserving_swap).cf fun x => by rw [om,norm_sub_rev,mul_comm (h _*_)]; /-> ⊢ f x.2 * g x.2 * (h x.1 * k x.1) * ES 13 (dOc l) (fun i => OB l i - 0.0) (‖x.2 - x.1‖ ^ 2) = f (MeasurableEquiv.prodComm x).1 * g (MeasurableEquiv.prodComm x).1 * (h (MeasurableEquiv.prodComm x).2 * k (MeasurableEquiv.prodComm x).2) * om l (MeasurableEquiv.prodComm x) -/ rfl
lemma EW.l1 {f : ℕ → Space → ℝ} {v : ℕ → ℝ} {n y} (H : ∀ i<n, EW l (f i) g h k (v i)) : EW l (lc (range n) y f) g h k (∑ i ∈ range n, y i*v i) :=
  (HI.sum' _ fun i m => HI.mul (H i (mem_range.1 m)) (y i)).cf fun x => by simp only [lc,sum_mul,mul_assoc]
lemma EW.l2 {f : ℕ → Space → ℝ} {v : ℕ → ℝ} {n y} (H : ∀ i<n, EW l g (f i) h k (v i)) : EW l g (lc (range n) y f) h k (∑ i ∈ range n, y i*v i) := (EW.l1 fun i m => (H i m).a).a
lemma EW.l3 {f : ℕ → Space → ℝ} {v : ℕ → ℝ} {n y} (H : ∀ i<n, EW l g h (f i) k (v i)) : EW l g h (lc (range n) y f) k (∑ i ∈ range n, y i*v i) := (EW.l1 fun i m => (H i m).s).s
lemma EW.l4 {f : ℕ → Space → ℝ} {v : ℕ → ℝ} {n y} (H : ∀ i<n, EW l g h k (f i) (v i)) : EW l g h k (lc (range n) y f) (∑ i ∈ range n, y i*v i) := (EW.l2 fun i m => (H i m).s).s
lemma EW.m1 {f : ℕ → Space → ℝ} {i j} (H : EW l (f (max i j)) (f (min i j)) h k v) : EW l (f i) (f j) h k v := by
  rcases le_total i j with e|e; simpa [e] using H.a; /-> e : j ≤ i -/ simpa [e] using H
lemma EW.m2 {f : ℕ → Space → ℝ} {i j} (H : EW l h k (f (max i j)) (f (min i j)) v) : EW l h k (f i) (f j) v := H.s.m1.s
lemma PGb_ew {a b c d} (ha : a<86) (hb : b<86) (hc : c<86) (hd : d<86) : EW l (pm l a) (pm l b) (pm l c) (pm l d) (PGb l a b c d) := by
  have u {a} (h : a<86) : PS l a ≤ 4.6 := by rw [PS,if_pos h]; /-> ⊢ max (1 / 1073741824) (min 4.6 (dS l a)) ≤ 4.6 -/ exact max_le (by norm_num) (min_le_left _ _)
  have P := PS_pos l
  --> P : ∀ (g : ℕ), 0 < PS l g
  have q {a b} (h : a<86) (k : b<86) : Qs l a b ≤ 2.3 := by rw [Qs,div_le_iff₀ (add_pos (P a) (P b))]; /-> ⊢ PS l a * PS l b ≤ 2.3 * (PS l a + PS l b) -/ nlinarith [u h,u k,P a,P b]
  have p (a b) : 0<Qs l a b := ps_pos P a b
  have M (a b x) : pm l a x*pm l b x = OV l a b*gs (Qs l a b) (PT (QX l a b) (QY l a b) (QZ l a b)) x := by rw [pm,pm,gs_mul (P a) (P b),DD_eq,ce,ce,mid_PT]; /-> ⊢ hk (PS l a + PS l b) (DD l a b) * gs (PS l a * PS l b / (PS l a + PS l b)) (PT (PS l b / (PS l a + PS l b) * dX l a + PS l a / (PS l a + PS l b) * dX l b) (PS l b / (PS l a + PS l b) * dY l a + PS l a / (PS l a + PS l b) * dY l b) (PS l b / (PS l a + PS l b) * dZ l a + PS l a / (PS l a + PS l b) * dZ l b)) x = … -/ rfl
  have := (HI.sum (range 13) fun k => (gs_pair (p a b) (p c d) (PT (QX l a b) (QY l a b) (QZ l a b)) (PT (QX l c d) (QY l c d) (QZ l c d)) (by fun_prop) (gs_ek (γ:=OG l k) (add_pos (p a b) (p c d))
    (by unfold OG OB; nlinarith [abs_nonneg (dOb l k),p a b,p c d,q ha hb,q hc hd]) _)).mul (dOc l k)).mul (OV l a b*OV l c d)
  --> this : HI (fun x => OV l a b * OV l c d * ∑ i ∈ range 13, dOc l i * (gs (Qs l a b) (PT (QX l a b) (QY l a b) (QZ l a b)) x.1 * gs (Qs l c d) (PT (QX l c d) (QY l c d) (QZ l c d)) x.2 * rexp (-(OG l i * ‖x.1 - x.2‖ ^ 2)))) (OV l a b * OV l c d * ∑ i ∈ range 13, dOc l i * ek (OG l i) (Qs l a b + Qs l c d) (‖PT (QX l a b) (QY l a b) (QZ l a b) - PT (QX l c d) (QY l c d) (QZ l c d)‖ ^ 2))
  rw [PT_d] at this
  --> this : HI … (OV l a b * OV l c d * ∑ i ∈ range 13, dOc l i * ek (OG l i) (Qs l a b + Qs l c d) ((QX l a b - QX l c d) ^ 2 + (QY l a b - QY l c d) ^ 2 + (QZ l a b - QZ l c d) ^ 2))
  exact this.cf fun x => by simp only [M,om,ES,OG]; spush; /-> x : Space × Space  ⊢ (long) -/ sring
lemma PG_ew {a b c d} (ha : a<86) (hb : b<86) (hc : c<86) (hd : d<86) : EW l (pm l a) (pm l b) (pm l c) (pm l d) (PG l a b c d) := by
  apply EW.m1; apply EW.m2; unfold PG PGm PGt; dsimp only
  split_ifs with e <;> try omega
  --> e : dI (dT (max a b) (min a b)) = max a b ∧ dJ (dT (max a b) (min a b)) = min a b ∧ dI (dT (max c d) (min c d)) = max c d ∧ dJ (dT (max c d) (min c d)) = min c d
  --> h✝ : dT (max c d) (min c d) ≤ dT (max a b) (min a b)
  --> ⊢ EW l (pm l (max a b)) (pm l (min a b)) (pm l (max c d)) (pm l (min c d)) (PGb l (dI (dT (max a b) (min a b))) (dJ (dT (max a b) (min a b))) (dI (dT (max c d) (min c d))) (dJ (dT (max c d) (min c d))))
  · rw [e.1,e.2.1,e.2.2.1,e.2.2.2]; /-> ⊢ EW l (pm l (max a b)) (pm l (min a b)) (pm l (max c d)) (pm l (min c d)) (PGb l (max a b) (min a b) (max c d) (min c d)) -/ apply PGb_ew <;> omega
  --> e : dI (dT (max a b) (min a b)) = max a b ∧ dJ (dT (max a b) (min a b)) = min a b ∧ dI (dT (max c d) (min c d)) = max c d ∧ dJ (dT (max c d) (min c d)) = min c d
  --> h✝¹ : ¬dT (max c d) (min c d) ≤ dT (max a b) (min a b)
  --> h✝ : dT (max a b) (min a b) ≤ dT (max c d) (min c d)
  --> ⊢ EW l (pm l (max a b)) (pm l (min a b)) (pm l (max c d)) (pm l (min c d)) (PGb l (dI (dT (max c d) (min c d))) (dJ (dT (max c d) (min c d))) (dI (dT (max a b) (min a b))) (dJ (dT (max a b) (min a b))))
  · rw [e.1,e.2.1,e.2.2.1,e.2.2.2]; apply EW.s; /-> ⊢ EW l (pm l (max c d)) (pm l (min c d)) (pm l (max a b)) (pm l (min a b)) (PGb l (max c d) (min c d) (max a b) (min a b)) -/ apply PGb_ew <;> omega
  --> e : ¬(dI (dT (max a b) (min a b)) = max a b ∧ dJ (dT (max a b) (min a b)) = min a b ∧ dI (dT (max c d) (min c d)) = max c d ∧ dJ (dT (max c d) (min c d)) = min c d)
  --> ⊢ EW l (pm l (max a b)) (pm l (min a b)) (pm l (max c d)) (pm l (min c d)) (PGb l (max a b) (min a b) (max c d) (min c d))
  · apply PGb_ew <;> omega
def rfI (a : ℕ) : Space ≃ₗᵢ[ℝ] Space := LinearIsometryEquiv.piLpCongrRight 2 fun k : Fin 3 => if k.val = a then .neg ℝ else .refl ℝ ℝ
lemma rfI_a (a x k) : rfI a x k = if k.val = a then -x k else x k := by simp [rfI]; split_ifs <;> rfl
def Par (i : ℕ) (f : Space → ℝ) : Prop := ∀ a<2, ∀ x, f (rfI a x) = chi a (dPar i)*f x
lemma EW.z {i j m n} (H : EW l f g h k v) (a : Par i f) (b : Par j g) (c : Par m h) (d : Par n k) (e : PP i j ≠ PP m n) : v = 0 := by
  have A (x) (p : x<2) : v = chi x (dPar i)*chi x (dPar j)*chi x (dPar m)*chi x (dPar n)*v := by
    refine (HI.comp H (e:=.prodCongr (rfI x).toMeasurableEquiv (rfI x).toMeasurableEquiv) ((rfI x).measurePreserving.prod (rfI x).measurePreserving)).e.symm.trans ((HI.mul H _).eq fun y => ?_)
    --> y : Space × Space
    --> ⊢ f (((rfI x).toMeasurableEquiv.prodCongr (rfI x).toMeasurableEquiv) y).1 * g (((rfI x).toMeasurableEquiv.prodCongr (rfI x).toMeasurableEquiv) y).1 * (h (((rfI x).toMeasurableEquiv.prodCongr (rfI x).toMeasurableEquiv) y).2 * k (((rfI x).toMeasurableEquiv.prodCongr (rfI x).toMeasurableEquiv) y).2) * om l (((rfI x).toMeasurableEquiv.prodCongr (rfI x).toMeasurableEquiv) y) = … * (f y.1 * g y.1 * (h y.2 * k y.2) * om l y)
    change f (rfI x y.1)*g (rfI x y.1)*(h (rfI x y.2)*k (rfI x y.2))*om l (rfI x y.1,rfI x y.2) = _
    --> ⊢ f ((rfI x) y.1) * g ((rfI x) y.1) * (h ((rfI x) y.2) * k ((rfI x) y.2)) * om l ((rfI x) y.1, (rfI x) y.2) = …
    simp only [a x p,b x p,c x p,d x p,om,← map_sub,LinearIsometryEquiv.norm_map]; /-> ⊢ chi x (dPar i) * f y.1 * (chi x (dPar j) * g y.1) * (chi x (dPar m) * h y.2 * (chi x (dPar n) * k y.2)) * ES 13 (dOc l) (fun i => OB l i - 0.0) (‖y.1 - y.2‖ ^ 2) = … * (f y.1 * g y.1 * (h y.2 * k y.2) * ES 13 (dOc l) (fun i => OB l i - 0.0) (‖y.1 - y.2‖ ^ 2)) -/ ring
  by_contra z; apply e; clear e; unfold PP; congr 1
  --> z : ¬v = 0  ⊢ (dPar i + dPar j) % 2 = (dPar m + dPar n) % 2
  · have := A 0 (by simp); simp only [chi,if_true] at this; /-> this : v = ((((if dPar i % 2 = 0 then 1 else -1) * if dPar j % 2 = 0 then 1 else -1) * if dPar m % 2 = 0 then 1 else -1) * if dPar n % 2 = 0 then 1 else -1) * v -/ split_ifs at this <;> first | omega | exact (z (by linarith only [this])).elim
  --> z : ¬v = 0  ⊢ 2 * ((dPar i / 2 + dPar j / 2) % 2) = 2 * ((dPar m / 2 + dPar n / 2) % 2)
  · have := A 1 (by simp); simp only [chi,one_ne_zero,if_false] at this; /-> this : v = ((((if dPar i / 2 % 2 = 0 then 1 else -1) * if dPar j / 2 % 2 = 0 then 1 else -1) * if dPar m / 2 % 2 = 0 then 1 else -1) * if dPar n / 2 % 2 = 0 then 1 else -1) * v -/ split_ifs at this <;> first | omega | exact (z (by linarith only [this])).elim
def sb (l q : ℕ) : Space → ℝ := lc (range (dSc q)) (dSg q) fun m => pm l (SI q m)
def fo (l i : ℕ) : Space → ℝ := lc (range (dCnt i)) (dC l i) fun c => sb l (dOff i+c)
lemma SI_lt (q m) : SI q m<86 := Nat.mod_lt _ (by simp)
lemma sb_par (F : Facts) (hl : l<3) {q} (h : q<95) : Par q (sb l q) := fun a p x => by
  --> ⊢ sb l q ((rfI a) x) = chi a (dPar q) * sb l q x
  have R (m) (k : m ∈ range (dSc q)) := F.refl a p q h m (mem_range.1 k)
  --> R : ∀ m ∈ range (dSc q), dRf a q m < dSc q ∧ dRf a q (dRf a q m) = m ∧ dSg q (dRf a q m) = chi a (dPar q) * dSg q m ∧ ∀ l < 3, PS l (SI q (dRf a q m)) = PS l (SI q m) ∧ dX l (SI q (dRf a q m)) = chi a 1 * dX l (SI q m) ∧ dY l (SI q (dRf a q m)) = chi a 2 * dY l (SI q m) ∧ dZ l (SI q (dRf a q m)) = dZ l (SI q m)
  rw [sb,lc,lc,mul_sum]; symm
  --> ⊢ ∑ i ∈ range (dSc q), chi a (dPar q) * (dSg q i * pm l (SI q i) x) = ∑ i ∈ range (dSc q), dSg q i * pm l (SI q i) ((rfI a) x)
  refine sum_nbij' (dRf a q) (dRf a q) (fun m k => mem_range.2 (R m k).1) (fun m k => mem_range.2 (R m k).1) (fun m k => (R m k).2.1) (fun m k => (R m k).2.1) fun m k => ?_
  --> m : ℕ;  k : m ∈ range (dSc q)
  --> ⊢ chi a (dPar q) * (dSg q m * pm l (SI q m) x) = dSg q (dRf a q m) * pm l (SI q (dRf a q m)) ((rfI a) x)
  obtain ⟨e1,e2,e3,e4⟩ := (R m k).2.2.2 l hl
  --> e1 : PS l (SI q (dRf a q m)) = PS l (SI q m);  e2 : dX l (SI q (dRf a q m)) = chi a 1 * dX l (SI q m)
  --> e3 : dY l (SI q (dRf a q m)) = chi a 2 * dY l (SI q m);  e4 : dZ l (SI q (dRf a q m)) = dZ l (SI q m)
  simp only [(R m k).2.2.1,pm,ce,e1,e2,e3,e4,gs,mul_assoc]; congr 3
  --> ⊢ ‖x - PT (dX l (SI q m)) (dY l (SI q m)) (dZ l (SI q m))‖ ^ 2 = ‖(rfI a) x - PT (chi a 1 * dX l (SI q m)) (chi a 2 * dY l (SI q m)) (dZ l (SI q m))‖ ^ 2
  interval_cases a <;> simp [nsq,rfI_a,chi] <;> ring
lemma fo_par (F : Facts) (hl : l<3) {i} (h : i<95) : Par i (fo l i) := fun a p x => by
  --> ⊢ fo l i ((rfI a) x) = chi a (dPar i) * fo l i x
  rw [fo,lc,lc,mul_sum]; refine sum_congr rfl fun c m => ?_
  --> c : ℕ;  m : c ∈ range (dCnt i)
  --> ⊢ dC l i c * sb l (dOff i + c) ((rfI a) x) = chi a (dPar i) * (dC l i c * sb l (dOff i + c) x)
  obtain ⟨u,v⟩ := (F.off i h).2 c (mem_range.1 m); rw [sb_par F hl u a p,v]; /-> u : dOff i + c < 95;  v : dPar (dOff i + c) = dPar i  ⊢ dC l i c * (chi a (dPar i) * sb l (dOff i + c) x) = chi a (dPar i) * (dC l i c * sb l (dOff i + c) x) -/ ring
lemma fo_eq (F : Facts) {i} (h : i<95) (x) : fo l i x = if i<86 then ff l i x else 0 := by
  split_ifs with p
  --> p : i < 86  ⊢ fo l i x = ff l i x
  · simp only [fo,ff,sb,lc,FC,if_pos p,sum_mul,mul_sum]; rw [sum_comm (s:=range (86+nB))]; refine sum_congr rfl fun c _ => ?_
    --> c : ℕ;  x✝ : c ∈ range (dCnt i)
    --> ⊢ ∑ i_1 ∈ range (dSc (dOff i + c)), dC l i c * (dSg (dOff i + c) i_1 * pm l (SI (dOff i + c) i_1) x) = ∑ x_1 ∈ range (86 + nB), ∑ i_1 ∈ range (dSc (dOff i + c)), (dC l i c * if SI (dOff i + c) i_1 = x_1 then dSg (dOff i + c) i_1 else 0) * pm l x_1 x
    rw [sum_comm]; refine sum_congr rfl fun m _ => ?_; /-> m : ℕ;  x✝ : m ∈ range (dSc (dOff i + c))  ⊢ dC l i c * (dSg (dOff i + c) m * pm l (SI (dOff i + c) m) x) = ∑ x_1 ∈ range (86 + nB), (dC l i c * if SI (dOff i + c) m = x_1 then dSg (dOff i + c) m else 0) * pm l x_1 x -/ simp [(SI_lt _ _).trans_le (Nat.le_add_right 86 nB),mul_assoc]
  --> p : ¬i < 86  ⊢ fo l i x = 0
  · simp [fo,lc,(F.off i h).1.resolve_left p]
macro "memo" a:ident b:ident : tactic => `(tactic| (unfold $a $b; refine ite_eq_right_iff.2 fun e => ?_; rw [e.2.2.1,e.2.2.2.1,e.2.2.2.2.1,e.2.2.2.2.2]))
lemma U0_m (i j k m) : U0 l i j k m = U0b l i j k m := by memo U0 U0t
lemma U1_m (i j k m) : U1 l i j k m = U1b l i j k m := by memo U1 U1t
lemma U2_m (i j k m) : U2 l i j k m = U2b l i j k m := by memo U2 U2t
lemma U3_m (i j k m) : U3 l i j k m = U3b l i j k m := by memo U3 U3t
lemma U4_m (i j k m) : U4 l i j k m = U4b l i j k m := by memo U4 U4t
lemma Xs_m (i j k m) : Xs l i j k m = X0 l i j k m+X0 l j i m k := by change _ = Xsb l i j k m; /-> ⊢ Xs l i j k m = Xsb l i j k m -/ memo Xs Xst
lemma UU_ew (F : Facts) (hl : l<3) {i j k m} (hi : i<95) (hj : j<95) (hk : k<95) (hm : m<95) : EW l (fo l i) (fo l j) (fo l k) (fo l m) (UU l i j k m) := by
  have o {i c} (h k) := ((F.off i h).2 c k).1
  --> o : ∀ {i c : ℕ}, i < 95 → c < dCnt i → dOff i + c < 95
  have A {i j k m} (hi : i<95) (hj : j<95) (hk : k<95) (hm : m<95) : EW l (sb l i) (sb l j) (sb l k) (sb l m) (U0 l i j k m) := by
    have : EW l (sb l i) (sb l j) (sb l k) (sb l m) _ := .l1 fun a _ => .l2 fun b _ => .l3 fun c _ => .l4 fun d _ => PG_ew (SI_lt i a) (SI_lt j b) (SI_lt k c) (SI_lt m d)
    --> this : EW l (sb l i) (sb l j) (sb l k) (sb l m) (∑ i_1 ∈ range (dSc i), dSg i i_1 * ∑ i_2 ∈ range (dSc j), dSg j i_2 * ∑ i_3 ∈ range (dSc k), dSg k i_3 * ∑ i_4 ∈ range (dSc m), dSg m i_4 * PG l (SI i i_1) (SI j i_2) (SI k i_3) (SI m i_4))
    rw [U0_m,U0b]; split_ifs with e; /-> e : PP i j = PP k m  ⊢ EW l (sb l i) (sb l j) (sb l k) (sb l m) (∑ a ∈ range (dSc i), dSg i a * ∑ b ∈ range (dSc j), dSg j b * ∑ c ∈ range (dSc k), dSg k c * ∑ d ∈ range (dSc m), dSg m d * PG l (SI i a) (SI j b) (SI k c) (SI m d)) -/ exact this
    --> e : ¬PP i j = PP k m  ⊢ EW l (sb l i) (sb l j) (sb l k) (sb l m) 0
    rwa [this.z (sb_par F hl hi) (sb_par F hl hj) (sb_par F hl hk) (sb_par F hl hm) e] at this
  have B {i j k m} (hi : i<95) (hj : j<95) (hk : k<95) (hm : m<95) : EW l (sb l i) (sb l j) (fo l k) (fo l m) (U2 l i j k m) := by
    simp only [U2_m,U2b,U1_m,U1b]; /-> ⊢ EW l (sb l i) (sb l j) (fo l k) (fo l m) (∑ x ∈ range (dCnt k), dC l k x * ∑ c ∈ range (dCnt m), dC l m c * U0 l i j (max (dOff k + x) (dOff m + c)) (min (dOff k + x) (dOff m + c))) -/ exact .l3 fun c p => .l4 fun d q => (A hi hj (max_lt (o hk p) (o hm q)) (min_lt_of_left_lt (o hk p))).m2
  have C {i j k m} (hi : i<95) (hj : j<95) (hk : k<95) (hm : m<95) : EW l (fo l i) (fo l j) (fo l k) (fo l m) (U4 l i j k m) := by
    simp only [U4_m,U4b,U3_m,U3b]; /-> ⊢ EW l (fo l i) (fo l j) (fo l k) (fo l m) (∑ x ∈ range (dCnt k), dC l k x * ∑ c ∈ range (dCnt m), dC l m c * U2 l (max (dOff k + x) (dOff m + c)) (min (dOff k + x) (dOff m + c)) i j) -/ exact .l3 fun c p => .l4 fun d q => (B (max_lt (o hk p) (o hm q)) (min_lt_of_left_lt (o hk p)) hi hj).m1.s
  unfold UU; split_ifs with e
  --> e : i < 86 ∧ j < 86 ∧ k < 86 ∧ m < 86
  --> ⊢ EW l (fo l i) (fo l j) (fo l k) (fo l m) (U4 l (max i j) (min i j) (max k m) (min k m))
  · apply EW.m1; apply EW.m2; /-> ⊢ EW l (fo l (max i j)) (fo l (min i j)) (fo l (max k m)) (fo l (min k m)) … -/ apply C <;> omega
  --> e : ¬(i < 86 ∧ j < 86 ∧ k < 86 ∧ m < 86)  ⊢ EW l (fo l i) (fo l j) (fo l k) (fo l m) 0
  · refine (integrable_zero _ ℝ volume).hi.cg (fun x => ?_) (by simp)
    --> x : Space × Space  ⊢ fo l i x.1 * fo l j x.1 * (fo l k x.2 * fo l m x.2) * om l x = 0 x
    simp only [fo_eq F,hi,hj,hk,hm]; /-> ⊢ ((if i < 86 then ff l i x.1 else 0) * if j < 86 then ff l j x.1 else 0) * ((if k < 86 then ff l k x.2 else 0) * if m < 86 then ff l m x.2 else 0) * om l x = 0 x -/ split_ifs <;> first | omega | simp
lemma PP_iff (i j k m) : PP i j = PP k m ↔ (dPar i+dPar j+(dPar k+dPar m))%2=0 ∧ (dPar i/2+dPar j/2+(dPar k/2+dPar m/2))%2=0 := by
  have h (x y z w : ℕ) : x%2+2*(y%2)=z%2+2*(w%2) ↔ (x+z)%2=0 ∧ (y+w)%2=0 := by
    rw [Nat.add_mod x z,Nat.add_mod y w]
    --> ⊢ x % 2 + 2 * (y % 2) = z % 2 + 2 * (w % 2) ↔ (x % 2 + z % 2) % 2 = 0 ∧ (y % 2 + w % 2) % 2 = 0
    rcases x.mod_two_eq_zero_or_one with a|a <;> rcases y.mod_two_eq_zero_or_one with b|b <;> rcases z.mod_two_eq_zero_or_one with c|c <;> rcases w.mod_two_eq_zero_or_one with d|d <;> rw [a,b,c,d] <;> decide
  exact h _ _ _ _
macro "ppne" h:term : tactic => `(tactic| (refine mt (fun z => ?_) $h; rw [PP_iff] at z ⊢; refine ⟨Eq.trans (congrArg (·%2) ?_) z.1,Eq.trans (congrArg (·%2) ?_) z.2⟩ <;> ac_rfl))
def eb (l s P a : ℕ) (x : Space × Space) : ℝ := fo l (dBi P a) x.1*fo l (dBj P a) x.2+sn s*(fo l (dBj P a) x.1*fo l (dBi P a) x.2)
lemma eb_hi (F : Facts) (hl : l<3) {s t P Q a b} (hs : s<2) (ht : t<2) (hP : P<4) (hQ : Q<4) (ha : a<dNb P) (hb : b<dNb Q) :
    HI (fun x => eb l s P a x*eb l t Q b x*om l x) (if P=Q ∧ s=t then Gb l s P a b else 0) := by
  obtain ⟨i,j,p⟩ := F.rows P hP a ha; obtain ⟨k,m,q⟩ := F.rows Q hQ b hb
  --> i : dBi P a < 95;  j : dBj P a < 95;  p : PP (dBi P a) (dBj P a) = P;  k : dBi Q b < 95
  --> m : dBj Q b < 95;  q : PP (dBi Q b) (dBj Q b) = Q
  have A := UU_ew F hl i k j m; have B := UU_ew F hl i m j k
  --> A : EW l (fo l (dBi P a)) (fo l (dBi Q b)) (fo l (dBj P a)) (fo l (dBj Q b)) (UU l (dBi P a) (dBi Q b) (dBj P a) (dBj Q b))
  --> B : EW l (fo l (dBi P a)) (fo l (dBj Q b)) (fo l (dBj P a)) (fo l (dBi Q b)) (UU l (dBi P a) (dBj Q b) (dBj P a) (dBi Q b))
  refine (((HI.add A (HI.mul B (sn t))).add (HI.mul B.s (sn s))).add (HI.mul A.s (sn s*sn t))).cg (fun x => by unfold eb; ring) ?_
  --> ⊢ … = UU l (dBi P a) (dBi Q b) (dBj P a) (dBj Q b) + sn t * UU l (dBi P a) (dBj Q b) (dBj P a) (dBi Q b) + sn s * UU l (dBi P a) (dBj Q b) (dBj P a) (dBi Q b) + sn s * sn t * UU l (dBi P a) (dBi Q b) (dBj P a) (dBj Q b)
  by_cases e : P=Q
  --> e : P = Q
  · subst e; interval_cases s <;> interval_cases t <;> simp [Gb,sn] <;> ring
  --> e : ¬P = Q
  · have e' : PP (dBi P a) (dBj P a) ≠ PP (dBi Q b) (dBj Q b) := by rwa [p,q]
    have r {i} := fo_par F hl (i:=i)
    --> r : ∀ {i : ℕ}, i < 95 → Par i (fo l i)
    rw [A.z (r i) (r k) (r j) (r m) (by ppne e'),B.z (r i) (r m) (r j) (r k) (by ppne e')]; /-> ⊢ (if P = Q ∧ s = t then Gb l s P a b else 0) = 0 + sn t * 0 + sn s * 0 + sn s * sn t * 0 -/ simp [e]
lemma eb_lc (F : Facts) (hl : l<3) {s t P Q} (hs : s<2) (ht : t<2) (hP : P<4) (hQ : Q<4) (y z) :
    HI (fun x => lc (range (dNb P)) y (eb l s P) x*lc (range (dNb Q)) z (eb l t Q) x*om l x) (if P=Q ∧ s=t then ∑ a ∈ range (dNb P), ∑ b ∈ range (dNb Q), y a*Gb l s P a b*z b else 0) := by
  simp only [lc,sum_range]
  --> ⊢ HI (fun x => ((∑ i, y ↑i * eb l s P (↑i) x) * ∑ i, z ↑i * eb l t Q (↑i) x) * om l x) (if P = Q ∧ s = t then ∑ i, ∑ i_1, y ↑i * Gb l s P ↑i ↑i_1 * z ↑i_1 else 0)
  refine (HI.bil (fun (a : Fin _) (b : Fin _) => eb_hi F hl hs ht hP hQ a.2 b.2) _ _ _ _).cg (fun _ => rfl) ?_
  --> ⊢ … = ∑ i, ∑ j, (y ↑i * if P = Q ∧ s = t then Gb l s P ↑i ↑j else 0) * z ↑j
  split_ifs <;> simp
end
end
section
open Numerics
lemma block (F : Facts) {q} (h : q<24) (G : ∀ y, 0 ≤ QF (range (NN q)) (Gq q) y) (β : ℕ → ℝ) :
    ∃ y, QF (range (NN q)) (Xq q) β+QF (range (NN q)) (Gq q) y ≤ 2*∑ a ∈ range (NN q), y a*(Mk (q/4%2) (q%4) a*β a) := by
  let B (a u : ℕ) : ℝ := GN q u a-33554432
  let X (a b : ℕ) : ℝ := (XN q a b-33554432)/2097152
  have Xy (a b) : X a b = X b a := by simp only [X,XN,max_comm,min_comm]
  have T (a) (p : a<NN q) (b) (r : b<NN q) : (TN q a b:ℝ) = 2251799847239680+∑ x ∈ range (NN q), B x a*(XN q b x-33554432) := by
    have := F.tpos q h a p b r; rw [TN,if_pos ⟨p,r⟩] at this ⊢
    --> this : 0 < ∑ x ∈ range (NN q), GN q a x * XN q b x + NN q * 1125899906842624 + 2251799847239680 - 33554432 * (GS q a + XS q b)
    --> ⊢ ↑(∑ x ∈ range (NN q), GN q a x * XN q b x + NN q * 1125899906842624 + 2251799847239680 - 33554432 * (GS q a + XS q b)) = …
    rw [Nat.cast_sub (Nat.lt_of_sub_pos this).le,← ZZ_sd,GS,XS]; push_cast; /-> ⊢ ∑ x ∈ range (NN q), ↑(GN q a x) * ↑(XN q b x) + ↑(NN q) * 1125899906842624 + 2251799847239680 - 33554432 * (∑ x ∈ range (NN q), ↑(GN q a x) + ∑ x ∈ range (NN q), ↑(XN q b x)) = 2251799847239680 + (∑ x ∈ range (NN q), ↑(GN q a x) * ↑(XN q b x) + ↑(NN q) * 1125899906842624 - 33554432 * (∑ x ∈ range (NN q), ↑(GN q a x) + ∑ x ∈ range (NN q), ↑(XN q b x))) -/ ring
  have E (a) (p : a<NN q) (b) : BXB q a b = ∑ x ∈ range (NN q), (∑ y ∈ range (NN q), X x y*B y a)*B x b := by
    rw [BXB,T1,T0,GS,ZZ_sd,ZZ_sd,sum_mul,← sum_add_distrib,sum_div]; refine sum_congr rfl fun x m => ?_
    --> x : ℕ;  m : x ∈ range (NN q)
    --> ⊢ ((↑(TN q a x / 67108864) - 33554432) * (↑(GN q b x) - 33554432) * 67108864 + (↑(TN q a x % 67108864) - 33554432) * (↑(GN q b x) - 33554432)) / 2097152 = …
    have := T a p x (mem_range.1 m); rw [← Nat.div_add_mod (TN q a x) 67108864,Nat.cast_add,Nat.cast_mul,Nat.cast_ofNat] at this
    --> this : 67108864 * ↑(TN q a x / 67108864) + ↑(TN q a x % 67108864) = 2251799847239680 + ∑ x_1 ∈ range (NN q), B x_1 a * (↑(XN q x x_1) - 33554432)
    rw [show ∑ y ∈ range (NN q), X x y*B y a = (∑ y ∈ range (NN q), B y a*(XN q x y-33554432))/2097152 by simp only [X]; spush; /-> ⊢ ∑ x_1 ∈ range (NN q), (↑(XN q x x_1) - 33554432) / 2097152 * B x_1 a = ∑ i ∈ range (NN q), B i a * (↑(XN q x i) - 33554432) / 2097152 -/ sring]
    --> ⊢ … = (∑ y ∈ range (NN q), B y a * (↑(XN q x y) - 33554432)) / 2097152 * B x b
    simp only [B] at this ⊢; /-> this : … = 2251799847239680 + ∑ x_1 ∈ range (NN q), (↑(GN q a x_1) - 33554432) * (↑(XN q x x_1) - 33554432)  ⊢ … = (∑ x_1 ∈ range (NN q), (↑(GN q a x_1) - 33554432) * (↑(XN q x x_1) - 33554432)) / 2097152 * (↑(GN q b x) - 33554432) -/ linear_combination (GN q b x-33554432:ℝ)/2097152*this
  have Sy (a) (p : a<NN q) (b) (r : b<NN q) : BXB q a b = BXB q b a := by rw [E a p,E b r]; spush; rw [sum_comm]; refine sum_congr rfl fun x _ => ?_; simp only [Xy x]; /-> x : ℕ;  x✝ : x ∈ range (NN q)  ⊢ ∑ x_1 ∈ range (NN q), X x_1 x * B x a * B x_1 b = ∑ x_1 ∈ range (NN q), X x_1 x * B x_1 b * B x a -/ sring
  have M (t) : QF (range (NN q)) X (mvv (NN q) B t)+QF (range (NN q)) (Gq q) (fun a => Sd q a*t a)+0.000001*∑ i ∈ range (NN q), t i^2 ≤ 2*∑ a ∈ range (NN q), Sd q a*t a*(Mk (q/4%2) (q%4) a*mvv (NN q) B t a) := by
    have := (F.pair q h).q t
    --> this : 0 ≤ QF (range (NN q)) (fun a b => (2 * (Sd q b * Mk (q / 4 % 2) (q % 4) b * (↑(GN q a b) - 33554432)) - Sd q a * Gq q a b * Sd q b - if b ≤ a then ↑(ntw a b) * BXB q a b else 0) - 1e-6 * ndl a b) t
    rw [QF_sub,QF_sub,QF_sub,QF_mul,QF_mul,ndl_eq,QF_dl,ntw_eq,QF_lo Sy,QF_cg (K:=BXB q) (fun a p b r => (Sy a (mem_range.1 p) b (mem_range.1 r)).trans (E b (mem_range.1 r) a)) fun _ _ => rfl,← QF_mv] at this
    --> this : 0 ≤ 2 * QF (range (NN q)) (fun a b => Sd q b * Mk (q / 4 % 2) (q % 4) b * (↑(GN q a b) - 33554432)) t - QF (range (NN q)) (fun a b => Sd q a * Gq q a b * Sd q b) t - QF (range (NN q)) X (mvv (NN q) B t) - 1e-6 * ∑ i ∈ range (NN q), t i ^ 2
    have a : QF (range (NN q)) (Gq q) (fun a => Sd q a*t a) = QF (range (NN q)) (fun a b => Sd q a*Gq q a b*Sd q b) t := by unfold QF; /-> ⊢ ∑ i ∈ range (NN q), ∑ j ∈ range (NN q), (fun a => Sd q a * t a) i * Gq q i j * (fun a => Sd q a * t a) j = ∑ i ∈ range (NN q), ∑ j ∈ range (NN q), t i * … i j * t j -/ sring
    have b : ∑ a ∈ range (NN q), Sd q a*t a*(Mk (q/4%2) (q%4) a*mvv (NN q) B t a) = QF (range (NN q)) (fun a b => Sd q b*Mk (q/4%2) (q%4) b*(GN q a b-33554432)) t := by rw [QF,sum_comm]; simp only [mvv,B]; spush; /-> ⊢ ∑ x ∈ range (NN q), ∑ i ∈ range (NN q), Sd q x * t x * (Mk (q / 4 % 2) (q % 4) x * ((↑(GN q i x) - 33554432) * t i)) = ∑ y ∈ range (NN q), ∑ x ∈ range (NN q), t x * (Sd q y * Mk (q / 4 % 2) (q % 4) y * (↑(GN q x y) - 33554432)) * t y -/ sring
    linarith
  have M' (t) (β : ℕ → ℝ) (e : ∀ a<NN q, mvv (NN q) B t a = β a) := (M t).trans_eq (congrArg _ (sum_congr rfl (g:=fun a => Sd q a*t a*(Mk (q/4%2) (q%4) a*β a)) fun a m => by rw [e a (mem_range.1 m)]))
  --> M' : ∀ (t β : ℕ → ℝ), (∀ a < NN q, mvv (NN q) B t a = β a) → (QF (range (NN q)) X (mvv (NN q) B t) + QF (range (NN q)) (Gq q) fun a => Sd q a * t a) + 1e-6 * ∑ i ∈ range (NN q), t i ^ 2 ≤ 2 * ∑ a ∈ range (NN q), Sd q a * t a * (Mk (q / 4 % 2) (q % 4) a * β a)
  obtain ⟨t,e⟩ := surj (n:=NN q) (B:=B) (fun t e => by
    --> t : ℕ → ℝ;  e : ∀ a < NN q, mvv (NN q) B t a = 0  ⊢ ∑ i ∈ range (NN q), t i ^ 2 ≤ 0
    have := M' t _ e; rw [show QF _ X _ = 0 from sum_eq_zero fun a m => by simp [e a (mem_range.1 m)]] at this
    --> this : (0 + QF (range (NN q)) (Gq q) fun a => Sd q a * t a) + 1e-6 * ∑ i ∈ range (NN q), t i ^ 2 ≤ 2 * ∑ a ∈ range (NN q), Sd q a * t a * (Mk (q / 4 % 2) (q % 4) a * 0)
    simp only [mul_zero,sum_const_zero] at this; linarith [G fun a => Sd q a*t a]) β
  --> t : ℕ → ℝ;  e : ∀ a < NN q, mvv (NN q) B t a = β a
  have a := M' t _ e; rw [QF_cg (K:=X) (fun _ _ _ _ => rfl) fun a m => e a (mem_range.1 m)] at a
  --> a : (QF (range (NN q)) X β + QF (range (NN q)) (Gq q) fun a => Sd q a * t a) + 1e-6 * ∑ i ∈ range (NN q), t i ^ 2 ≤ 2 * ∑ a ∈ range (NN q), Sd q a * t a * (Mk (q / 4 % 2) (q % 4) a * β a)
  have b := (F.xhat q h).q β; rw [QF_sub,sub_nonneg] at b
  --> b : QF (range (NN q)) (Xq q) β ≤ QF (range (NN q)) (fun a b => (↑(XN q a b) - 33554432) / 2097152) β
  exact ⟨fun a => Sd q a*t a,by linarith [show QF _ _ _ ≤ QF _ X β from b,show 0 ≤ ∑ i ∈ range (NN q), t i^2 by positivity]⟩
end
section
open Numerics
section
variable {l : ℕ} {f g h k : Space → ℝ} {v w : ℝ}
def R2 : Finset (ℕ × ℕ) := range 95 ×ˢ range 95
lemma cover (F : Facts) (f : ℕ × ℕ → ℝ) : ∑ x ∈ R2, f x = ∑ P ∈ range 4, ∑ a ∈ range (dNb P), ntw (dBi P a) (dBj P a)/2*(f (dBi P a,dBj P a)+f (dBj P a,dBi P a)) := by
  rw [sum_congr rfl (g:=fun x => ∑ P ∈ range 4, ∑ a ∈ range (dNb P), ntw (dBi P a) (dBj P a)/2*((if (dBi P a,dBj P a)=x then f x else 0)+if (dBj P a,dBi P a)=x then f x else 0)),sum_comm]
  --> ⊢ ∑ y ∈ range 4, ∑ x ∈ R2, ∑ a ∈ range (dNb y), ↑(ntw (dBi y a) (dBj y a)) / 2 * ((if (dBi y a, dBj y a) = x then f x else 0) + if (dBj y a, dBi y a) = x then f x else 0) = …
  · refine sum_congr rfl fun P p => ?_; rw [sum_comm]; refine sum_congr rfl fun a q => ?_
    --> P : ℕ;  p : P ∈ range 4;  a : ℕ;  q : a ∈ range (dNb P)
    --> ⊢ ∑ x ∈ R2, ↑(ntw (dBi P a) (dBj P a)) / 2 * ((if (dBi P a, dBj P a) = x then f x else 0) + if (dBj P a, dBi P a) = x then f x else 0) = …
    obtain ⟨i,j,_⟩ := F.rows P (mem_range.1 p) a (mem_range.1 q)
    --> i : dBi P a < 95;  j : dBj P a < 95;  right✝ : PP (dBi P a) (dBj P a) = P
    rw [← mul_sum,sum_add_distrib,sum_ite_eq,sum_ite_eq]; /-> ⊢ ↑(ntw (dBi P a) (dBj P a)) / 2 * ((if (dBi P a, dBj P a) ∈ R2 then f (dBi P a, dBj P a) else 0) + if (dBj P a, dBi P a) ∈ R2 then f (dBj P a, dBi P a) else 0) = … -/ simp [R2,i,j]
  --> ⊢ ∀ x ∈ R2, f x = ∑ P ∈ range 4, ∑ a ∈ range (dNb P), ↑(ntw (dBi P a) (dBj P a)) / 2 * ((if (dBi P a, dBj P a) = x then f x else 0) + if (dBj P a, dBi P a) = x then f x else 0)
  · rintro ⟨i,j⟩ m; simp [R2] at m
    --> i j : ℕ;  m : i < 95 ∧ j < 95
    --> ⊢ f (i, j) = ∑ P ∈ range 4, ∑ a ∈ range (dNb P), ↑(ntw (dBi P a) (dBj P a)) / 2 * ((if (dBi P a, dBj P a) = (i, j) then f (i, j) else 0) + if (dBj P a, dBi P a) = (i, j) then f (i, j) else 0)
    refine Eq.trans (by simp) ((congrArg (fun n : ℕ => n/2*f (i,j)) (F.cover i m.1 j m.2)).symm.trans ?_)
    --> ⊢ ↑(∑ P ∈ range 4, ∑ a ∈ range (dNb P), ntw (dBi P a) (dBj P a) * ((if dBi P a = i ∧ dBj P a = j then 1 else 0) + if dBj P a = i ∧ dBi P a = j then 1 else 0)) / 2 * f (i, j) = …
    push_cast; spush; simp only [Prod.mk.injEq]; refine sum_congr rfl fun _ _ => sum_congr rfl fun _ _ => ?_; /-> x✝² : x✝³ ∈ range 4;  x✝ : x✝¹ ∈ range (dNb x✝³)  ⊢ ↑(ntw (dBi x✝³ x✝¹) (dBj x✝³ x✝¹)) * ((if dBi x✝³ x✝¹ = i ∧ dBj x✝³ x✝¹ = j then 1 else 0) + if dBj x✝³ x✝¹ = i ∧ dBi x✝³ x✝¹ = j then 1 else 0) / 2 * f (i, j) = ↑(ntw (dBi x✝³ x✝¹) (dBj x✝³ x✝¹)) / 2 * ((if dBi x✝³ x✝¹ = i ∧ dBj x✝³ x✝¹ = j then f (i, j) else 0) + if dBj x✝³ x✝¹ = i ∧ dBi x✝³ x✝¹ = j then f (i, j) else 0) -/ split_ifs <;> ring
lemma X0_z {i j k m} (h : PP i j ≠ PP k m) : X0 l i j k m = 0 := by
  have two (a b c d : ℕ) (h : (a+c+(b+c))%2=0) : (a+d+(b+d))%2=0 := by clear * - h; omega
  have z {c p q r s} (h : PP p q ≠ PP r s) : ZZ c p q r s = 0 := if_neg h
  rw [X0,z,z,z,z h,ite_eq_right_iff.2 fun e => z (by subst e; refine mt (fun z => ?_) h; rw [PP_iff] at z ⊢; exact ⟨two _ _ _ _ z.1,two _ _ _ _ z.2⟩)]; /-> ⊢ 0 - 2 * 0 - 0 + 0 - 0 = 0 -/ simp
  --> ⊢ PP k i ≠ PP j m
  all_goals ppne h
lemma bazley (F : Facts) (hl : l<3) (f : Space × Space → ℝ) (c : Continuous f) (cs : HasCompactSupport f) :
    (QF R2 (fun a b => Xs l a.1 a.2 b.1 b.2) fun a => ∫ x : Space × Space, ff l a.1 x.1*ff l a.2 x.2*f x) ≤ ∫ x, f x^2*(om l x)⁻¹ := by
  obtain ⟨b,B⟩ : ∃ b : ℕ → ℕ → ℝ, ∀ i j, HI (fun x : Space × Space => ff l i x.1*ff l j x.2*f x) (b i j) := ⟨_,fun i j => ((BI.cs c cs).b.im ((ff_b l i).i.hi.prod (ff_b l j).i.hi).i).hi⟩
  simp only [(B _ _).e]
  --> ⊢ (QF R2 (fun a b => Xs l a.1 a.2 b.1 b.2) fun a => b a.1 a.2) ≤ ∫ (x : Space × Space), f x ^ 2 * (om l x)⁻¹
  have op (x) : 0<om l x := (om_f F hl x.1 x.2).1
  let β (s P a : ℕ) := b (dBi P a) (dBj P a)+sn s*b (dBj P a) (dBi P a)
  have A (P : Fin 4) (s : Fin 2) : ∃ y, QF (range (dNb P)) (Xb l s P) (β s P)+QF (range (dNb P)) (Gb l s P) y ≤ 2*∑ a ∈ range (dNb P), y a*(Mk s P a*β s P a) := by
    obtain ⟨q,h,e1,e2,e3⟩ : ∃ q : ℕ, q<24 ∧ q/8=l ∧ q/4%2=s.val ∧ q%4=P.val := ⟨8*l+4*s.val+P.val,by omega⟩
    have := block F h; unfold Gq Xq NN at this; rw [e1,e2,e3] at this
    --> this : (∀ (y : ℕ → ℝ), 0 ≤ QF (range (dNb ↑P)) (fun a b => Gb l (↑s) (↑P) a b) y) → ∀ (β : ℕ → ℝ), ∃ y, QF (range (dNb ↑P)) (fun a b => Xb l (↑s) (↑P) a b) β + QF (range (dNb ↑P)) (fun a b => Gb l (↑s) (↑P) a b) y ≤ 2 * ∑ a ∈ range (dNb ↑P), y a * (Mk (↑s) (↑P) a * β a)
    exact this (fun y => ((eb_lc F hl s.2 s.2 P.2 P.2 y y).nn fun x => mul_nonneg (mul_self_nonneg _) (op x).le).trans_eq (if_pos ⟨rfl,rfl⟩)) _
  choose y A using A
  --> y : Fin 4 → Fin 2 → ℕ → ℝ
  --> A : ∀ (P : Fin 4) (s : Fin 2), … + QF (range (dNb ↑P)) (Gb l ↑s ↑P) (y P s) ≤ 2 * ∑ a ∈ range (dNb ↑P), y P s a * (Mk (↑s) (↑P) a * β (↑s) (↑P) a)
  have M (P : Fin 4) (s a) (m : a ∈ range (dNb P)) : HI (fun x => eb l s P a x*f x) (Mk s P a*β s P a) := by
    obtain ⟨i,j,_⟩ := F.rows P P.2 a (mem_range.1 m)
    --> i : dBi (↑P) a < 95;  j : dBj (↑P) a < 95;  right✝ : PP (dBi (↑P) a) (dBj (↑P) a) = ↑P
    refine (((B _ _).add ((B _ _).mul _)).mul _).cf fun x => ?_
    --> x : Space × Space
    --> ⊢ eb l s (↑P) a x * f x = Mk s (↑P) a * (ff l (dBi (↑P) a) x.1 * ff l (dBj (↑P) a) x.2 * f x + sn s * (ff l (dBj (↑P) a) x.1 * ff l (dBi (↑P) a) x.2 * f x))
    simp only [eb,fo_eq F,i,j,Mk]
    --> ⊢ (((if dBi (↑P) a < 86 then ff l (dBi (↑P) a) x.1 else 0) * if dBj (↑P) a < 86 then ff l (dBj (↑P) a) x.2 else 0) + sn s * ((if dBj (↑P) a < 86 then ff l (dBj (↑P) a) x.1 else 0) * if dBi (↑P) a < 86 then ff l (dBi (↑P) a) x.2 else 0)) * f x = (if s ≠ 0 ∧ dBi (↑P) a = dBj (↑P) a ∨ dBi (↑P) a < 86 ∧ dBj (↑P) a < 86 then 1 else 0) * …
    by_cases e : s ≠ 0 ∧ dBi P a = dBj P a
    --> e : s ≠ 0 ∧ dBi (↑P) a = dBj (↑P) a
    · simp only [e.2,sn,if_neg e.1]; /-> ⊢ ((… * if dBj (↑P) a < 86 then ff l (dBj (↑P) a) x.2 else 0) + -1 * ((if dBj (↑P) a < 86 then ff l (dBj (↑P) a) x.1 else 0) * if dBj (↑P) a < 86 then ff l (dBj (↑P) a) x.2 else 0)) * f x = (if s ≠ 0 ∧ True ∨ dBj (↑P) a < 86 ∧ dBj (↑P) a < 86 then 1 else 0) * (ff l (dBj (↑P) a) x.1 * ff l (dBj (↑P) a) x.2 * f x + -1 * (ff l (dBj (↑P) a) x.1 * ff l (dBj (↑P) a) x.2 * f x)) -/ ring
    --> e : ¬(s ≠ 0 ∧ dBi (↑P) a = dBj (↑P) a)
    · simp only [e,false_or]; /-> ⊢ … = (if dBi (↑P) a < 86 ∧ dBj (↑P) a < 86 then 1 else 0) * … -/ split_ifs <;> first | omega | ring
  have C := HI.bil (fun u v : Fin 4 × Fin 2 => eb_lc F hl u.2.2 v.2.2 u.1.2 v.1.2 (y u.1 u.2) (y v.1 v.2)) univ univ 1 1
  --> C : HI (fun x => ((∑ i, 1 i * lc (range (dNb ↑i.1)) (y i.1 i.2) (eb l ↑i.2 ↑i.1) x) * ∑ j, 1 j * lc (range (dNb ↑j.1)) (y j.1 j.2) (eb l ↑j.2 ↑j.1) x) * om l x) (∑ i, ∑ j, (1 i * if ↑i.1 = ↑j.1 ∧ ↑i.2 = ↑j.2 then ∑ a ∈ range (dNb ↑i.1), ∑ b ∈ range (dNb ↑j.1), y i.1 i.2 a * Gb l (↑i.2) (↑i.1) a b * y j.1 j.2 b else 0) * 1 j)
  simp only [Pi.one_apply,one_mul,mul_one,Fin.val_inj,← Prod.ext_iff,sum_ite_eq,mem_univ,if_true] at C
  --> C : HI (fun x => ((∑ x_1, lc (range (dNb ↑x_1.1)) (y x_1.1 x_1.2) (eb l ↑x_1.2 ↑x_1.1) x) * ∑ x_1, lc (range (dNb ↑x_1.1)) (y x_1.1 x_1.2) (eb l ↑x_1.2 ↑x_1.1) x) * om l x) (∑ x, ∑ a ∈ range (dNb ↑x.1), ∑ b ∈ range (dNb ↑x.1), y x.1 x.2 a * Gb l (↑x.2) (↑x.1) a b * y x.1 x.2 b)
  have I : Integrable fun x => f x^2*(om l x)⁻¹ := by
    have o := om_c F hl; clear * - o c cs; generalize om l = w at *; simp only [sq]
    --> w : Space × Space → ℝ;  o : Continuous fun x => (w x)⁻¹
    --> ⊢ Integrable (fun x => f x * f x * (w x)⁻¹) volume
    exact ((c.fun_mul c).fun_mul o).integrable_of_hasCompactSupport cs.mul_right.mul_right
  have D0 := (HI.sum univ fun u : Fin 4 × Fin 2 => HI.sum' (range (dNb u.1)) fun a m => (M u.1 u.2 a m).mul (y u.1 u.2 a)).mul 2
  --> D0 : HI (fun x => 2 * ∑ i, ∑ i_1 ∈ range (dNb ↑i.1), y i.1 i.2 i_1 * (eb l (↑i.2) (↑i.1) i_1 x * f x)) (2 * ∑ i, ∑ i_1 ∈ range (dNb ↑i.1), y i.1 i.2 i_1 * (Mk (↑i.2) (↑i.1) i_1 * β (↑i.2) (↑i.1) i_1))
  have D := D0.le (C.add I.hi) fun x => by
      --> x : Space × Space
      --> ⊢ 2 * ∑ i, ∑ i_1 ∈ range (dNb ↑i.1), y i.1 i.2 i_1 * (eb l (↑i.2) (↑i.1) i_1 x * f x) ≤ ((∑ x_1, lc (range (dNb ↑x_1.1)) (y x_1.1 x_1.2) (eb l ↑x_1.2 ↑x_1.1) x) * ∑ x_1, lc (range (dNb ↑x_1.1)) (y x_1.1 x_1.2) (eb l ↑x_1.2 ↑x_1.1) x) * om l x + f x ^ 2 * (om l x)⁻¹
      have := op x
      --> this : 0 < om l x
      have k (e : ℝ) : 2*e*f x ≤ e*e*om l x+f x^2*(om l x)⁻¹ := by field_simp; /-> ⊢ 2 * e * f x * om l x ≤ e ^ 2 * om l x ^ 2 + f x ^ 2 -/ nlinarith only [sq_nonneg (e*om l x-f x)]
      simp only [← mul_assoc (y _ _ _),← sum_mul,lc]; rw [← mul_assoc 2]; /-> ⊢ (2 * ∑ i, ∑ i_1 ∈ range (dNb ↑i.1), y i.1 i.2 i_1 * eb l (↑i.2) (↑i.1) i_1 x) * f x ≤ ((∑ x_1, ∑ i ∈ range (dNb ↑x_1.1), y x_1.1 x_1.2 i * eb l (↑x_1.2) (↑x_1.1) i x) * ∑ x_1, ∑ i ∈ range (dNb ↑x_1.1), y x_1.1 x_1.2 i * eb l (↑x_1.2) (↑x_1.1) i x) * om l x + f x ^ 2 * (om l x)⁻¹ -/ exact k _
  --> D : 2 * ∑ i, ∑ i_1 ∈ range (dNb ↑i.1), y i.1 i.2 i_1 * (Mk (↑i.2) (↑i.1) i_1 * β (↑i.2) (↑i.1) i_1) ≤ ∑ x, ∑ a ∈ range (dNb ↑x.1), ∑ b ∈ range (dNb ↑x.1), y x.1 x.2 a * Gb l (↑x.2) (↑x.1) a b * y x.1 x.2 b + ∫ (x : Space × Space), f x ^ 2 * (om l x)⁻¹
  have E := sum_le_sum (s:=univ) fun (u : Fin 4 × Fin 2) _ => A u.1 u.2
  --> E : ∑ i, (QF (range (dNb ↑i.1)) (Xb l ↑i.2 ↑i.1) (β ↑i.2 ↑i.1) + QF (range (dNb ↑i.1)) (Gb l ↑i.2 ↑i.1) (y i.1 i.2)) ≤ ∑ i, 2 * ∑ a ∈ range (dNb ↑i.1), y i.1 i.2 a * (Mk (↑i.2) (↑i.1) a * β (↑i.2) (↑i.1) a)
  rw [sum_add_distrib,← mul_sum] at E
  --> E : ∑ x, QF (range (dNb ↑x.1)) (Xb l ↑x.2 ↑x.1) (β ↑x.2 ↑x.1) + ∑ x, QF (range (dNb ↑x.1)) (Gb l ↑x.2 ↑x.1) (y x.1 x.2) ≤ 2 * ∑ i, …
  refine le_trans (le_of_eq ?_) (le_of_add_le_add_right ((E.trans D).trans_eq (add_comm _ _)))
  --> ⊢ … = ∑ x, QF (range (dNb ↑x.1)) (Xb l ↑x.2 ↑x.1) (β ↑x.2 ↑x.1)
  rw [QF,cover F,Fintype.sum_prod_type,sum_range]; refine sum_congr rfl fun P _ => ?_
  --> P : Fin 4;  x✝ : P ∈ univ  ⊢ (long)
  rw [Fin.sum_univ_two,QF,QF,← sum_add_distrib]; refine sum_congr rfl fun a m => ?_
  --> a : ℕ;  m : a ∈ range (dNb ↑(P, 0).1)  ⊢ (long)
  rw [← sum_add_distrib,cover F,sum_eq_single_of_mem P.val (mem_range.2 P.2)]
  · spush; simp only [Xb,β,sn,Xs_m,Fin.val_zero,Fin.val_one,one_ne_zero,if_true,if_false]; push_cast; sring
  · intro Q q n; refine sum_eq_zero fun d k => ?_
    --> Q : ℕ;  q : Q ∈ range 4;  n : Q ≠ ↑P;  d : ℕ;  k : d ∈ range (dNb Q)  ⊢ (long)
    have p := (F.rows P P.2 a (mem_range.1 m)).2.2; have q := (F.rows Q (mem_range.1 q) d (mem_range.1 k)).2.2
    --> p : PP (dBi (↑P) a) (dBj (↑P) a) = ↑P;  q : PP (dBi Q d) (dBj Q d) = Q  ⊢ (long)
    have s (i j) : PP i j = PP j i := by simp only [PP,add_comm]
    have p' := (s _ _).trans p; have q' := (s _ _).trans q
    --> p' : PP (dBj (↑P) a) (dBi (↑P) a) = ↑P;  q' : PP (dBj Q d) (dBi Q d) = Q  ⊢ (long)
    simp (disch := simpa only [p,q,p',q'] using n.symm) only [Xs_m,X0_z]; /-> ⊢ ↑(ntw (dBi Q d) (dBj Q d)) / 2 * (b (dBi (↑P) a) (dBj (↑P) a) * (0 + 0) * b (dBi Q d) (dBj Q d) + b (dBj (↑P) a) (dBi (↑P) a) * (0 + 0) * b (dBi Q d) (dBj Q d) + (b (dBi (↑P) a) (dBj (↑P) a) * (0 + 0) * b (dBj Q d) (dBi Q d) + b (dBj (↑P) a) (dBi (↑P) a) * (0 + 0) * b (dBj Q d) (dBi Q d))) = 0 -/ simp
end
end
section
open Numerics
def vz (c P m : ℕ) (a : Fin 95 × Fin 95) : ℝ := if PP a.1 a.2 = P then VR c a.1 a.2 m else 0
lemma ZZ_eq (c) (a b : Fin 95 × Fin 95) : ZZ c a.1 a.2 b.1 b.2 = ∑ P ∈ range 4, ∑ m ∈ range (dRk (c/4) (c%4) P), vz c P m a*vz c P m b := by
  rw [sum_eq_single_of_mem _ (mem_range.2 (PP4 a.1 a.2)) fun P _ n => by simp [vz,n.symm]]
  --> ⊢ ZZ c ↑a.1 ↑a.2 ↑b.1 ↑b.2 = ∑ m ∈ range (dRk (c / 4) (c % 4) (PP ↑a.1 ↑a.2)), vz c (PP ↑a.1 ↑a.2) m a * vz c (PP ↑a.1 ↑a.2) m b
  simp only [ZZ,vz,VS,if_true,eq_comm (a:=PP b.1 b.2)]; split_ifs with e
  --> e : PP ↑a.1 ↑a.2 = PP ↑b.1 ↑b.2
  --> ⊢ (↑(∑ x ∈ …, VV c (↑a.1 * 95 + ↑a.2) x * VV c (↑b.1 * 95 + ↑b.2) x + dRk (c / 4) (c % 4) (PP ↑a.1 ↑a.2) * 1125899906842624) - ↑(33554432 * (∑ x ∈ range (dRk (c / 4) (c % 4) (PP ↑a.1 ↑a.2)), VV c (↑a.1 * 95 + ↑a.2) x + ∑ x ∈ range (dRk (c / 4) (c % 4) (PP ↑b.1 ↑b.2)), VV c (↑b.1 * 95 + ↑b.2) x))) / 17179869184 = ∑ x ∈ range (dRk (c / 4) (c % 4) (PP ↑a.1 ↑a.2)), VR c (↑a.1) (↑a.2) x * VR c (↑b.1) (↑b.2) x
  · rw [← e,ZZ_sd,sum_div]; unfold VR; /-> ⊢ ∑ i ∈ …, (↑(VV c (↑a.1 * 95 + ↑a.2) i) - 33554432) * (↑(VV c (↑b.1 * 95 + ↑b.2) i) - 33554432) / 17179869184 = ∑ x ∈ …, (↑(VV c (↑a.1 * 95 + ↑a.2) x) - 33554432) / 131072 * ((↑(VV c (↑b.1 * 95 + ↑b.2) x) - 33554432) / 131072) -/ sring
  --> e : ¬PP ↑a.1 ↑a.2 = PP ↑b.1 ↑b.2
  --> ⊢ 0 = ∑ x ∈ range (dRk (c / 4) (c % 4) (PP ↑a.1 ↑a.2)), VR c (↑a.1) (↑a.2) x * 0
  · simp
lemma ZZ_gp (c) : GP fun a b : Fin 95 × Fin 95 => ZZ c a.1 a.2 b.1 b.2 := (GP.sum _ fun P => GP.sum _ fun m => .one (vz c P m)).cg (ZZ_eq c)
lemma sos_abs {ι : Type} [Fintype ι] [DecidableEq ι] {N c : ℝ} {γ A u : ι → ι → ℝ} {Γ S T Q : ι → ι → ι → ι → ℝ} (R : RDM N γ Γ)
    (hS : 0 ≤ ∑ a : ι × ι, ∑ b : ι × ι, S a.1 a.2 b.1 b.2*(dl a.1 b.1*γ a.2 b.2+Γ a.2 b.1 a.1 b.2)+2*∑ a : ι × ι, u a.1 a.2*γ a.1 a.2+c*N)
    (hT : GP fun a b : ι × ι => T a.1 a.2 b.1 b.2) (hQ : GP fun a b : ι × ι => Q a.1 a.2 b.1 b.2) (hA : GP A) :
    0 ≤ ∑ i, ∑ j, ∑ k, ∑ m, (S k i j m-2*T m i j k-T k i j m+Q i j k m-if j=m then A i k else 0)*Γ i j k m
      +∑ i, ∑ k, (∑ p, (S p i p k+3*T p i p k-2*Q p i p k-2*Q i p k p+Q p i k p+Q i p p k)+2*u i k+15*A i k)*γ i k+(c+∑ i, ∑ j, (4*Q i j i j-2*Q i j j i))*N := by
  have a := (hT.mul R.gt).tot; have b := (hQ.mul R.q).tot; have d := (hA.mul R.be).tot
  --> a : 0 ≤ ∑ i, ∑ j, T i.1 i.2 j.1 j.2 * (3 * (dl i.1 j.1 * γ i.2 j.2) - 2 * Γ i.2 j.1 j.2 i.1 - Γ i.2 j.1 i.1 j.2)
  --> b : 0 ≤ ∑ i, ∑ j, Q i.1 i.2 j.1 j.2 * (Γ i.1 i.2 j.1 j.2 + 4 * (dl i.1 j.1 * dl i.2 j.2 * N) - 2 * (dl i.1 j.2 * dl i.2 j.1 * N) - 2 * (dl i.1 j.1 * γ i.2 j.2) - 2 * (dl i.2 j.2 * γ i.1 j.1) + dl i.1 j.2 * γ i.2 j.1 + dl i.2 j.1 * γ i.1 j.2)
  --> d : 0 ≤ ∑ i, ∑ j, A i j * (15 * γ i j - ∑ j_1, Γ i j_1 j j_1)
  have r1 (f : ι → ι → ι → ℝ) : ∑ p, ∑ i, ∑ k, f p i k = ∑ i, ∑ k, ∑ p, f p i k := sum_comm_cycle.symm
  have r2 (f : ι → ι → ι → ℝ) : ∑ i, ∑ p, ∑ k, f p i k = ∑ i, ∑ k, ∑ p, f p i k := sum_congr rfl fun _ _ => sum_comm
  have s1 (Z : ι → ι → ι → ι → ℝ) := r1 fun p i k => Z p i p k*γ i k
  --> s1 : ∀ (Z : ι → ι → ι → ι → ℝ), ∑ p, ∑ i, ∑ k, Z p i p k * γ i k = ∑ i, ∑ k, ∑ p, Z p i p k * γ i k
  have s2 (Z : ι → ι → ι → ι → ℝ) := r1 fun k i j => ∑ m, Z k i j m*Γ i j k m
  --> s2 : ∀ (Z : ι → ι → ι → ι → ℝ), ∑ p, ∑ i, ∑ k, ∑ m, Z p i k m * Γ i k p m = ∑ i, ∑ k, ∑ p, ∑ m, Z p i k m * Γ i k p m
  have s3 : ∑ m, ∑ i, ∑ j, ∑ k, T m i j k*Γ i j k m = ∑ i, ∑ j, ∑ k, ∑ m, T m i j k*Γ i j k m := by rw [sum_comm]; /-> ⊢ ∑ y, ∑ x, ∑ j, ∑ k, T x y j k * Γ y j k x = ∑ i, ∑ j, ∑ k, ∑ m, T m i j k * Γ i j k m -/ exact sum_congr rfl fun _ _ => r1 _
  simp only [Fintype.sum_prod_type,mul_add,mul_sub,sum_add_distrib,sum_sub_distrib,mul_left_comm _ (2:ℝ),mul_left_comm _ (3:ℝ),mul_left_comm _ (4:ℝ),mul_left_comm _ (15:ℝ),← mul_sum] at hS a b d
  --> hS : 0 ≤ ∑ x, ∑ x_1, ∑ x_2, ∑ x_3, S x x_1 x_2 x_3 * (dl x x_2 * γ x_1 x_3) + ∑ x, ∑ x_1, ∑ x_2, ∑ x_3, S x x_1 x_2 x_3 * Γ x_1 x_2 x x_3 + 2 * ∑ x, ∑ x_1, u x x_1 * γ x x_1 + c * N
  --> a : 0 ≤ 3 * ∑ x, ∑ x_1, ∑ x_2, ∑ x_3, T x x_1 x_2 x_3 * (dl x x_2 * γ x_1 x_3) - 2 * ∑ x, ∑ x_1, ∑ x_2, ∑ x_3, T x x_1 x_2 x_3 * Γ x_1 x_2 x_3 x - ∑ x, ∑ x_1, ∑ x_2, ∑ x_3, T x x_1 x_2 x_3 * Γ x_1 x_2 x x_3
  --> d : 0 ≤ 15 * ∑ i, ∑ i_1, A i i_1 * γ i i_1 - ∑ x, ∑ x_1, A x x_1 * ∑ j, Γ x j x_1 j
  simp only [dl,ite_mul,mul_ite,one_mul,zero_mul,mul_zero,sum_ite_irrel,sum_const_zero,sum_ite_eq,mem_univ,if_true] at hS a b
  --> hS : 0 ≤ ∑ x, ∑ x_1, ∑ x_2, S x x_1 x x_2 * γ x_1 x_2 + … + 2 * ∑ x, ∑ x_1, u x x_1 * γ x x_1 + c * N
  --> a : 0 ≤ 3 * ∑ x, ∑ x_1, ∑ x_2, T x x_1 x x_2 * γ x_1 x_2 - … - …
  --> b : 0 ≤ ∑ x, ∑ x_1, ∑ x_2, ∑ x_3, Q x x_1 x_2 x_3 * Γ x x_1 x_2 x_3 + 4 * ∑ x, ∑ x_1, Q x x_1 x x_1 * N - 2 * ∑ x, ∑ x_1, Q x x_1 x_1 x * N - 2 * ∑ x, ∑ x_1, ∑ x_2, Q x x_1 x x_2 * γ x_1 x_2 - 2 * ∑ x, ∑ x_1, ∑ x_2, Q x x_1 x_2 x_1 * γ x x_2 + ∑ x, ∑ x_1, ∑ x_2, Q x x_1 x_2 x * γ x_1 x_2 + ∑ x, ∑ x_1, ∑ x_2, Q x x_1 x_1 x_2 * γ x x_2
  simp only [add_mul,sub_mul,sum_mul,mul_assoc,sum_add_distrib,sum_sub_distrib,ite_mul,zero_mul,sum_ite_eq,mem_univ,if_true,← mul_sum _ _ (2:ℝ),← mul_sum _ _ (3:ℝ),← mul_sum _ _ (4:ℝ),← mul_sum _ _ (15:ℝ)]
  simp only [mul_sum _ _ (A _ _)] at d
  --> d : 0 ≤ 15 * ∑ i, ∑ i_1, A i i_1 * γ i i_1 - ∑ x, ∑ x_1, ∑ i, A x x_1 * Γ x i x_1 i  ⊢ (long)
  linarith [s1 S,s1 T,s1 Q,s2 S,s2 T,r1 fun p i k => Q p i k p*γ i k,r2 fun p i k => Q i p k p*γ i k,r2 fun p i k => Q i p p k*γ i k,r2 fun p i k => A i k*Γ i p k p]
end
section
open Numerics
section
variable {l : ℕ} {f g h k : Space → ℝ} {v w : ℝ}
lemma hS_aux {N γ Γ} (R : RDM (ι:=Fin 95) N γ Γ) : 0 ≤ ∑ a : Fin 95 × Fin 95, ∑ b : Fin 95 × Fin 95, ZZ (4*l) a.1 a.2 b.1 b.2*(dl a.1 b.1*γ a.2 b.2+Γ a.2 b.1 a.1 b.2)+2*∑ a : Fin 95 × Fin 95, (∑ m ∈ range (dRk (4*l/4) (4*l%4) (PP a.1 a.2)), dCc l (PP a.1 a.2) m*VR (4*l) a.1 a.2 m)*γ a.1 a.2+(∑ P ∈ range 4, ∑ m ∈ range (dRk (4*l/4) (4*l%4) P), dCc l P m^2)*N := by
      refine (sum_nonneg (s:=range 4) fun P _ => sum_nonneg (s:=range (dRk (4*l/4) (4*l%4) P)) fun m _ => R.gs (vz (4*l) P m) (dCc l P m)).trans_eq ?_
      --> ⊢ ∑ i ∈ range 4, ∑ i_1 ∈ range (dRk (4 * l / 4) (4 * l % 4) i), (QF univ (fun a b => dl a.1 b.1 * γ a.2 b.2 + Γ a.2 b.1 a.1 b.2) (vz (4 * l) i i_1) + 2 * dCc l i i_1 * ∑ a, vz (4 * l) i i_1 a * γ a.1 a.2 + dCc l i i_1 ^ 2 * N) = …
      simp only [sum_add_distrib]; refine congrArg₂ (·+·) (congrArg₂ (·+·) ?_ ?_) (by simp only [sum_mul])
      --> ⊢ ∑ x ∈ range 4, ∑ x_1 ∈ range (dRk (4 * l / 4) (4 * l % 4) x), QF univ … (vz (4 * l) x x_1) = …
      · simp only [QF,ZZ_eq,sum_mul,sum_comm (γ:=ℕ) (α:=Fin 95 × Fin 95)]; /-> ⊢ ∑ x, ∑ y, ∑ x_1 ∈ range 4, ∑ x_2 ∈ range (dRk (4 * l / 4) (4 * l % 4) x_1), vz (4 * l) x_1 x_2 x * (dl x.1 y.1 * γ x.2 y.2 + Γ x.2 y.1 x.1 y.2) * vz (4 * l) x_1 x_2 y = ∑ x, ∑ x_1, ∑ x_2 ∈ range 4, ∑ i ∈ range (dRk (4 * l / 4) (4 * l % 4) x_2), vz (4 * l) x_2 i x * vz (4 * l) x_2 i x_1 * (dl x.1 x_1.1 * γ x.2 x_1.2 + Γ x.2 x_1.1 x.1 x_1.2) -/ sring
      --> ⊢ ∑ x ∈ range 4, ∑ x_1 ∈ range (dRk (4 * l / 4) (4 * l % 4) x), 2 * dCc l x x_1 * ∑ a, vz (4 * l) x x_1 a * γ a.1 a.2 = …
      · simp only [mul_sum,sum_mul,sum_comm (γ:=ℕ) (α:=Fin 95 × Fin 95)]; refine sum_congr rfl fun a _ => ?_
        --> a : Fin 95 × Fin 95;  x✝ : a ∈ univ
        --> ⊢ ∑ x ∈ range 4, ∑ x_1 ∈ …, 2 * dCc l x x_1 * (vz (4 * l) x x_1 a * γ a.1 a.2) = ∑ i ∈ …, 2 * (dCc l (PP ↑a.1 ↑a.2) i * VR (4 * l) (↑a.1) (↑a.2) i * γ a.1 a.2)
        rw [sum_eq_single_of_mem _ (mem_range.2 (PP4 a.1 a.2)) fun P _ n => by simp [vz,n.symm]]; simp only [vz,if_true]; /-> ⊢ ∑ x ∈ …, 2 * dCc l (PP ↑a.1 ↑a.2) x * (VR (4 * l) (↑a.1) (↑a.2) x * γ a.1 a.2) = ∑ i ∈ range (dRk (4 * l / 4) (4 * l % 4) (PP ↑a.1 ↑a.2)), … -/ sring
lemma hA_aux (c) : GP fun i k : Fin 95 => ZZ c i 0 k 0 := ((ZZ_gp c).at fun i : Fin 95 => (i,0)).cg fun i k => by simp only [Fin.val_zero]
lemma two_body (F : Facts) (hl : l<3) {Ψ : (Fin 16 → SX) → ℝ} (b : BI Ψ) (a : Alt Ψ) (h : ∀ s, Sm fun x => Ψ (zp s x)) :
    0 ≤ 120*(∑ s, vP (fun x => Ψ (zp s x)) fun x => (om l (x 0,x 1))⁻¹)+∑ i ∈ range 95, ∑ k ∈ range 95, O0 l i k*g1 Ψ (ff l i) (ff l k)+C0 l*ip Ψ Ψ := by
  have R := rdm (ι:=Fin 95) (φ:=fun i => ff l i) b a (fun i => ff_b l i) (.of (fun i j => by rw [ip_comm]; simp only [dl,eq_comm]) fun y => by
    --> y : Fin 95 → ℝ  ⊢ 0 ≤ QF univ (fun i j => dl i j - ip (ff l ↑i) (ff l ↑j)) y
    simpa only [QF,sum_range,fx_a,ff_ff,ndl,dl,Fin.val_inj] using F.ortho l hl (fx y))
  --> R : RDM (ip Ψ Ψ) (fun i j => g1 Ψ (ff l ↑i) (ff l ↑j)) fun i j m l_1 => g2 Ψ (ff l ↑i) (ff l ↑j) (ff l ↑m) (ff l ↑l_1)
  have T := two_b (ff_b l) b h (om_c F hl) (bazley F hl)
  --> T : ∑ i ∈ R2, ∑ j ∈ R2, Xs l i.1 i.2 j.1 j.2 * g2 Ψ (ff l i.1) (ff l i.2) (ff l j.1) (ff l j.2) ≤ 240 * ∑ s, vP (fun x => Ψ (zp s x)) fun x => (om l (x 0, x 1))⁻¹
  have S := sos_abs (ι:=Fin 95) (S:=fun p q r s : Fin 95 => ZZ (4*l) p q r s) (T:=fun p q r s : Fin 95 => ZZ (4*l+1) p q r s) (Q:=fun p q r s : Fin 95 => ZZ (4*l+2) p q r s) (A:=fun i k : Fin 95 => ZZ (4*l+3) i 0 k 0)
    (u:=fun i k : Fin 95 => ∑ m ∈ range (dRk (4*l/4) (4*l%4) (PP i k)), dCc l (PP i k) m*VR (4*l) i k m) (c:=∑ P ∈ range 4, ∑ m ∈ range (dRk (4*l/4) (4*l%4) P), dCc l P m^2) R
  have S0 := hS_aux (l:=l) R
  --> S0 : 0 ≤ ∑ a, ∑ b, ZZ (4 * l) ↑a.1 ↑a.2 ↑b.1 ↑b.2 * (dl a.1 b.1 * g1 Ψ (ff l ↑a.2) (ff l ↑b.2) + g2 Ψ (ff l ↑a.2) (ff l ↑b.1) (ff l ↑a.1) (ff l ↑b.2)) + 2 * ∑ a, (∑ m ∈ range (dRk (4 * l / 4) (4 * l % 4) (PP ↑a.1 ↑a.2)), dCc l (PP ↑a.1 ↑a.2) m * VR (4 * l) (↑a.1) (↑a.2) m) * g1 Ψ (ff l ↑a.1) (ff l ↑a.2) + (∑ P ∈ range 4, ∑ m ∈ range (dRk (4 * l / 4) (4 * l % 4) P), dCc l P m ^ 2) * ip Ψ Ψ
  beta_reduce at S S0
  have S := S (by with_reducible exact S0)
  have S := S (ZZ_gp (4*l+1)) (ZZ_gp (4*l+2)) (hA_aux (4*l+3))
  simp only [R2,sum_product,sum_range,Xs_m,add_mul,sum_add_distrib] at T
  --> T : ∑ i, ∑ i_1, ∑ x, ∑ x_1, X0 l ↑i ↑i_1 ↑x ↑x_1 * g2 Ψ (ff l ↑i) (ff l ↑i_1) (ff l ↑x) (ff l ↑x_1) + ∑ i, ∑ i_1, ∑ x, ∑ x_1, X0 l ↑i_1 ↑i ↑x_1 ↑x * g2 Ψ (ff l ↑i) (ff l ↑i_1) (ff l ↑x) (ff l ↑x_1) ≤ …
  have e : ∑ i : Fin 95, ∑ j : Fin 95, ∑ k : Fin 95, ∑ m : Fin 95, X0 l j i m k*g2 Ψ (ff l i) (ff l j) (ff l k) (ff l m) = ∑ i : Fin 95, ∑ j : Fin 95, ∑ k : Fin 95, ∑ m : Fin 95, X0 l i j k m*g2 Ψ (ff l i) (ff l j) (ff l k) (ff l m) := by
    rw [sum_comm]; refine sum_congr rfl fun i _ => sum_congr rfl fun j _ => ?_; rw [sum_comm]; /-> i : Fin 95;  x✝¹ : i ∈ univ;  j : Fin 95;  x✝ : j ∈ univ  ⊢ ∑ y, ∑ x, X0 l ↑i ↑j ↑y ↑x * g2 Ψ (ff l ↑j) (ff l ↑i) (ff l ↑x) (ff l ↑y) = … -/ simp only [R.sw j i]
  rw [e] at T
  --> T : … + ∑ i, ∑ j, ∑ k, ∑ m, X0 l ↑i ↑j ↑k ↑m * g2 Ψ (ff l ↑i) (ff l ↑j) (ff l ↑k) (ff l ↑m) ≤ …
  simp only [X0,Fin.val_inj] at T
  simp only [O0,C0,sum_range (n:=95)]
  have fin {a b c d : ℝ} (S : 0 ≤ a+b+c) (T : a+a ≤ 240*d) : 0 ≤ 120*d+b+c := by linarith only [S,T]
  exact fin S T
end
end
section
open Numerics
section
variable {l j : ℕ} {u v : Space → ℝ}
lemma pd_add (h : Nice u) (k : Nice v) (c : ℝ) (i) : pd i (fun x => u x+c*v x) = fun x => pd i u x+c*pd i v x := by
  ext x; rw [pd,((h.df x).hasFDerivAt.fun_add ((k.df x).hasFDerivAt.const_mul c)).fderiv]; /-> x : Space  ⊢ (fderiv ℝ u x + c • fderiv ℝ v x) (ev i) = pd i u x + c * pd i v x -/ rfl
lemma Nice.add (h : Nice u) (k : Nice v) (c : ℝ) : Nice fun x => u x+c*v x := ⟨h.s.add (contDiff_const.mul k.s),h.b.add (k.b.sm c),fun i => by rw [pd_add h k]; /-> ⊢ BI fun x => pd i u x + c * pd i v x -/ exact (h.d i).add ((k.d i).sm c)⟩
lemma ip_add {f} (h : BI u) (k : BI v) (b : BI f) (c : ℝ) : ip f (fun x => u x+c*v x) = ip f u+c*ip f v := ((b.ip h).add ((b.ip k).mul c)).eq fun _ => by ring
lemma aa_comm (κ u v) : aa κ u v = aa κ v u := by simp only [aa,TT,ip_comm]
lemma aa_add {f} (h : Nice u) (k : Nice v) (b : Nice f) (κ c : ℝ) : aa κ f (fun x => u x+c*v x) = aa κ f u+c*aa κ f v := by
  simp only [aa,TT,pd_add h k,ip_add h.b k.b b.b,ip_add (h.d _) (k.d _) (b.d _),Fin.sum_univ_three]; /-> ⊢ (ip (pd 0 f) (pd 0 u) + c * ip (pd 0 f) (pd 0 v) + (ip (pd 1 f) (pd 1 u) + c * ip (pd 1 f) (pd 1 v)) + (ip (pd 2 f) (pd 2 u) + c * ip (pd 2 f) (pd 2 v))) / 2 + κ * (ip f u + c * ip f v) = (ip (pd 0 f) (pd 0 u) + ip (pd 1 f) (pd 1 u) + ip (pd 2 f) (pd 2 u)) / 2 + κ * ip f u + c * ((ip (pd 0 f) (pd 0 v) + ip (pd 1 f) (pd 1 v) + ip (pd 2 f) (pd 2 v)) / 2 + κ * ip f v) -/ ring
lemma aa_sq (h : Nice u) (k : Nice v) (κ : ℝ) : aa κ (fun x => u x+1*v x) (fun x => u x+1*v x) = aa κ u u+2*aa κ v u+aa κ v v := by
  rw [aa_add h k (h.add k 1),aa_comm κ _ u,aa_comm κ _ v,aa_add h k h,aa_add h k k,aa_comm κ u v]; /-> ⊢ aa κ u u + 1 * aa κ v u + 1 * (aa κ v u + 1 * aa κ v v) = aa κ u u + 2 * aa κ v u + aa κ v v -/ ring
def tb (l g : ℕ) : Space → ℝ := pm l (86+g)
lemma tb_n (l g) : Nice (tb l g) := pm_n _ _
def tv (l : ℕ) (c : ℕ → ℝ) : Space → ℝ := lc (range nB) c (tb l)
lemma tv_n (l c) : Nice (tv l c) := .lc (tb_n l) _ _
lemma tv_ip (b : BI v) (c) : ip v (tv l c) = ∑ g ∈ range nB, c g*ip v (tb l g) := by simp only [ip_comm v]; /-> ⊢ ip (tv l c) v = ∑ x ∈ range nB, c x * ip (tb l x) v -/ exact ip_lc (fun g => (tb_n l g).b) b.b _ _
lemma tv_aa (b : Nice v) (κ c) : aa κ (tv l c) v = ∑ g ∈ range nB, c g*aa κ (tb l g) v := by
  simp only [aa,TT,tv,pd_lc (tb_n l),ip_lc (fun g => (tb_n l g).b) b.b.b,ip_lc (fun g => (tb_n l g).d _) (b.d _).b,Fin.sum_univ_three]; spush; /-> ⊢ ∑ x ∈ range nB, ((c x * ip (pd 0 (tb l x)) (pd 0 v) + c x * ip (pd 1 (tb l x)) (pd 1 v) + c x * ip (pd 2 (tb l x)) (pd 2 v)) / 2 + κ * (c x * ip (tb l x) v)) = ∑ x ∈ range nB, c x * ((ip (pd 0 (tb l x)) (pd 0 v) + ip (pd 1 (tb l x)) (pd 1 v) + ip (pd 2 (tb l x)) (pd 2 v)) / 2 + κ * ip (tb l x) v) -/ sring
lemma AA_eq (a b) : aa (dKa l) (tb l a) (tb l b) = AA l a b := by rw [aa,tb,tb,pm_ip,pm,pm,gs_TT (PS_pos _ _) (PS_pos _ _),DD_eq]; /-> ⊢ (3 - 2 * DD l (86 + a) (86 + b) / (PS l (86 + a) + PS l (86 + b))) / (PS l (86 + a) + PS l (86 + b)) * hk (PS l (86 + a) + PS l (86 + b)) (DD l (86 + a) (86 + b)) + dKa l * OV l (86 + a) (86 + b) = AA l a b -/ rfl
lemma tb_tv (a c) : aa (dKa l) (tb l a) (tv l c) = mvv nB (AA l) c a := by rw [aa_comm,tv_aa (tb_n l a)]; /-> ⊢ ∑ g ∈ range nB, c g * aa (dKa l) (tb l g) (tb l a) = mvv nB (AA l) c a -/ simp only [aa_comm _ _ (tb l a),AA_eq,mvv,mul_comm]
lemma tv_tv (c) : aa (dKa l) (tv l c) (tv l c) = QF (range nB) (AA l) c := by rw [tv_aa (tv_n l c)]; /-> ⊢ ∑ g ∈ range nB, c g * aa (dKa l) (tb l g) (tv l c) = QF (range nB) (AA l) c -/ simp only [tb_tv,mvv,QF,mul_sum,mul_assoc]
lemma reduce (F : Facts) (hl : l<3) {c m} (hc : c<2) {e : ℝ} {B : ℕ → ℕ → ℝ} {y : ℕ → ℝ}
    (H : ∀ z, e+2*∑ a ∈ range m, y a*∑ g ∈ range nB, z g*B a g ≤ QF (range nB) (LL l c) z) :
    e+QF (range m) (fun a b => ∑ k ∈ range nB, (∑ g ∈ range nB, B a g*dOr l c k g)*∑ g ∈ range nB, B b g*dOr l c k g) y ≤ 0 := by
  let Y (k a) := ∑ g ∈ range nB, B a g*dOr l c k g
  have a := H (mvv nB (fun g k => dOr l c k g) (mvv m Y y))
  --> a : e + 2 * ∑ a ∈ range m, y a * ∑ g ∈ range nB, mvv nB (fun g k => dOr l c k g) (mvv m Y y) g * B a g ≤ QF (range nB) (LL l c) (mvv nB (fun g k => dOr l c k g) (mvv m Y y))
  have b := ((F.onb l hl).2 c hc).q (mvv m Y y)
  --> b : 0 ≤ QF (range nB) (fun m n => ndl m n - ∑ a ∈ range nB, LC l c a n * dOr l c m a) (mvv m Y y)
  rw [QF_sub,ndl_eq,QF_dl] at b; rw [QF_mv] at a; unfold LC at b
  --> a : … ≤ QF (range nB) (fun x y => ∑ a ∈ range nB, (∑ b ∈ range nB, LL l c a b * dOr l c y b) * dOr l c x a) (mvv m Y y)
  --> b : 0 ≤ ∑ i ∈ range nB, mvv m Y y i ^ 2 - QF (range nB) (fun m n => ∑ a ∈ range nB, (∑ b ∈ range nB, LL l c a b * dOr l c n b) * dOr l c m a) (mvv m Y y)
  have d (w) : ∑ a ∈ range m, y a*∑ g ∈ range nB, mvv nB (fun g k => dOr l c k g) w g*B a g = ∑ k ∈ range nB, w k*mvv m Y y k := by
    simp only [mvv,Y]; spush; rw [sum_comm_cycle]; /-> ⊢ ∑ z ∈ range nB, ∑ x ∈ range m, ∑ y_1 ∈ range nB, y x * (dOr l c z y_1 * w z * B x y_1) = ∑ x ∈ range nB, ∑ x_1 ∈ range m, ∑ i ∈ range nB, w x * (B x_1 i * dOr l c x i * y x_1) -/ sring
  have f : QF (range m) (fun a b => ∑ k ∈ range nB, Y k a*Y k b) y = ∑ k ∈ range nB, mvv m Y y k^2 := by
    simp only [QF,mvv,sq,sum_mul_sum]; spush; rw [sum_comm_cycle]; /-> ⊢ ∑ z ∈ range nB, ∑ x ∈ range m, ∑ y_1 ∈ range m, y x * (Y z x * Y z y_1) * y y_1 = ∑ k ∈ range nB, ∑ i ∈ range m, ∑ j ∈ range m, Y k i * y i * (Y k j * y j) -/ sring
  simp only [d,← sq] at a; erw [f]; /-> a : e + 2 * ∑ x ∈ range nB, mvv m Y y x ^ 2 ≤ …  ⊢ e + ∑ k ∈ range nB, mvv m Y y k ^ 2 ≤ 0 -/ linarith
structure Perp (l : ℕ) (v : Space → ℝ) : Prop where
  n : Nice v
  o : ∀ c, aa (dKa l) (tv l c) v = 0
lemma Perp.nn (F : Facts) (hl : l<3) (v) : 0 ≤ aa (dKa l) v v := add_nonneg (div_nonneg (sum_nonneg fun _ _ => ip_nn _) zero_le_two) (mul_nonneg (F.green l hl).1.le (ip_nn _))
lemma WS_pos (l k) : 0<WS l k := lt_max_of_lt_left (by norm_num)
def wg (l j k : ℕ) : Space → ℝ := gs (WS l k) (PT 0 0 (WZ l j k))
def WT (l j : ℕ) : Space → ℝ := lc (range 73) (dWc l) (wg l j)
lemma WT_b (l j) : BI (WT l j) := .lc _ _ fun k => gs_bi (WS_pos l k) _
lemma rough (F : Facts) (hl : l<3) (hj : j<6) (P : Perp l v) : ∫ x, v x^2*WT l j x ≤ (dTh l 0+dTh l 1)*aa (dKa l) v v := by
  have t0 := ((F.share l hl).1 0 (by simp)).le; have t1 := (F.share l hl).1 1 (by simp)
  --> t0 : 0 ≤ dTh l 0;  t1 : 0 < dTh l 1
  let χ c := bx (LO l (dCn l c)) (UP l (dCn l c))
  have χb (c) : BI (χ c) := bx_bi _ _
  have R := rd_hi (WT_b l j).b P.n (dTh l 0) (dKa l)
  --> R : HI (rd (WT l j) (dTh l 0) (dKa l) v) ((∫ (x : Space), v x ^ 2 * WT l j x) - dTh l 0 * aa (dKa l) v v)
  have M (n x) (m : x ∈ Bx (LO l n) (UP l n)) : WT l j x ≤ WM l j n := by unfold WT lc WM; /-> ⊢ ∑ i ∈ range 73, dWc l i * wg l j i x ≤ ∑ k ∈ range 73, dWc l k * nhk (WS l k) (if 0 ≤ dWc l k then ndn (LO l n 0) (UP l n 0) + ndn (LO l n 1) (UP l n 1) + ndn (LO l n 2 - WZ l j k) (UP l n 2 - WZ l j k) else ndx (LO l n 0) (UP l n 0) + ndx (LO l n 1) (UP l n 1) + ndx (LO l n 2 - WZ l j k) (UP l n 2 - WZ l j k)) -/ exact sum_le_sum fun k _ => gmax_le (WS_pos l k) m (dWc l k) (WZ l j k)
  have C := F.cells l hl
  --> C : ∀ c < dNc l, 0 < dCw l c ∧ (∀ k < 3, LO l (dCn l c) k < UP l (dCn l c) k ∧ UP l (dCn l c) k - LO l (dCn l c) k ≤ 3.14 * √(dTh l 0 / 2 / dCw l c)) ∧ ∀ j < 6, WM l j (dCn l c) ≤ dTh l 0 * dKa l + dCw l c
  obtain ⟨r1,r2,r3,r4,r5,r6⟩ := F.root l hl
  --> r1 : 0 < dNt l;  r2 : dBs l 0 = 0;  r3 : dBe l 0 = dNc l
  --> r4 : ∀ k < 3, LO l 0 k ≤ -200 ∧ 200 ≤ UP l 0 k
  --> r5 : ∑ k ∈ range 73, |dWc l k| * nhk (WS l k) 10000 ≤ dTh l 0 * dKa l
  --> r6 : ∀ j < 6, ∀ k < 73, |WZ l j k| ≤ 10
  let cum n := ∑ c ∈ range n, dCw l c/BV l c*ip (χ c) v^2
  have A := tree R.i (N:=dNt l) (LO l) (UP l) (dAx l) (dC1 l) (dC2 l) (fun n => cum (dBs l n)) (fun n => cum (dBe l n)) (fun n p => by
    --> n : ℕ;  p : n < dNt l  ⊢ (long)
    obtain ⟨_,a,b⟩|⟨_,a,b,c⟩|⟨a,b,c,d,e,f,g,h,i⟩ := F.tree l hl n p
    --> left✝ : dAx l n = 3;  a : dBe l n = dBs l n;  b : ∀ j < 6, WM l j n ≤ dTh l 0 * dKa l  ⊢ (long)
    · left; rw [a,sub_self]; /-> ⊢ ∫ (x : Space) in Bx (LO l n) (UP l n), rd (WT l j) (dTh l 0) (dKa l) v x ≤ 0 -/ exact setIntegral_nonpos (Bx_m _ _) fun x m => rd_neg t0 ((M n x m).trans (b j hj))
    --> left✝ : dAx l n = 4;  a : dBe l n = dBs l n + 1;  b : dBs l n < dNc l;  c : dCn l (dBs l n) = n
    --> ⊢ (long)
    · left; simp only [a,cum,sum_range_succ_sub_sum]; conv_lhs => rw [← c]
      --> ⊢ ∫ (x : Space) in Bx (LO l (dCn l (dBs l n))) (UP l (dCn l (dBs l n))), rd (WT l j) (dTh l 0) (dKa l) v x ≤ dCw l (dBs l n) / BV l (dBs l n) * ip (χ (dBs l n)) v ^ 2
      exact rd_cell (WT_b l j).b P.n t0 (C _ b).1 (C _ b).2.1 fun x m => (M _ x m).trans ((C _ b).2.2 j hj)
    --> a : dAx l n < 3;  b : n < dC1 l n;  c : dC1 l n < dNt l;  d : n < dC2 l n;  e : dC2 l n < dNt l
    --> f : dBs l (dC1 l n) = dBs l n;  g : dBe l (dC1 l n) = dBs l (dC2 l n);  h : dBe l (dC2 l n) = dBe l n
    --> i : ∀ k < 3, LO l (dC1 l n) k = LO l n k ∧ UP l (dC2 l n) k = UP l n k ∧ if k = dAx l n then UP l (dC1 l n) k = LO l (dC2 l n) k ∧ LO l n k ≤ LO l (dC2 l n) k ∧ LO l (dC2 l n) k ≤ UP l n k else UP l (dC1 l n) k = UP l n k ∧ LO l (dC2 l n) k = LO l n k
    --> ⊢ (long)
    · exact .inr ⟨a,b,c,d,e,congrArg _ f,congrArg _ g,congrArg _ h,i⟩) 0 r1
  --> A : ∫ (x : Space) in Bx (LO l 0) (UP l 0), rd (WT l j) (dTh l 0) (dKa l) v x ≤ cum (dBe l 0) - cum (dBs l 0)
  have B : ∫ x in (Bx (LO l 0) (UP l 0))ᶜ, rd (WT l j) (dTh l 0) (dKa l) v x ≤ 0 := setIntegral_nonpos (Bx_m _ _).compl fun x m => rd_neg t0 (le_trans (sum_le_sum fun k p => gout (WS_pos l k) m r4 (r6 j hj k (mem_range.1 p)) _) r5)
  have D := (integral_add_compl (Bx_m (LO l 0) (UP l 0)) R.i).trans R.e
  --> D : ∫ (x : Space) in Bx (LO l 0) (UP l 0), rd (WT l j) (dTh l 0) (dKa l) v x ∂volume + ∫ (x : Space) in (Bx (LO l 0) (UP l 0))ᶜ, rd (WT l j) (dTh l 0) (dKa l) v x ∂volume = (∫ (x : Space), v x ^ 2 * WT l j x) - dTh l 0 * aa (dKa l) v v
  rw [r2,r3,show cum 0=0 from rfl] at A
  --> A : ∫ (x : Space) in Bx (LO l 0) (UP l 0), rd (WT l j) (dTh l 0) (dKa l) v x ≤ cum (dNc l) - 0
  suffices cum (dNc l) ≤ dTh l 1*aa (dKa l) v v by linarith
  have o (c p k q) := ((C c p).2.1 k q).1.le
  --> o : ∀ c < dNc l, ∀ k < 3, LO l (dCn l c) k ≤ UP l (dCn l c) k
  have gp (g) : 0<GT g := lt_max_of_lt_left (by norm_num)
  have K (g) (c d : Fin (dNc l)) : HK (GT g) (χ c) (χ d) (EI l (dNq l (dCn l c) 0) (dNq l (dCn l d) 0) g*EI l (dNq l (dCn l c) 1) (dNq l (dCn l d) 1) g*EI l (dNq l (dCn l c) 2) (dNq l (dCn l d) 2) g) := by
    have := bx_hk (gp g) (o c c.2) (o d d.2); simp only [prod_range_succ,prod_range_zero,one_mul] at this; /-> this : HK (GT g) (bx (LO l (dCn l ↑c)) (UP l (dCn l ↑c))) (bx (LO l (dCn l ↑d)) (UP l (dCn l ↑d))) (E4 (GT g) (LO l (dCn l ↑c) 0) (UP l (dCn l ↑c) 0) (LO l (dCn l ↑d) 0) (UP l (dCn l ↑d) 0) * E4 (GT g) (LO l (dCn l ↑c) 1) (UP l (dCn l ↑c) 1) (LO l (dCn l ↑d) 1) (UP l (dCn l ↑d) 1) * E4 (GT g) (LO l (dCn l ↑c) 2) (UP l (dCn l ↑c) 2) (LO l (dCn l ↑d) 2) (UP l (dCn l ↑d) 2)) -/ exact this
  have Sy (c) (p : c<dNc l) (d) (q : d<dNc l) : BG l (dCn l c) (dCn l d) = BG l (dCn l d) (dCn l c) := by
    unfold BG; refine congrArg₂ (·+·) (by rw [← bx_bx,← bx_bx,ip_comm]) (sum_congr rfl fun g _ => congrArg _ ?_)
    --> g : ℕ;  x✝ : g ∈ range nG
    --> ⊢ EI l (dNq l (dCn l c) 0) (dNq l (dCn l d) 0) g * EI l (dNq l (dCn l c) 1) (dNq l (dCn l d) 1) g * EI l (dNq l (dCn l c) 2) (dNq l (dCn l d) 2) g = EI l (dNq l (dCn l d) 0) (dNq l (dCn l c) 0) g * EI l (dNq l (dCn l d) 1) (dNq l (dCn l c) 1) g * EI l (dNq l (dCn l d) 2) (dNq l (dCn l c) 2) g
    exact (HI.comp (K g ⟨c,p⟩ ⟨d,q⟩) (e:=.prodComm) Measure.measurePreserving_swap).e.symm.trans (HI.eq (K g ⟨d,q⟩ ⟨c,p⟩) fun x => by rw [norm_sub_rev x.1,mul_comm (χ d _)]; /-> x : Space × Space  ⊢ χ (↑⟨c, p⟩) (MeasurableEquiv.prodComm x).1 * χ (↑⟨d, q⟩) (MeasurableEquiv.prodComm x).2 * hk (GT g) (‖(MeasurableEquiv.prodComm x).1 - (MeasurableEquiv.prodComm x).2‖ ^ 2) = χ (↑⟨c, p⟩) x.2 * χ d x.1 * hk (GT g) (‖x.2 - x.1‖ ^ 2) -/ rfl)
  obtain ⟨y,ey⟩ : ∃ y : ℕ → ℝ, ∀ c, y c = dCw l c/BV l c/dTh l 1*ip (χ c) v := ⟨_,fun _ => rfl⟩
  have E := reduce F hl (c:=0) (m:=dNc l) (by simp) (B:=BO l) (y:=y) (e:=2*∑ c ∈ range (dNc l), y c*ip (χ c) v-aa (dKa l) v v-QF (range (dNc l)) (fun c d => BG l (dCn l c) (dCn l d)) y) fun z => by
    --> z : ℕ → ℝ
    --> ⊢ 2 * ∑ c ∈ range (dNc l), y c * ip (χ c) v - aa (dKa l) v v - QF (range (dNc l)) (fun c d => BG l (dCn l c) (dCn l d)) y + 2 * ∑ a ∈ range (dNc l), y a * ∑ g ∈ range nB, z g * BO l a g ≤ QF (range nB) (LL l 0) z
    obtain ⟨g1,g2,g3⟩ := F.green l hl
    --> g1 : 0 < dKa l;  g2 : 1 / (2 * G 3 (dGn 3) + dKa l) ≤ dGe l + kttail l (G 3 (dGn 3))
    --> g3 : ∀ k < dGn 3, ∀ j < 2, 1 / (2 * G 3 (k + j) + dKa l) ≤ dGe l + ktlow l (G 3 k) (G 3 (k + j))
    have b := BI.lc (range (dNc l)) y χb
    --> b : BI (lc (range (dNc l)) y χ)
    have := dualH (n:=nG) (w:=dGw l) (P.n.add (tv_n l z) 1) b g1 gp (fun g => (HI.bil (K g) univ univ (y ·) (y ·)).cf fun x => by simp only [lc,sum_range])
      (ES_G (n:=nG) (c:=dGw l) (b:=GT) (e:=dGe l) (N:=dGn 3) (F.grid 3 (by simp)) g1 (fun i _ => (gp i).le) g2 g3)
    --> this : (2 * ip (lc (range (dNc l)) y χ) fun x => v x + 1 * tv l z x) ≤ (aa (dKa l) (fun x => v x + 1 * tv l z x) fun x => v x + 1 * tv l z x) + (dGe l * ip (lc (range (dNc l)) y χ) (lc (range (dNc l)) y χ) + ∑ i ∈ range nG, dGw l i * ∑ i_1, ∑ j, y ↑i_1 * (EI l (dNq l (dCn l ↑i_1) 0) (dNq l (dCn l ↑j) 0) i * EI l (dNq l (dCn l ↑i_1) 1) (dNq l (dCn l ↑j) 1) i * EI l (dNq l (dCn l ↑i_1) 2) (dNq l (dCn l ↑j) 2) i) * y ↑j)
    rw [aa_sq P.n (tv_n l z),P.o,tv_tv,ip_add P.n.b (tv_n l z).b b,ip_lc χb P.n.b.b,ip_lc χb (tv_n l z).b.b,ip_lc2 χb] at this
    --> this : 2 * (∑ i ∈ range (dNc l), y i * ip (χ i) v + 1 * ∑ i ∈ range (dNc l), y i * ip (χ i) (tv l z)) ≤ aa (dKa l) v v + 2 * 0 + QF (range nB) (AA l) z + (dGe l * ∑ i ∈ range (dNc l), ∑ j ∈ range (dNc l), y i * ip (χ i) (χ j) * y j + …)
    have a : ∑ c ∈ range (dNc l), y c*ip (χ c) (tv l z) = ∑ c ∈ range (dNc l), y c*∑ g ∈ range nB, z g*BO l c g := sum_congr rfl fun c m => by
      --> c : ℕ;  m : c ∈ range (dNc l)  ⊢ y c * ip (χ c) (tv l z) = y c * ∑ g ∈ range nB, z g * BO l c g
      rw [tv_ip (χb c)]; congr! 3 with g; rw [tb,pm,bx_gs (PS_pos _ _) (o c (mem_range.1 m)),BO,prod_range]; simp only [Fin.prod_univ_three]; /-> g : ℕ;  a✝ : g ∈ range nB  ⊢ (long) -/ rfl
    have := this.trans_eq (congrArg _ (show _ = QF (range (dNc l)) (fun c d => BG l (dCn l c) (dCn l d)) y by
      simp only [BG]; rw [QF_add,QF_mul]; refine congrArg₂ _ (by simp only [χ,bx_bx,QF]) ?_
      --> ⊢ … = QF (range (dNc l)) (fun c d => ∑ g ∈ range nG, dGw l g * (EI l (dNq l (dCn l c) 0) (dNq l (dCn l d) 0) g * EI l (dNq l (dCn l c) 1) (dNq l (dCn l d) 1) g * EI l (dNq l (dCn l c) 2) (dNq l (dCn l d) 2) g)) y
      simp only [QF,sum_range (n:=dNc l),mul_sum,sum_mul]; rw [← sum_comm_cycle]; sring))
    --> this : … ≤ … + QF (range (dNc l)) (fun c d => BG l (dCn l c) (dCn l d)) y
    rw [show LL l 0 = AA l from rfl]; /-> ⊢ … ≤ QF (range nB) (AA l) z -/ linarith
  --> E : 2 * ∑ c ∈ range (dNc l), y c * ip (χ c) v - aa (dKa l) v v - QF (range (dNc l)) (fun c d => BG l (dCn l c) (dCn l d)) y + QF (range (dNc l)) (fun a b => ∑ k ∈ range nB, (∑ g ∈ range nB, BO l a g * dOr l 0 k g) * ∑ g ∈ range nB, BO l b g * dOr l 0 k g) y ≤ 0
  have G := (F.rough l hl).q y
  --> G : 0 ≤ QF (range (dNc l)) (fun c d => (if c = d then dTh l 1 * BV l c / dCw l c else 0) - if d ≤ c then ↑(ntw c d) * (BG l (dCn l c) (dCn l d) - ∑ m ∈ range nB, BB l c m * BB l d m) else 0) y
  rw [QF_sub,QF_dg,ntw_eq,QF_lo fun c p d q => by rw [Sy c p d q]; simp only [mul_comm],QF_sub] at G
  --> G : 0 ≤ ∑ i ∈ range (dNc l), dTh l 1 * BV l i / dCw l i * y i ^ 2 - (QF (range (dNc l)) (fun c d => BG l (dCn l c) (dCn l d)) y - QF (range (dNc l)) (fun c d => ∑ m ∈ range nB, BB l c m * BB l d m) y)
  have a : ∑ c ∈ range (dNc l), dTh l 1*BV l c/dCw l c*y c^2 = ∑ c ∈ range (dNc l), y c*ip (χ c) v := sum_congr rfl fun c _ => by rw [ey]; /-> c : ℕ;  x✝ : c ∈ range (dNc l)  ⊢ dTh l 1 * BV l c / dCw l c * (dCw l c / BV l c / dTh l 1 * ip (χ c) v) ^ 2 = dCw l c / BV l c / dTh l 1 * ip (χ c) v * ip (χ c) v -/ field_simp
  have b : cum (dNc l) = dTh l 1*∑ c ∈ range (dNc l), y c*ip (χ c) v := by rw [mul_sum]; /-> ⊢ cum (dNc l) = ∑ i ∈ range (dNc l), dTh l 1 * (y i * ip (χ i) v) -/ exact sum_congr rfl fun c _ => by rw [ey]; /-> c : ℕ;  x✝ : c ∈ range (dNc l)  ⊢ dCw l c / BV l c * ip (χ c) v ^ 2 = dTh l 1 * (dCw l c / BV l c / dTh l 1 * ip (χ c) v * ip (χ c) v) -/ field_simp
  unfold BB at G; rw [b]; gcongr; /-> G : 0 ≤ … - (… - QF (range (dNc l)) (fun c d => ∑ m ∈ range nB, (∑ g ∈ range nB, BO l c g * dOr l 0 m g) * ∑ g ∈ range nB, BO l d g * dOr l 0 m g) y)  ⊢ ∑ c ∈ range (dNc l), y c * ip (χ c) v ≤ aa (dKa l) v v -/ linarith
def WP (l p : ℕ) : Space → ℝ := lc (range (pn p)) (fun k => dWc l (po p+k)) fun k => wg l (p-1) (po p+k)
lemma WP_b (l p) : BI (WP l p) := .lc _ _ fun _ => gs_bi (WS_pos l _) _
lemma WT_eq (x) : WT l j x = WP l 0 x+WP l (j+1) x := by
  rw [WT,lc,show 73=54+19 from rfl,sum_range_add]; refine congrArg₂ (·+·) ?_ (by simp [WP,lc,pn,po])
  --> ⊢ ∑ x_1 ∈ range 54, dWc l x_1 * wg l j x_1 x = WP l 0 x
  rw [WP,lc,show pn 0=54 from rfl]; refine sum_congr rfl fun k m => ?_
  --> k : ℕ;  m : k ∈ range 54  ⊢ dWc l k * wg l j k x = dWc l (po 0 + k) * wg l (0 - 1) (po 0 + k) x
  have : WZ l j k = WZ l 0 k := by rw [mem_range] at m; unfold WZ wa; /-> m : k < 54  ⊢ nz (tn (6 * l + j)) (if k < 23 then 0 else if k < 42 then 1 else if k < 54 then 2 else 3) = nz (tn (6 * l + 0)) (if k < 23 then 0 else if k < 42 then 1 else if k < 54 then 2 else 3) -/ split_ifs <;> rfl
  simp [po,wg,this]
def wf (l p i : ℕ) : Space → ℝ := lc (range (pn p)) (fun k => Wk l p k (PS l i) (dZ l i) (Dt l i i)) fun k =>
  gs (Wl l p k (PS l i)*PS l i) (PT (Wl l p k (PS l i)*dX l i) (Wl l p k (PS l i)*dY l i) (Wz l p k (PS l i) (dZ l i)))
lemma wl_pos (l p k i) : 0<Wl l p k (PS l i)*PS l i := mul_pos (div_pos (WS_pos _ _) (add_pos (WS_pos _ _) (PS_pos _ _))) (PS_pos _ _)
lemma wf_eq (p i x) : wf l p i x = WP l p x*pm l i x := by
  simp only [wf,WP,lc,sum_mul,mul_assoc,wg,pm,gs_mul (WS_pos _ _) (PS_pos _ _),ce,mid_PT,PT_d,Wk,Wl,Wz,Dt,nhk_eq]
  exact sum_congr rfl fun k _ => by congr 3 <;> ring_nf
macro "cmemo" a:ident b:ident c:ident : tactic => `(tactic| (unfold $a $b $c; refine ite_eq_right_iff.2 fun ⟨_,e1,e2,e3,e4,e5,e6,e7⟩ => ?_; rw [e1,e2,e3,e4,e5,e6,e7]))
lemma WW_co (p i j) : CO (wf l p i) (wf l p j) (WW l p i j) := by
  rw [show WW l p i j = WWi l p i j by cmemo WW WWt WWi]; simp only [WWi,WWb,Nat.reduceEqDiff,OfNat.ofNat_ne_zero,one_ne_zero,if_true,if_false]
  --> ⊢ CO (wf l p i) (wf l p j) (∑ x ∈ range (pn p), Wk l p x (PS l i) (dZ l i) (Dt l i i) * ∑ x_1 ∈ range (pn p), Wk l p x_1 (PS l j) (dZ l j) (Dt l j j) * ncl (Wl l p x (PS l i) * PS l i + Wl l p x_1 (PS l j) * PS l j) (Wl l p x (PS l i) ^ 2 * Dt l i i + Wl l p x_1 (PS l j) ^ 2 * Dt l j j - 2 * Wl l p x (PS l i) * Dt l i j * Wl l p x_1 (PS l j) + (Wz l p x (PS l i) (dZ l i) - Wz l p x_1 (PS l j) (dZ l j)) ^ 2))
  refine .lc _ _ fun k _ => .rc _ _ fun m _ => ?_
  --> k : ℕ;  x✝¹ : k ∈ range (pn p);  m : ℕ;  x✝ : m ∈ range (pn p)  ⊢ (long)
  rw [ncl_eq (add_pos (wl_pos ..) (wl_pos ..))]; convert CO.gs (wl_pos l p k i) (wl_pos l p m j) _ _ using 2; simp only [PT_d,Dt]; ring
lemma WC_co (p i j) : CO (wf l p i) (pm l j) (WC l p i j) := by
  rw [show WC l p i j = WCi l p i j by cmemo WC WCt WCi]
  --> ⊢ CO (wf l p i) (pm l j) (WCi l p i j)
  refine .lc _ _ fun k _ => ?_
  --> k : ℕ;  x✝ : k ∈ range (pn p)
  --> ⊢ CO (gs (Wl l p k (PS l i) * PS l i) (PT (Wl l p k (PS l i) * dX l i) (Wl l p k (PS l i) * dY l i) (Wz l p k (PS l i) (dZ l i)))) (pm l j) (ncl (Wl l p k (PS l i) * PS l i + PS l j) (Wd l p k (PS l i) (dZ l i) (dZ l j) (Dt l i i) (Dt l j j) (Dt l i j)))
  rw [ncl_eq (add_pos (wl_pos ..) (PS_pos ..)),pm]; convert CO.gs (wl_pos l p k i) (PS_pos l j) _ _ using 2; simp only [ce,PT_d,Dt,Wd]; /-> ⊢ Wl l p k (PS l i) ^ 2 * (dX l i * dX l i + dY l i * dY l i) + (dX l j * dX l j + dY l j * dY l j) - 2 * Wl l p k (PS l i) * (dX l i * dX l j + dY l i * dY l j) + (Wz l p k (PS l i) (dZ l i) - dZ l j) ^ 2 = (Wl l p k (PS l i) * dX l i - dX l j) ^ 2 + (Wl l p k (PS l i) * dY l i - dY l j) ^ 2 + (Wz l p k (PS l i) (dZ l i) - dZ l j) ^ 2 -/ ring
lemma WO_ip (p i j) : ip (wf l p i) (pm l j) = WO l p i j := by
  rw [show WO l p i j = WOi l p i j by cmemo WO WOt WOi,wf,ip_lc (fun _ => gs_bi (wl_pos ..) _) (pm_n l j).b.b]
  --> ⊢ ∑ i_1 ∈ range (pn p), Wk l p i_1 (PS l i) (dZ l i) (Dt l i i) * ip (gs (Wl l p i_1 (PS l i) * PS l i) (PT (Wl l p i_1 (PS l i) * dX l i) (Wl l p i_1 (PS l i) * dY l i) (Wz l p i_1 (PS l i) (dZ l i)))) (pm l j) = WOi l p i j
  refine sum_congr rfl fun k _ => congrArg _ ((gs_ov (wl_pos ..) (PS_pos ..) _ _).e.trans (congrArg (hk _) ?_)); simp only [ce,PT_d,Dt,Wd]; /-> k : ℕ;  x✝ : k ∈ range (pn p)  ⊢ (Wl l p k (PS l i) * dX l i - dX l j) ^ 2 + (Wl l p k (PS l i) * dY l i - dY l j) ^ 2 + (Wz l p k (PS l i) (dZ l i) - dZ l j) ^ 2 = Wl l p k (PS l i) ^ 2 * (dX l i * dX l i + dY l i * dY l i) + (dX l j * dX l j + dY l j * dY l j) - 2 * Wl l p k (PS l i) * (dX l i * dX l j + dY l i * dY l j) + (Wz l p k (PS l i) (dZ l i) - dZ l j) ^ 2 -/ ring
lemma CV_co (a b) : CO (pm l a) (pm l b) (CV l a b) := by rw [CV,ncl_eq (add_pos (PS_pos ..) (PS_pos ..)),← DD_eq]; /-> ⊢ CO (pm l a) (pm l b) (cl (PS l a + PS l b) (‖ce l a - ce l b‖ ^ 2)) -/ exact .gs (PS_pos ..) (PS_pos ..) _ _
def rf (l p a : ℕ) : Space → ℝ := if a<nB then wf l p (86+a) else ff l (a-nB)
lemma wf_b (l p a) : BI (wf l p a) := .lc _ _ fun _ => gs_bi (wl_pos ..) _
lemma rf_b (l p a) : BI (rf l p a) := by unfold rf; split_ifs; /-> h✝ : a < nB  ⊢ BI (wf l p (86 + a)) -/ exacts [wf_b ..,ff_b ..]
lemma Crp_co (p a g) : CO (rf l p a) (pm l g) (Crp l p a g) := by
  unfold rf Crp; split_ifs with h e; (subst e; exact WC_co ..); exact WC_co ..; /-> h : ¬a < nB  ⊢ CO (ff l (a - nB)) (pm l g) (FV l (a - nB) g) -/ exact .lc _ _ fun _ _ => CV_co ..
lemma Crr_co (p a b) : CO (rf l p a) (rf l p b) (Crr l p (max a b) (min a b)) := by
  wlog h : b ≤ a; /-> this : ∀ {l : ℕ} (p a b : ℕ), b ≤ a → CO (rf l p a) (rf l p b) (Crr l p (max a b) (min a b));  h : ¬b ≤ a -/ (rw [max_comm,min_comm]; /-> ⊢ CO (rf l p a) (rf l p b) (Crr l p (max b a) (min b a)) -/ exact (this p b a (by omega)).symm)
  --> h : b ≤ a
  rw [max_eq_left h,min_eq_right h,rf,Crr]; split_ifs with e
  --> e : a < nB  ⊢ CO (wf l p (86 + a)) (rf l p b) (WW l p (86 + a) (86 + b))
  · rw [rf,if_pos (by omega)]; /-> ⊢ CO (wf l p (86 + a)) (wf l p (86 + b)) (WW l p (86 + a) (86 + b)) -/ exact WW_co ..
  --> e : ¬a < nB  ⊢ CO (ff l (a - nB)) (rf l p b) (∑ h ∈ range (86 + nB), FC l (a - nB) h * Crp l p b h)
  · exact .lc _ _ fun _ _ => (Crp_co ..).symm
lemma resid (F : Facts) (hl : l<3) (P : Perp l v) (p) {s : ℝ} (hs : 0<s) (y) : 2*∑ a ∈ range (pv p), y a*ip (rf l p a) v ≤ s*aa (dKa l) v v+1/s*QF (range (pv p)) (RR l p) y := by
  suffices ∀ y, 2*∑ a ∈ range (pv p), y a*ip (rf l p a) v ≤ aa (dKa l) v v+QF (range (pv p)) (RR l p) y by
    --> this : ∀ (y : ℕ → ℝ), 2 * ∑ a ∈ range (pv p), y a * ip (rf l p a) v ≤ aa (dKa l) v v + QF (range (pv p)) (RR l p) y
    have := this fun a => 1/s*y a; simp only [QF_sc,mul_assoc,← mul_sum] at this; field_simp at this ⊢; /-> this : 2 * s * ∑ x ∈ range (pv p), y x * ip (rf l p x) v ≤ s ^ 2 * aa (dKa l) v v + QF (range (pv p)) (RR l p) y  ⊢ 2 * s * ∑ x ∈ range (pv p), y x * ip (rf l p x) v ≤ s ^ 2 * aa (dKa l) v v + QF (range (pv p)) (RR l p) y -/ linarith
  intro y
  have E := reduce F hl (c:=1) (m:=pv p) (by simp) (B:=Bm l p) (y:=y) (e:=2*∑ a ∈ range (pv p), y a*ip (rf l p a) v-aa (dKa l) v v-1/(2*π)*QF (range (pv p)) (fun a b => Crr l p (max a b) (min a b)) y) fun z => by
    --> z : ℕ → ℝ
    --> ⊢ … - aa (dKa l) v v - 1 / (2 * π) * QF (range (pv p)) (fun a b => Crr l p (max a b) (min a b)) y + 2 * ∑ a ∈ range (pv p), y a * ∑ g ∈ range nB, z g * Bm l p a g ≤ QF (range nB) (LL l 1) z
    have b := BI.lc (range (pv p)) y (rf_b l p); have n := tv_n l z
    --> b : BI (lc (range (pv p)) y (rf l p));  n : Nice (tv l z)
    have q (s K y) : QF (ι:=ℕ) s K y = ∑ a ∈ s, y a*∑ b ∈ s, y b*K a b := by unfold QF; spush; /-> ⊢ ∑ i ∈ s, ∑ j ∈ s, y i * K i j * y j = ∑ x ∈ s, ∑ i ∈ s, y x * (y i * K x i) -/ sring
    have c1 := CO.lc (range (pv p)) y fun a _ => .rc (range (pv p)) y fun b _ => Crr_co (l:=l) p a b
    --> c1 : CO (lc (range (pv p)) y (rf l p)) (lc (range (pv p)) y (rf l p)) (∑ i ∈ range (pv p), y i * ∑ i_1 ∈ range (pv p), y i_1 * Crr l p (max i i_1) (min i i_1))
    have c2 : CO _ (tv l z) _ := CO.lc (range (pv p)) y fun a _ => .rc (range nB) z fun g _ => Crp_co p a (86+g)
    --> c2 : CO (lc (range (pv p)) y fun a => rf l p a) (tv l z) (∑ i ∈ range (pv p), y i * ∑ i_1 ∈ range nB, z i_1 * Crp l p i (86 + i_1))
    have c3 : CO (tv l z) (tv l z) _ := CO.lc _ z fun a _ => .rc _ z fun g _ => CV_co (86+a) (86+g)
    --> c3 : CO (tv l z) (tv l z) (∑ i ∈ range nB, z i * ∑ i_1 ∈ range nB, z i_1 * CV l (86 + i) (86 + i_1))
    rw [← q] at c1 c3
    --> c1 : CO (lc (range (pv p)) y (rf l p)) (lc (range (pv p)) y (rf l p)) (QF (range (pv p)) (fun i i_1 => Crr l p (max i i_1) (min i i_1)) y)
    --> c3 : CO (tv l z) (tv l z) (QF (range nB) (fun i i_1 => CV l (86 + i) (86 + i_1)) z)
    have D := dualC (P.n.add n 1) (b.sub (n.b.sm (dKa l))) ((c1.sub c2.symm (dKa l)).symm.sub (c2.sub c3 (dKa l)).symm (dKa l))
    rw [show ip _ _ = _ from (((b.ip P.n.b).add (b.ip n.b)).sub (((n.b.ip P.n.b).add (n.b.ip n.b)).mul (dKa l))).eq fun _ => by ring,ip_lc (rf_b l p) P.n.b.b,ip_lc (rf_b l p) n.b.b] at D
    have e1 : ∑ a ∈ range (pv p), y a*∑ g ∈ range nB, z g*Bm l p a g = dKa l/(2*π)*(∑ a ∈ range (pv p), y a*∑ g ∈ range nB, z g*Crp l p a (86+g))+∑ a ∈ range (pv p), y a*ip (rf l p a) (tv l z) := by
      have r (a g) : ip (rf l p a) (tb l g) = if a<nB then WO l p (86+a) (86+g) else FO l (a-nB) (86+g) := by unfold rf tb; split_ifs; /-> h✝ : a < nB  ⊢ ip (wf l p (86 + a)) (pm l (86 + g)) = WO l p (86 + a) (86 + g) -/ exacts [WO_ip ..,ff_pm ..]
      simp only [tv_ip (rf_b ..),r,Bm,PI]; spush; /-> ⊢ ∑ x ∈ range (pv p), ∑ i ∈ range nB, y x * (z i * (dKa l / (2 * π) * Crp l p x (86 + i) + if x < nB then WO l p (86 + x) (86 + i) else FO l (x - nB) (86 + i))) = ∑ x ∈ range (pv p), ∑ x_1 ∈ range nB, (dKa l / (2 * π) * (y x * (z x_1 * Crp l p x (86 + x_1))) + y x * (z x_1 * if x < nB then WO l p (86 + x) (86 + x_1) else FO l (x - nB) (86 + x_1))) -/ sring
    have e2 : QF (range nB) (LL l 1) z = aa (dKa l) (tv l z) (tv l z)+dKa l*ip (tv l z) (tv l z)+dKa l^2/(2*π)*QF (range nB) (fun a b => CV l (86+a) (86+b)) z := by
      rw [tv_tv,tv,ip_lc2 fun g => (tb_n l g).b]; simp only [tb,pm_ip,QF,LL,one_ne_zero,if_false,PI]; spush; /-> ⊢ ∑ x ∈ range nB, ∑ x_1 ∈ range nB, z x * (AA l x x_1 + dKa l * OV l (86 + x) (86 + x_1) + dKa l ^ 2 / (2 * π) * CV l (86 + x) (86 + x_1)) * z x_1 = ∑ x ∈ range nB, ∑ x_1 ∈ range nB, (z x * AA l x x_1 * z x_1 + dKa l * (z x * OV l (86 + x) (86 + x_1) * z x_1) + dKa l ^ 2 / (2 * π) * (z x * CV l (86 + x) (86 + x_1) * z x_1)) -/ sring
    have e3 := aa_sq P.n n 0; have e4 := P.o z
    --> e3 : (aa 0 (fun x => v x + 1 * tv l z x) fun x => v x + 1 * tv l z x) = aa 0 v v + 2 * aa 0 (tv l z) v + aa 0 (tv l z) (tv l z)
    --> e4 : aa (dKa l) (tv l z) v = 0
    rw [e1,e2]; unfold aa at e3 e4 ⊢
    --> e3 : ((TT (fun x => v x + 1 * tv l z x) fun x => v x + 1 * tv l z x) + 0 * ip (fun x => v x + 1 * tv l z x) fun x => v x + 1 * tv l z x) = TT v v + 0 * ip v v + 2 * (TT (tv l z) v + 0 * ip (tv l z) v) + (TT (tv l z) (tv l z) + 0 * ip (tv l z) (tv l z))
    --> e4 : TT (tv l z) v + dKa l * ip (tv l z) v = 0
    --> ⊢ … - (TT v v + dKa l * ip v v) - … + 2 * (dKa l / (2 * π) * ∑ a ∈ range (pv p), y a * ∑ g ∈ range nB, z g * Crp l p a (86 + g) + ∑ a ∈ range (pv p), y a * ip (rf l p a) (tv l z)) ≤ TT (tv l z) (tv l z) + dKa l * ip (tv l z) (tv l z) + dKa l * ip (tv l z) (tv l z) + dKa l ^ 2 / (2 * π) * QF (range nB) (fun a b => CV l (86 + a) (86 + b)) z
    linear_combination D+e3+2*e4+mul_nonneg (F.green l hl).1.le (ip_nn v)
  --> E : 2 * ∑ a ∈ range (pv p), y a * ip (rf l p a) v - aa (dKa l) v v - 1 / (2 * π) * QF (range (pv p)) (fun a b => Crr l p (max a b) (min a b)) y + QF (range (pv p)) (fun a b => ∑ k ∈ range nB, (∑ g ∈ range nB, Bm l p a g * dOr l 1 k g) * ∑ g ∈ range nB, Bm l p b g * dOr l 1 k g) y ≤ 0
  rw [QF_cg (K:=RR l p) (L:=fun a b => 1/(2*π)*Crr l p (max a b) (min a b)-∑ k ∈ range nB, (∑ g ∈ range nB, Bm l p a g*dOr l 1 k g)*∑ g ∈ range nB, Bm l p b g*dOr l 1 k g) (fun a h b k => ?_) fun _ _ => rfl,QF_sub,QF_mul]
  --> ⊢ … ≤ aa (dKa l) v v + (1 / (2 * π) * QF (range (pv p)) (fun a b => Crr l p (max a b) (min a b)) y - QF (range (pv p)) (fun a b => ∑ k ∈ range nB, (∑ g ∈ range nB, Bm l p a g * dOr l 1 k g) * ∑ g ∈ range nB, Bm l p b g * dOr l 1 k g) y)
  · linarith
  --> a : ℕ;  h : a ∈ range (pv p);  b : ℕ;  k : b ∈ range (pv p)
  --> ⊢ RR l p a b = 1 / (2 * π) * Crr l p (max a b) (min a b) - ∑ k ∈ range nB, (∑ g ∈ range nB, Bm l p a g * dOr l 1 k g) * ∑ g ∈ range nB, Bm l p b g * dOr l 1 k g
  rw [mem_range] at h k; rw [RR,RL,if_pos (by omega)]; refine congrArg₂ _ (by rw [PI]; ring) (sum_congr rfl fun _ _ => ?_)
  --> h : a < pv p;  k : b < pv p;  x✝ : x✝¹ ∈ range nB
  --> ⊢ Bc l p (max a b) x✝¹ * Bc l p (min a b) x✝¹ = (∑ g ∈ range nB, Bm l p a g * dOr l 1 x✝¹ g) * ∑ g ∈ range nB, Bm l p b g * dOr l 1 x✝¹ g
  rcases le_total a b with e|e <;> simp [e,Bc,h,k,mul_comm]
lemma sum_V (f : ℕ → ℝ) : ∑ x ∈ range nV, f x = ∑ x ∈ range nB, f x+∑ i ∈ range (95+mF), f (nB+i) := sum_range_add ..
lemma sum_cut (n m) (f : ℕ → ℕ → ℝ) : ∑ x ∈ range (n+m), ∑ y ∈ range (n+m), (if x<n ∧ y<n then f x y else 0) = ∑ x ∈ range n, ∑ y ∈ range n, f x y := by
  simp only [sum_range_add]; simp
  --> ⊢ (∑ x ∈ range n, ∑ y ∈ range n, if x < n ∧ y < n then f x y else 0) = ∑ x ∈ range n, ∑ y ∈ range n, f x y
  exact sum_congr rfl fun a p => sum_congr rfl fun b q => if_pos ⟨mem_range.1 p,mem_range.1 q⟩
lemma one_main (F : Facts) (hl : l<3) (hj : j<6) (N : Nice u) : ∫ x, u x^2*WT l j x ≤ tau*aa (dKa l) u u+QF (range (95+mF)) (X1 l j) fun i => ip (ff l i) u := by
  obtain ⟨c,e⟩ := surj (n:=nB) (B:=AA l) (fun y e => by
    --> y : ℕ → ℝ;  e : ∀ a < nB, mvv nB (AA l) y a = 0  ⊢ ∑ i ∈ range nB, y i ^ 2 ≤ 0
    have := (F.onb l hl).1.q y
    --> this : 0 ≤ QF (range nB) (fun a b => AA l a b - 1e-20 * ndl a b) y
    rw [QF_sub,QF_mul,ndl_eq,QF_dl,← tv_tv,tv_aa (tv_n l y),sum_eq_zero fun a m => by rw [tb_tv,e a (mem_range.1 m),mul_zero]] at this; linarith) fun a => aa (dKa l) (tb l a) u
  --> c : ℕ → ℝ;  e : ∀ a < nB, mvv nB (AA l) c a = aa (dKa l) (tb l a) u
  obtain ⟨v,P,rfl⟩ : ∃ v, Perp l v ∧ u = fun x => v x+1*tv l c x := ⟨_,⟨N.add (tv_n l c) (-1),fun z => by
    --> z : ℕ → ℝ  ⊢ (aa (dKa l) (tv l z) fun x => u x + -1 * tv l c x) = 0
    rw [tv_aa (N.add (tv_n l c) _)]; exact sum_eq_zero fun a m => by rw [aa_add N (tv_n l c) (tb_n l a),tb_tv,e a (mem_range.1 m)]; ring⟩,by simp⟩
  --> ⊢ ∫ (x : Space), (fun x => v x + 1 * tv l c x) x ^ 2 * WT l j x ≤ (tau * aa (dKa l) (fun x => v x + 1 * tv l c x) fun x => v x + 1 * tv l c x) + QF (range (95 + mF)) (X1 l j) fun i => ip (ff l i) fun x => v x + 1 * tv l c x
  clear e N
  obtain ⟨w,w1,w2⟩ : ∃ w : ℕ → ℝ, (∀ x<nB, w x = c x) ∧ ∀ i, w (nB+i) = ip (ff l i) v := ⟨fun x => if x<nB then c x else ip (ff l (x-nB)) v,fun _ h => if_pos h,by simp⟩
  rw [show tv l c = tv l w by funext x; unfold tv lc; /-> x : Space  ⊢ ∑ i ∈ range nB, c i * tb l i x = ∑ i ∈ range nB, w i * tb l i x -/ exact sum_congr rfl fun a m => by rw [w1 a (mem_range.1 m)]]
  --> ⊢ ∫ (x : Space), (fun x => v x + 1 * tv l w x) x ^ 2 * WT l j x ≤ (tau * aa (dKa l) (fun x => v x + 1 * tv l w x) fun x => v x + 1 * tv l w x) + QF (range (95 + mF)) (X1 l j) fun i => ip (ff l i) fun x => v x + 1 * tv l w x
  clear w1
  have n := tv_n l w
  --> n : Nice (tv l w)
  have W (p) : HI (fun x => (2*v x+tv l w x)*tv l w x*WP l p x) (2*∑ a ∈ range nB, w a*ip (wf l p (86+a)) v+QF (range nB) (fun a b => WO l p (86+a) (86+b)) w) := by
    refine (((HI.sum (range nB) fun a => ((wf_b l p (86+a)).ip P.n.b).mul (w a)).mul 2).add (HI.sum (range nB) fun a => ((wf_b l p (86+a)).ip n.b).mul (w a))).cg (fun x => ?_) (congrArg _ ?_)
    --> x : Space
    --> ⊢ … = 2 * ∑ i ∈ range nB, w i * (wf l p (86 + i) x * v x) + ∑ i ∈ range nB, w i * (wf l p (86 + i) x * tv l w x)
    · simp only [wf_eq]; nth_rw 2 [tv]; simp only [lc,tb]; spush; /-> ⊢ ∑ i ∈ range nB, (2 * v x + tv l w x) * (w i * pm l (86 + i) x) * WP l p x = ∑ x_1 ∈ range nB, (2 * (w x_1 * (WP l p x * pm l (86 + x_1) x * v x)) + w x_1 * (WP l p x * pm l (86 + x_1) x * tv l w x)) -/ sring
    --> ⊢ QF (range nB) (fun a b => WO l p (86 + a) (86 + b)) w = ∑ i ∈ range nB, w i * ip (wf l p (86 + i)) (tv l w)
    · simp only [tv_ip (wf_b ..),tb,WO_ip,QF]; spush; /-> ⊢ ∑ x ∈ range nB, ∑ x_1 ∈ range nB, w x * WO l p (86 + x) (86 + x_1) * w x_1 = ∑ x ∈ range nB, ∑ i ∈ range nB, w x * (w i * WO l p (86 + x) (86 + i)) -/ sring
  rw [((((WT_b l j).b.im (bi_sq P.n.b).i).hi.add (W 0)).add (W (j+1))).eq fun x => by rw [WT_eq]; ring,aa_sq P.n n,P.o,tv_tv,
    QF_cg (K:=X1 l j) (z:=mvv nV (Em l) w) (fun _ _ _ _ => rfl) fun i m => by
      --> i : ℕ;  m : i ∈ range (95 + mF)  ⊢ (ip (ff l i) fun x => v x + 1 * tv l w x) = mvv nV (Em l) w i
      rw [ip_add P.n.b n.b (ff_b l i),tv_ip (ff_b l i),mvv,sum_V,add_comm,one_mul]
      --> ⊢ ∑ g ∈ range nB, w g * ip (ff l i) (tb l g) + ip (ff l i) v = ∑ x ∈ range nB, Em l i x * w x + ∑ i_1 ∈ range (95 + mF), Em l i (nB + i_1) * w (nB + i_1)
      exact congrArg₂ _ (sum_congr rfl fun a m => by simp [Em,mem_range.1 m,tb,ff_pm,mul_comm]) (by simp [Em,ndl,mem_range.1 m,w2]),QF_mv]
  let Y (a x : ℕ) : ℝ := if a<nB then dl a x else Yd l j (a-nB) x
  have Ye (f : ℕ → ℝ) (x) : ∑ a ∈ range nV, f a*Y a x = (if x<nB then f x else 0)+∑ i ∈ range (95+mF), f (nB+i)*Yd l j i x := by
    rw [sum_V,sum_congr rfl (g:=fun a => f a*dl a x) fun a m => congrArg _ (if_pos (mem_range.1 m))]; /-> ⊢ ∑ a ∈ range nB, f a * dl a x + ∑ i ∈ range (95 + mF), f (nB + i) * Y (nB + i) x = … -/ simp [Y,dl]
  obtain ⟨s1,s2⟩ := F.share l hl
  --> s1 : ∀ k < 4, 0 < dTh l k;  s2 : dTh l 0 + dTh l 1 + dTh l 2 + dTh l 3 ≤ tau  ⊢ (long)
  have A := resid F hl P 0 (s1 2 (by simp)) (mvv nV Y w)
  --> A : 2 * ∑ a ∈ range (pv 0), mvv nV Y w a * ip (rf l 0 a) v ≤ dTh l 2 * aa (dKa l) v v + 1 / dTh l 2 * QF (range (pv 0)) (RR l 0) (mvv nV Y w)
  --> ⊢ (long)
  have B := resid F hl P (j+1) (s1 3 (by simp)) w
  --> B : 2 * ∑ a ∈ range (pv (j + 1)), w a * ip (rf l (j + 1) a) v ≤ dTh l 3 * aa (dKa l) v v + 1 / dTh l 3 * QF (range (pv (j + 1))) (RR l (j + 1)) w
  --> ⊢ (long)
  rw [show pv 0 = nV from rfl,QF_mv] at A; simp only [Ye] at A
  --> A : 2 * ∑ a ∈ range nV, mvv nV Y w a * ip (rf l 0 a) v ≤ dTh l 2 * aa (dKa l) v v + 1 / dTh l 2 * QF (range nV) (fun x y => (if x < nB then (if y < nB then RR l 0 x y else 0) + ∑ i ∈ range (95 + mF), RR l 0 x (nB + i) * Yd l j i y else 0) + ∑ i ∈ range (95 + mF), ((if y < nB then RR l 0 (nB + i) y else 0) + ∑ i_1 ∈ range (95 + mF), RR l 0 (nB + i) (nB + i_1) * Yd l j i_1 y) * Yd l j i x) w
  --> ⊢ (long)
  rw [show pv (j+1) = nB from rfl,sum_congr rfl fun a m => by rw [rf,if_pos (mem_range.1 m)]] at B
  --> B : 2 * ∑ a ∈ range nB, w a * ip (wf l (j + 1) (86 + a)) v ≤ dTh l 3 * aa (dKa l) v v + 1 / dTh l 3 * QF (range nB) (RR l (j + 1)) w
  --> ⊢ (long)
  have C : ∑ a ∈ range nV, mvv nV Y w a*ip (rf l 0 a) v = ∑ a ∈ range nB, w a*ip (wf l 0 (86+a)) v+QF (range nV) (fun x y => if x<nB then 0 else Yd l j (x-nB) y) w := by
    rw [QF,sum_V,sum_V,← add_assoc,← sum_add_distrib]; refine congrArg₂ _ (sum_congr rfl fun a m => ?_) (sum_congr rfl fun a m => ?_)
    --> a : ℕ;  m : a ∈ range nB
    --> ⊢ mvv nV Y w a * ip (rf l 0 a) v = w a * ip (wf l 0 (86 + a)) v + ∑ j_1 ∈ range nV, (w a * if a < nB then 0 else Yd l j (a - nB) j_1) * w j_1
    · rw [mem_range] at m; /-> m : a < nB -/ simp [rf,m,mvv,Y,dl,show a<nV by unfold nV; /-> ⊢ a < nB + (95 + mF) -/ omega]
    --> a : ℕ;  m : a ∈ range (95 + mF)
    --> ⊢ mvv nV Y w (nB + a) * ip (rf l 0 (nB + a)) v = ∑ j_1 ∈ range nV, (w (nB + a) * if nB + a < nB then 0 else Yd l j (nB + a - nB) j_1) * w j_1
    · simp [rf,mvv,Y,w2]; spush; /-> ⊢ ∑ i ∈ range nV, Yd l j a i * w i * ip (ff l a) v = ∑ x ∈ range nV, ip (ff l a) v * Yd l j a x * w x -/ sring
  have Q (K : ℕ → ℕ → ℝ) : QF (range nV) (fun x y => if x<nB ∧ y<nB then K x y else 0) w = QF (range nB) K w := by
    simp only [QF,mul_ite,ite_mul,mul_zero,zero_mul]; /-> ⊢ (∑ x ∈ range nV, ∑ x_1 ∈ range nV, if x < nB ∧ x_1 < nB then w x * K x x_1 * w x_1 else 0) = ∑ i ∈ range nB, ∑ j ∈ range nB, w i * K i j * w j -/ exact sum_cut _ _ _
  have D := (F.one l hl j hj).q w
  --> D : 0 ≤ QF (range nV) (fun x y => ((if x < nB ∧ y < nB then tau * AA l x y - WO l 0 (86 + x) (86 + y) - WO l (j + 1) (86 + x) (86 + y) - 1 / dTh l 3 * RR l (j + 1) x y else 0) + ∑ i ∈ range (95 + mF), XE l j i y * Em l i x + 2 * if x < nB then 0 else Yd l j (x - nB) y) - 1 / dTh l 2 * ((if x < nB then RY l j x y else 0) + ∑ i ∈ range (95 + mF), RY l j (nB + i) y * Yd l j i x)) w
  --> ⊢ (long)
  rw [QF_sub,QF_add,QF_add,Q,QF_sub,QF_sub,QF_sub,QF_mul,QF_mul,QF_mul,QF_mul] at D
  --> D : 0 ≤ tau * QF (range nB) (AA l) w - QF (range nB) (fun x y => WO l 0 (86 + x) (86 + y)) w - QF (range nB) (fun x y => WO l (j + 1) (86 + x) (86 + y)) w - 1 / dTh l 3 * QF (range nB) (RR l (j + 1)) w + QF (range nV) (fun x y => …) w + 2 * QF (range nV) (fun x y => …) w - 1 / dTh l 2 * QF (range nV) (fun x y => (if x < nB then RY l j x y else 0) + …) w
  --> ⊢ (long)
  unfold RY XE at D
  linarith [rough F hl hj P,mul_le_mul_of_nonneg_right s2 (Perp.nn F hl v)]
def UK (l : ℕ) (t : ℝ) (x : Space) : ℝ := ∑ a ∈ range 4, ∑ i ∈ range 3, dAq l a i*KK 24 (dKw l) KS (AS i) (‖x-Rn t a‖^2)
lemma UK_c (l t) : Continuous (UK l t) := by unfold UK KK hk; /-> ⊢ Continuous fun x => ∑ a ∈ range 4, ∑ i ∈ range 3, dAq l a i * ∑ k ∈ range 24, dKw l k * (rexp (-(‖x - Rn t a‖ ^ 2 / (KS k + AS i))) / (π * (KS k + AS i) * √(π * (KS k + AS i)))) -/ fun_prop
lemma radial (F : Facts) (hl : l<3) {a} (h : a<4) (x : Space) : 1.00038*(Zc a*‖x‖⁻¹) ≤ dRe a*(‖x‖^2)⁻¹+dRd l a+∑ k ∈ range (wn a), dWc l (wo a+k)*hk (WS l (wo a+k)) (‖x‖^2)+∑ i ∈ range 3, dAq l a i*KK 24 (dKw l) KS (AS i) (‖x‖^2) := by
  obtain ⟨p,q,r,s⟩ := F.nuc l hl a h
  --> p : 0 < dRe a;  q : 1.00038 * nZ a / √(G2 (dGn 2)) ≤ dRd l a + kntail l a (G2 (dGn 2))
  --> r : ∀ j < 2, (1.00038 * nZ a) ^ 2 / (4 * dRe a) ≤ dRd l a + knlow l a 0 (↑j * G2 0)
  --> s : ∀ k < dGn 2, ∀ j < 2, 1.00038 * nZ a / √(G2 (k + j)) ≤ dRe a * (2 * G2 k - G2 (k + j)) / G2 k ^ 2 + dRd l a + knlow l a (G2 k) (G2 (k + j))
  have g := F.grid 2 (by simp)
  --> g : 0 < dGr 2 0 ∧ 1 < dGr 2 1
  have := ES_N (n:=wn a+72) (c:=RC l a) (b:=RB l a) (N:=dGn 2) (g:=G2) (Z:=1.00038*Zc a) (d:=dRd l a) (fun k => mul_pos g.1 (pow_pos (by linarith) _)) (by linarith [Zc_nn a]) p
    (fun i _ => (one_div_pos.2 (by unfold RS; split_ifs; exacts [WS_pos ..,add_pos_of_pos_of_nonneg (KS_pos _) (abs_nonneg _)])).le) q r s (‖x‖^2) (sq_nonneg _)
  --> this : 1.00038 * Zc a / √(‖x‖ ^ 2) ≤ dRe a / ‖x‖ ^ 2 + dRd l a + ES (wn a + 72) (RC l a) (RB l a) (‖x‖ ^ 2)
  simp only [ES,RC,RB,nhk_eq,mul_assoc,← hk_exp] at this
  --> this : 1.00038 * Zc a / √(‖x‖ ^ 2) ≤ dRe a / ‖x‖ ^ 2 + dRd l a + ∑ i ∈ range (wn a + 72), (if i < wn a then dWc l (wo a + i) else dAq l a ((i - wn a) / 24 % 3) * dKw l ((i - wn a) % 24)) * hk (RS l a i) (‖x‖ ^ 2)
  rw [sqrt_sq (norm_nonneg _),sum_range_add,← add_assoc,mul_div_assoc] at this
  --> this : 1.00038 * (Zc a / ‖x‖) ≤ dRe a / ‖x‖ ^ 2 + dRd l a + ∑ x_1 ∈ range (wn a), (if x_1 < wn a then dWc l (wo a + x_1) else dAq l a ((x_1 - wn a) / 24 % 3) * dKw l ((x_1 - wn a) % 24)) * hk (RS l a x_1) (‖x‖ ^ 2) + ∑ x_1 ∈ range 72, (if wn a + x_1 < wn a then dWc l (wo a + (wn a + x_1)) else dAq l a ((wn a + x_1 - wn a) / 24 % 3) * dKw l ((wn a + x_1 - wn a) % 24)) * hk (RS l a (wn a + x_1)) (‖x‖ ^ 2)
  refine this.trans_eq (congrArg₂ _ (congrArg _ (sum_congr rfl fun k m => by simp [RS,mem_range.1 m])) ?_)
  --> ⊢ ∑ x_1 ∈ range 72, (if wn a + x_1 < wn a then dWc l (wo a + (wn a + x_1)) else dAq l a ((wn a + x_1 - wn a) / 24 % 3) * dKw l ((wn a + x_1 - wn a) % 24)) * hk (RS l a (wn a + x_1)) (‖x‖ ^ 2) = …
  simp [RS,KK,sum_range_succ]; ring
lemma one_body (F : Facts) (hl : l<3) (hj : j<6) (u) (N : Nice u) (cs : HasCompactSupport u) :
    0 ≤ 0.9997*TT u u+(∫ x, u x^2*((UK l (tn (6*l+j)) x+(tau*dKa l+∑ a ∈ range 4, dRd l a))-1.00038*VN (tn (6*l+j)) x))+QF (range (95+mF)) (X1 l j) fun i => ip (ff l i) u := by
  have O := one_main F hl hj N
  --> O : ∫ (x : Space), u x ^ 2 * WT l j x ≤ tau * aa (dKa l) u u + QF (range (95 + mF)) (X1 l j) fun i => ip (ff l i) u
  have W (x) : WT l j x = ∑ a ∈ range 4, ∑ k ∈ range (wn a), dWc l (wo a+k)*hk (WS l (wo a+k)) (‖x-Rn (tn (6*l+j)) a‖^2) := by
    simp [WT,lc,wg,gs,WZ,sum_range_succ,wn,wo,wa,Rn,show nz=zc from rfl,add_assoc]
  generalize tn (6*l+j) = t at *
  --> t : ℝ
  --> W : ∀ (x : Space), WT l j x = ∑ a ∈ range 4, ∑ k ∈ range (wn a), dWc l (wo a + k) * hk (WS l (wo a + k)) (‖x - Rn t a‖ ^ 2)
  --> ⊢ 0 ≤ (0.9997 * TT u u + ∫ (x : Space), u x ^ 2 * (UK l t x + … - 1.00038 * VN t x)) + …
  choose h h1 h2 using hardy N cs
  --> h : Space → ℝ;  h1 : ∀ (c : Space), h c ≤ 8 * TT u u
  --> h2 : ∀ (c : Space), HI (fun x => u x ^ 2 * (‖x - c‖ ^ 2)⁻¹) (h c)
  have u2 := bi_sq N.b; have uc := N.s.continuous
  --> u2 : HI (fun x => u x ^ 2) (ip u u);  uc : Continuous u
  have I (c) : Integrable fun x => u x^2*‖x-c‖⁻¹ := (u2.add (h2 c)).i.mono' (Measurable.aestronglyMeasurable (by fun_prop)) (ae_of_all _ fun x => by
    --> c x : Space  ⊢ ‖u x ^ 2 * ‖x - c‖⁻¹‖ ≤ u x ^ 2 + u x ^ 2 * (‖x - c‖ ^ 2)⁻¹
    rw [norm_of_nonneg (by positivity),← inv_pow]; /-> ⊢ u x ^ 2 * ‖x - c‖⁻¹ ≤ u x ^ 2 + u x ^ 2 * ‖x - c‖⁻¹ ^ 2 -/ nlinarith only [sq_nonneg (u x*(‖x-c‖⁻¹-1/2)),sq_nonneg (u x)])
  have J (κ : ℝ) : Integrable fun x => u x^2*(UK l t x+κ-1.00038*VN t x) :=
    ((((((uc.mul ((UK_c l t).add (continuous_const (y:=κ)))).mul uc).integrable_of_hasCompactSupport cs.mul_left).hi).sub ((HI.sum (range 4) fun a => (I (Rn t a)).hi.mul (Zc a)).mul 1.00038)).cf fun x => by simp [VN,sum_range_succ]; ring).i
  have A := (u2.mul (tau*dKa l)).le (((J (tau*dKa l+∑ a ∈ range 4, dRd l a)).hi.add ((WT_b l j).b.im u2.i).hi).add (HI.sum (range 4) fun a => (h2 (Rn t a)).mul (dRe a))) fun x => by
    --> x : Space
    --> ⊢ tau * dKa l * u x ^ 2 ≤ … + u x ^ 2 * WT l j x + ∑ i ∈ range 4, dRe i * (u x ^ 2 * (‖x - Rn t i‖ ^ 2)⁻¹)
    have := sum_le_sum fun a m => radial F hl (mem_range.1 m) (x-Rn t a)
    --> this : ∑ i ∈ range 4, 1.00038 * (Zc i * ‖x - Rn t i‖⁻¹) ≤ ∑ i ∈ range 4, (dRe i * (‖x - Rn t i‖ ^ 2)⁻¹ + dRd l i + ∑ k ∈ range (wn i), dWc l (wo i + k) * hk (WS l (wo i + k)) (‖x - Rn t i‖ ^ 2) + ∑ i_1 ∈ range 3, dAq l i i_1 * KK 24 (dKw l) KS (AS i_1) (‖x - Rn t i‖ ^ 2))
    simp only [sum_add_distrib,← mul_sum] at this; simp only [W,UK,VN,mul_left_comm (dRe _),← mul_sum]; linear_combination u x^2*this
  --> A : tau * dKa l * ip u u ≤ ((∫ (x : Space), u x ^ 2 * (UK l t x + (tau * dKa l + ∑ a ∈ range 4, dRd l a) - 1.00038 * VN t x)) + ∫ (x : Space), u x ^ 2 * WT l j x) + ∑ i ∈ range 4, dRe i * h (Rn t i)
  have B := sum_le_sum fun a m => mul_le_mul_of_nonneg_left (h1 (Rn t a)) (F.nuc l hl a (mem_range.1 m)).1.le
  --> B : ∑ i ∈ range 4, dRe i * h (Rn t i) ≤ ∑ i ∈ range 4, dRe i * (8 * TT u u)
  rw [← sum_mul] at B; unfold aa at O
  --> O : ∫ (x : Space), u x ^ 2 * WT l j x ≤ tau * (TT u u + dKa l * ip u u) + …
  --> B : ∑ i ∈ range 4, dRe i * h (Rn t i) ≤ (∑ i ∈ range 4, dRe i) * (8 * TT u u)
  have et : tau = 0.9997-8*∑ a ∈ range 4, dRe a := rfl
  linear_combination A+B+O+TT u u*et
end
end
section
open Numerics
lemma node (F : Facts) {k} (hk : k<18) : NB (tn k) (EN k) := by
  obtain ⟨l,j,hl,hj,e1,e2,rfl⟩ : ∃ l j, l<3 ∧ j<6 ∧ k/6=l ∧ k%6=j ∧ k=6*l+j := ⟨k/6,k%6,by omega⟩
  --> ⊢ NB (tn (6 * l + j)) (EN (6 * l + j))
  intro ψ h; rw [EN,e1,e2]
  --> ψ : Cfg → ℝ;  h : St ψ
  --> ⊢ E0 l j - 16 * (tau * dKa l + ∑ a ∈ range 4, dRd l a) - JJ l (tn (6 * l + j)) / 2 - 8 * nKK l 0 0 - 120 * 5e-4 ≤ En 0.9997 1.000138 1.00038 (tn (6 * l + j)) ψ
  have O := one_body F hl hj
  --> O : ∀ (u : Space → ℝ), Nice u → HasCompactSupport u → 0 ≤ (0.9997 * TT u u + ∫ (x : Space), u x ^ 2 * (UK l (tn (6 * l + j)) x + (tau * dKa l + ∑ a ∈ range 4, dRd l a) - 1.00038 * VN (tn (6 * l + j)) x)) + QF (range (95 + mF)) (X1 l j) fun i => ip (ff l i) u
  generalize tn (6*l+j) = t at *
  --> t : ℝ
  --> O : ∀ (u : Space → ℝ), Nice u → HasCompactSupport u → 0 ≤ (0.9997 * TT u u + ∫ (x : Space), u x ^ 2 * (UK l t x + … - 1.00038 * VN t x)) + …
  --> ⊢ … - JJ l t / 2 - 8 * nKK l 0 0 - 120 * 5e-4 ≤ En 0.9997 1.000138 1.00038 t ψ
  generalize tau*dKa l+∑ a ∈ range 4, dRd l a = κ at *
  --> κ : ℝ
  --> O : ∀ (u : Space → ℝ), Nice u → HasCompactSupport u → 0 ≤ (0.9997 * TT u u + ∫ (x : Space), u x ^ 2 * (UK l t x + κ - 1.00038 * VN t x)) + …
  --> ⊢ E0 l j - 16 * κ - JJ l t / 2 - 8 * nKK l 0 0 - 120 * 5e-4 ≤ En 0.9997 1.000138 1.00038 t ψ
  refine many_b (K:=KK 24 (dKw l) KS 0) h (UK_c l t) (om_c F hl) (symm_b (U:=fun x => UK l t x+κ-1.00038*VN t x) (ρ:=fun x => (om l x)⁻¹) h.s h.p fun Ψ b a s => ?_) (fun x y => (om_f F hl x y).2) fun x => ?_
  --> Ψ : (Fin 16 → SX) → ℝ;  b : BI Ψ;  a : Alt Ψ;  s : ∀ (s : Fin 16 → Bool), Sm fun x => Ψ (zp s x)
  --> ⊢ E0 l j * ip Ψ Ψ ≤ 16 * ∑ s, (0.9997 * kP (fun x => Ψ (zp s x)) 0 + vP (fun x => Ψ (zp s x)) fun x => UK l t (x 0) + κ - 1.00038 * VN t (x 0)) + 120 * ∑ s, vP (fun x => Ψ (zp s x)) fun x => (om l (x 0, x 1))⁻¹
  · have A := one_b (ff_b l) b s (fun ψ h => (h.vU (U:=fun x => UK l t x+κ) ((UK_c l t).add continuous_const) 1.00038 t 0).i) O
    --> A : 0 ≤ 16 * ∑ s, (0.9997 * kP (fun x => Ψ (zp s x)) 0 + vP (fun x => Ψ (zp s x)) fun x => UK l t (x 0) + κ - 1.00038 * VN t (x 0)) + ∑ i ∈ range (95 + mF), ∑ j_1 ∈ range (95 + mF), X1 l j i j_1 * g1 Ψ (ff l i) (ff l j_1)
    have B := two_body F hl b a s
    --> B : 0 ≤ (120 * ∑ s, vP (fun x => Ψ (zp s x)) fun x => (om l (x 0, x 1))⁻¹) + ∑ i ∈ range 95, ∑ k ∈ range 95, O0 l i k * g1 Ψ (ff l i) (ff l k) + C0 l * ip Ψ Ψ
    have C : ∑ i ∈ range (95+mF), ∑ k ∈ range (95+mF), |dGd (6*l+j) i| * ndl i k*g1 Ψ (ff l i) (ff l k) ≤ 2*(∑ i ∈ range (95+mF), |dGd (6*l+j) i| * FS l i i)*ip Ψ Ψ := by
      rw [mul_sum,sum_mul]; refine sum_le_sum fun i m => ?_
      --> i : ℕ;  m : i ∈ range (95 + mF)  ⊢ … ≤ 2 * (|dGd (6 * l + j) i| * FS l i i) * ip Ψ Ψ
      have := (hole (ι:=Unit) b a fun _ => ff_b l i).tot
      --> this : 0 ≤ ∑ i_1, ∑ j, (2 * ip (ff l i) (ff l i) * ip Ψ Ψ - g1 Ψ (ff l i) (ff l i))
      simp only [Fintype.sum_unique,ff_ff] at this
      --> this : 0 ≤ 2 * FS l i i * ip Ψ Ψ - g1 Ψ (ff l i) (ff l i)
      simp [ndl,mem_range.1 m]; /-> ⊢ |dGd (6 * l + j) i| * g1 Ψ (ff l i) (ff l i) ≤ 2 * (|dGd (6 * l + j) i| * FS l i i) * ip Ψ Ψ -/ linear_combination |dGd (6*l+j) i| * this
    simp only [X1,sub_mul,sum_sub_distrib,ite_mul,zero_mul,sum_cut] at A
    --> A : 0 ≤ … + (∑ x ∈ range (95 + mF), ∑ x_1 ∈ range (95 + mF), |dGd (6 * l + j) x| * ndl x x_1 * g1 Ψ (ff l x) (ff l x_1) - ∑ x ∈ range 95, ∑ y ∈ range 95, O0 l x y * g1 Ψ (ff l x) (ff l y))
    unfold E0; /-> ⊢ (-C0 l - 2 * ∑ i ∈ range (95 + mF), |dGd (6 * l + j) i| * FS l i i) * ip Ψ Ψ ≤ … -/ linarith only [A,B,C]
  --> x : Cfg  ⊢ 2 * ∑ i, UK l t (x i) - JJ l t ≤ ∑ i, ∑ j, KK 24 (dKw l) KS 0 (‖x i - x j‖ ^ 2)
  · have := K_mf (ι:=Fin 4 × Fin 3) (n:=24) (w:=dKw l) KS_pos (fun x p => by
      --> x : ℝ;  p : x ≥ 0  ⊢ 0 ≤ ∑ i ∈ range 24, dKw l i * rexp (-(KS i * x))
      have := ES_pos (n:=24) (c:=dKw l) (b:=KB) (N:=dGn 0) (a:=dGr 0 0) (q:=dGr 0 1) F.khat.1 (F.khat.2 l hl).1 (F.khat.2 l hl).2 x p
      --> this : 0 < ES 24 (dKw l) KB x
      exact ((mul_pos_iff_of_pos_left (exp_pos _)).1 (this.trans_eq (ES_sh 24 (dKw l) KS (KS 23) x))).le) (fun a => dAq l a.1 a.2) (fun a => AS a.2) (fun a => Rn t a.1) (fun _ => abs_nonneg _) x
    --> this : 2 * ∑ i, ∑ a, dAq l ↑a.1 ↑a.2 * KK 24 (dKw l) KS (AS ↑a.2) (‖x i - Rn t ↑a.1‖ ^ 2) - ∑ i, ∑ j, dAq l ↑i.1 ↑i.2 * dAq l ↑j.1 ↑j.2 * KK 24 (dKw l) KS (AS ↑i.2 + AS ↑j.2) (‖Rn t ↑i.1 - Rn t ↑j.1‖ ^ 2) ≤ ∑ i, ∑ j, KK 24 (dKw l) KS 0 (‖x i - x j‖ ^ 2)
    have e (a b) : ‖Rn t a-Rn t b‖^2 = (nz t a-nz t b)^2 := by simp [Rn,PT_d,show nz=zc from rfl]
    simpa only [UK,JJ,sum_range,Fintype.sum_prod_type,e,show nKK l = KK 24 (dKw l) KS from rfl] using this
theorem main : Facts → Claim (-107.35040275) ∧ ¬Claim (-104.42144931) := by
  intro F
  --> F : Facts
  have e (k : ℕ) : f0 (2.13+0.06*k) = Numerics.hf k := f0p (by positivity)
  have := finish (N:=16) (t:=tn) (e:=EN) (T:=HT) (V:=HV) (W:=HW) rfl rfl (fun k h => ⟨node F h,by simpa using F.lower.1 k h,by
    --> k : ℕ;  h : k < 16 + 2  ⊢ 2.1 ≤ tn k ∧ tn k ≤ 3
    obtain rfl|rfl|p := F.nodes.2 k h; norm_num [tn]; norm_num [tn]; exact p⟩) F.nodes.1 fun k h => ⟨upper_c F k h,e k ▸ (F.upper.1 k h).1⟩
  --> this : (∑ k ∈ range (16 + 1), (tn (k + 1) - tn k) * (((EN k + EN (k + 1)) / 2 - 105e-4) / 1.0003015) + nucI) / 0.9 ≤ quantity ∧ quantity ≤ (∑ k ∈ range 15, 2 * 3e-2 * (HT k + HV k - HW k + (3.85 * HT k + 1.04 * HV k + HW k / 2 + 67) * (3e-2 / f0 (2.13 + 6e-2 * ↑k)) ^ 2 / 3) + nucI) / 0.9
  simp only [e] at this
  --> this : … ∧ quantity ≤ (∑ x ∈ range 15, 2 * 3e-2 * (HT x + HV x - HW x + (3.85 * HT x + 1.04 * HV x + HW x / 2 + 67) * (3e-2 / hf x) ^ 2 / 3) + nucI) / 0.9
  exact ⟨F.lower.2.trans this.1,not_le.2 (this.2.trans_lt F.upper.2)⟩
end
```
